# C₄H₇Li in an optical cavity: bounds proved in Lean

## Problem

I want rigorous lower and upper bounds on the change in the ground-state energy of the molecule C₄H₇Li (SMILES [Li][CH]=C(C)C) when it is put in an optical cavity, in hartree. One mode of light, polarised along z, adds (p² + (ωq − λX)² − ω)/2 to the Hamiltonian, where q and p are the mode's amplitude and momentum, and X is the sum of the electrons' coordinates along its polarisation. In atomic units, ω = 0.11 and λ = 0.024. The Lean file's other two modes are uncoupled, and change nothing. The change is the energy with the light minus that without it. Otherwise the Hamiltonian is the nonrelativistic Coulomb one, with fixed point nuclei, and the energy includes their repulsion. The Lean file below gives their positions in bohr.

## Result

The exact value is between 0 and 0.028581097.

## The claim in Lean 4

```lean
import Mathlib

open MeasureTheory

abbrev Space := EuclideanSpace ℝ (Fin 3)

/-- `N` quantum particles: their masses, their potential energy, and a condition on their wave function. -/
structure Particles (N : ℕ) where
  mass : Fin N → ℝ
  potential : (Fin N → Space) → ℝ
  Allowed : ((Fin N → Space) → ℝ) → Prop

def Particles.IsState {N : ℕ} (S : Particles N) (ψ : (Fin N → Space) → ℝ) : Prop :=
  ContDiff ℝ (⊤ : ℕ∞) ψ ∧ HasCompactSupport ψ ∧ S.Allowed ψ ∧ ∫ x, ψ x ^ 2 = 1

noncomputable def kinetic {N : ℕ} (mass : Fin N → ℝ) (ψ : (Fin N → Space) → ℝ)
    (x : Fin N → Space) : ℝ :=
  ∑ i, ∑ k, fderiv ℝ ψ x (Pi.single i (EuclideanSpace.single k 1)) ^ 2 / (2 * mass i)

noncomputable def Particles.energy {N : ℕ} (S : Particles N) (ψ : (Fin N → Space) → ℝ) : ℝ :=
  ∫ x, (kinetic S.mass ψ x + S.potential x * ψ x ^ 2)

noncomputable def Particles.groundEnergy {N : ℕ} (S : Particles N) : ℝ :=
  sInf (S.energy '' {ψ | S.IsState ψ})

/-- The Pauli principle for electrons, of which the first `up` have spin up and the rest spin down. -/
def Pauli {N : ℕ} (up : ℕ) (ψ : (Fin N → Space) → ℝ) : Prop :=
  ∀ i j : Fin N, i ≠ j → (i.val < up ↔ j.val < up) → ∀ x, ψ (x ∘ Equiv.swap i j) = -ψ x

/-- The Coulomb energy of electrons at `x`, among nuclei given as (charge, position). -/
noncomputable def coulomb {N : ℕ} (nuclei : List (ℝ × Space)) (x : Fin N → Space) : ℝ :=
  ∑ i, ((∑ j ∈ Finset.Iio i, 1 / ‖x i - x j‖) - (nuclei.map fun n => n.1 / ‖x i - n.2‖).sum)

/-- The Coulomb repulsion of the nuclei, with each pair counted once. -/
noncomputable def nuclearRepulsion : List (ℝ × Space) → ℝ
  | [] => 0
  | n :: rest => (rest.map fun m => n.1 * m.1 / ‖n.2 - m.2‖).sum + nuclearRepulsion rest

/-- `N` electrons, `up` of them with spin up, among fixed nuclei. -/
noncomputable def molecule (N up : ℕ) (nuclei : List (ℝ × Space)) : Particles N where
  mass _ := 1
  potential x := coulomb nuclei x + nuclearRepulsion nuclei
  Allowed := Pauli up

/-- The same particles, with a further condition on their wave function. -/
def Particles.restrict {N : ℕ} (S : Particles N) (P : ((Fin N → Space) → ℝ) → Prop) : Particles N :=
  { S with Allowed := fun ψ => S.Allowed ψ ∧ P ψ }

/-- The same particles, with `V` added to their potential energy. -/
def Particles.perturb {N : ℕ} (S : Particles N) (V : (Fin N → Space) → ℝ) : Particles N :=
  { S with potential := fun x => S.potential x + V x }

/-- The energy levels, by the min-max principle. They are counted from 0, with multiplicity. -/
noncomputable def Particles.level {N : ℕ} (S : Particles N) (k : ℕ) : ℝ :=
  sInf {E | ∃ ψ : Fin (k + 1) → (Fin N → Space) → ℝ, ∀ c : Fin (k + 1) → ℝ, ∑ a, c a ^ 2 = 1 →
    S.IsState (∑ a, c a • ψ a) ∧ S.energy (∑ a, c a • ψ a) ≤ E}

noncomputable def mean {N : ℕ} (f ψ : (Fin N → Space) → ℝ) : ℝ :=
  ∫ x, f x * ψ x ^ 2

/-- The value of `A` in the ground state, or its least value if there are several: the lower limit of
`A ψ` as the energy of `ψ` tends to the lowest. -/
noncomputable def Particles.groundValue {N : ℕ} (S : Particles N) (A : ((Fin N → Space) → ℝ) → ℝ) : ℝ :=
  sSup {a | ∃ ε > 0, ∀ ψ, S.IsState ψ → S.energy ψ ≤ S.groundEnergy + ε → a ≤ A ψ}

/-- The particles, coupled to three modes of light with frequency `ω`, polarised along the three axes.
The position of an extra, last particle stands for the modes' amplitudes. Their zero-point energy is subtracted. -/
noncomputable def Particles.inCavity {N : ℕ} (S : Particles N) (ω : ℝ) (coupling : Fin 3 → ℝ) :
    Particles (N + 1) where
  mass := Fin.snoc (α := fun _ => ℝ) S.mass 1
  potential x := S.potential (Fin.init x) +
    ∑ k, ((ω * x (Fin.last N) k - coupling k * ∑ i : Fin N, x i.castSucc k) ^ 2 - ω) / 2
  Allowed ψ := ∀ q : Space, S.Allowed fun x => ψ (Fin.snoc (α := fun _ => Space) x q)

noncomputable def nuclei : List (ℝ × Space) :=
  [(3, !₂[0.521, 5.368, 0]), (6, !₂[1.702, 1.867, 0]), (6, !₂[0.158, -0.17, 0]),
   (6, !₂[1.056, -2.894, 0]), (6, !₂[-2.699, 0.056, 0]), (1, !₂[3.709, 1.289, 0]),
   (1, !₂[0.356, -3.931, -1.667]), (1, !₂[3.125, -3.007, 0]), (1, !₂[0.356, -3.931, 1.667]),
   (1, !₂[-3.55, -0.86, -1.668]), (1, !₂[-3.55, -0.86, 1.668]), (1, !₂[-3.314, 2.043, 0])]

noncomputable def quantity : ℝ :=
  ((molecule 34 17 nuclei).inCavity 0.11 ![0, 0, 0.024]).groundEnergy - (molecule 34 17 nuclei).groundEnergy

def Claim (bound : ℝ) : Prop :=
  bound ≤ quantity
```

## Numerical facts

These assertions were checked in ball arithmetic. The proof assumes them, as the proposition `Facts` about exact real numbers, with their definitions in the namespace `Numerics`. A body of `...` stands for an array in the certificate.

```python
# Left out here: 94 repetitive lines, which define qm_gauss_derivative, qm_gauss_coefficient, qm_boys_down, qm_hermite_coulomb, qm_expansion, qm_product, qm_overlap, qm_slopes, qm_triple, qm_oscillator, qm_cell, qm_below_gaussian and more.

def hP(p: Nat, k: Nat) -> Real: ...
def hC(i: Nat, p: Nat) -> Real: ...
def Eup() -> Real: ...

def nZ(a: Nat) -> Real:
    return real(3) if a == 0 else real(6) if a < 5 else real(1)

def pick(k: Nat, x: Real, y: Real, z: Real) -> Real:
    return x if k == 0 else y if k == 1 else z

@table(13, 3)
def nX(a: Nat, k: Nat) -> Real:
    return (pick(k, 0.521, 5.368, 0) if a == 0 else pick(k, 1.702, 1.867, 0) if a == 1
        else pick(k, 0.158, -0.17, 0) if a == 2 else pick(k, 1.056, -2.894, 0) if a == 3
        else pick(k, -2.699, 0.056, 0) if a == 4 else pick(k, 3.709, 1.289, 0) if a == 5
        else pick(k, 0.356, -3.931, -1.667) if a == 6 else pick(k, 3.125, -3.007, 0) if a == 7
        else pick(k, 0.356, -3.931, 1.667) if a == 8 else pick(k, -3.55, -0.86, -1.668) if a == 9
        else pick(k, -3.55, -0.86, 1.668) if a == 10 else pick(k, -3.314, 2.043, 0) if a == 11 else 0)

assert all(0 < ha(p) for p in range(hn()))

@table(hn(), hn())
def hs(p: Nat, q: Nat) -> Real:
    return ha(p) + ha(q)

@table(hn(), hn())
def hK(p: Nat, q: Nat) -> Real:
    return exp(-(ha(p) * ha(q) / hs(p, q)) * sum((hP(p, k) - hP(q, k)) ** 2 for k in range(3)))

@table(hn(), hn(), 3)
def hM(p: Nat, q: Nat, k: Nat) -> Real:
    return (ha(p) * hP(p, k) + ha(q) * hP(q, k)) / hs(p, q)

@table(hn(), hn())
def hS(p: Nat, q: Nat) -> Real:
    return hK(p, q) * sqrt(pi / hs(p, q)) ** 3

# The Coulomb energy of two unit Gaussian charges, with reduced exponent m and squared distance d.
def soft(m: Real, d: Real) -> Real:
    r = sqrt(d)
    return erf(sqrt(m) * r) / r if 0.000000000001234567 < d else 2 * sqrt(m) / sqrt(pi) * boys(0, m * d)

@table(hn(), hn())
def hH(p: Nat, q: Nat) -> Real:
    m = ha(p) * ha(q) / hs(p, q)
    return (m * (3 - 2 * m * sum((hP(p, k) - hP(q, k)) ** 2 for k in range(3))) * hS(p, q)
        - sum(nZ(a) * hS(p, q) * soft(hs(p, q), sum((hM(p, q, k) - nX(a, k)) ** 2 for k in range(3))) for a in range(12)))

@table(17, 17)
def hW(i: Nat, j: Nat) -> Real:
    return (sum(hC(j, p) * sum(hS(p, q) * hC(i, q) for q in range(hn())) for p in range(hn()))
        - sum(hW(k, j) * hW(k, i) / hW(k, k) for k in range(i)))

assert all(0 < hW(i, i) for i in range(17))

@table(17, hn())
def hU(i: Nat, p: Nat) -> Real:
    return (hC(i, p) - sum(hW(k, i) / sqrt(hW(k, k)) * hU(k, p) for k in range(i))) / sqrt(hW(i, i))

@table(hn(), hn())
def hD(p: Nat, q: Nat) -> Real:
    return sum(hU(i, p) * hU(i, q) for i in range(17))

def hT(p: Nat, q: Nat, r: Nat, s: Nat) -> Real:
    return ((4 * hD(p, q) * hD(r, s) - hD(p, s) * hD(q, r) - hD(p, r) * hD(q, s)) * (hS(p, q) * hS(r, s)
        * soft(hs(p, q) * hs(r, s) / (hs(p, q) + hs(r, s)), sum((hM(p, q, k) - hM(r, s, k)) ** 2 for k in range(3)))))

def fold(p: Nat, q: Nat) -> Nat:
    return 2 if q < p else 1 if p == q else 0

def hF(p: Nat, q: Nat, r: Nat, s: Nat) -> Real:
    w = fold(p, q) * fold(r, s) * fold(p + q, r + s)
    return 0 if w == 0 else w * hT(p, q, r, s)

@table(hn(), hn())
def hE(p: Nat, q: Nat) -> Real:
    return 0 if p < q else sum(hF(p, q, r, s) for r in range(hn()) for s in range(hn()))

assert show(sum(nZ(a) * nZ(b) / sqrt(sum((nX(a, k) - nX(b, k)) ** 2 for k in range(3))) for a in range(12) for b in range(a))
    + sum((hD(p, q) + hD(p, q)) * hH(p, q) for p in range(hn()) for q in range(hn()))
    + sum(hE(p, q) for p in range(hn()) for q in range(hn())) / 2) <= Eup()

def un(t: Nat) -> Nat: ...
def uc(P: Nat, t: Nat, n: Nat) -> Real: ...
def ua(t: Nat, n: Nat) -> Real: ...
def ub(t: Nat, n: Nat) -> Real: ...
def uz(t: Nat, n: Nat) -> Real: ...

def uty(A: Nat) -> Nat:
    return 2 if A == 0 else 1 if A < 5 else 0

def uat(A: Nat) -> Nat:
    return A if A < 5 else 12

assert all(0 <= ua(t, n) and 0 <= ub(t, n) for t in range(3) for n in range(un(t)))

def novl(a: Real, b: Real, d: Real) -> Real:
    return exp(-(a * b / (a + b)) * d) * sqrt(pi / (a + b)) ** 3

def nrep(a: Real, b: Real, d: Real) -> Real:
    return sqrt(pi / a) ** 3 * sqrt(pi / b) ** 3 * soft(a * b / (a + b), d) / (4 * pi)

def nnode(c: Real, a: Real, p: Real, t: Real, h: Real) -> Real:
    return exp(-(a * (t - p) ** 2) + (a * h ** 2 / 4 if c < 0 else -((a * h * (2 * abs(t - p) + h)) ** 2 / 8)))

# Rounds x down, if it lies between lo and lo + 2^k. The proof doesn't rely on that.
def nround(x: Real, lo: Nat, k: Nat) -> Nat:
    return lo if k == 0 else nround(x, lo + 2 ** (k - 1) if real(lo + 2 ** (k - 1)) < x else lo, k - 1)

# Two functions of one electron, as splines in the height and in the distance from the axis through each heavy nucleus.
def iJ() -> Nat: ...
def imz() -> Nat: ...
def imr() -> Nat: ...
def ihz() -> Real: ...
def ihr(t: Nat) -> Real: ...
def ig1(e: Nat, i: Nat) -> Real: ...
def irank() -> Nat: ...
def iga(e: Nat, t: Nat, i: Nat, n: Nat) -> Real: ...
def igb(t: Nat, j: Nat, n: Nat) -> Real: ...
def inU() -> Nat: ...
# A coarse set of boxes, whose convex hull contains all the features of one electron.
def inC() -> Nat: ...
def icell(t: Nat, p: Nat) -> Nat: ...
def jcell(t: Nat, q: Nat) -> Nat: ...
def istride() -> Nat: ...
def iws(t: Nat, p: Nat) -> Real: ...
def iwr(t: Nat, q: Nat) -> Real: ...
def inD() -> Nat: ...
def imap(c: Nat) -> Nat: ...
def iCD(c: Nat, f: Nat) -> Real: ...
def iED(c: Nat, f: Nat) -> Real: ...

@table(inC(), 7 + 2 * iJ())
def iCF(c: Nat, f: Nat) -> Real:
    return iCD(imap(c), f)

@table(inC(), 7 + 2 * iJ())
def iEF(c: Nat, f: Nat) -> Real:
    return iED(imap(c), f)

izmax = (real(imz()) + 1) * ihz() / 2

def irmax(t: Nat) -> Real:
    return (real(imr()) + 1) * ihr(t)

assert 0 < ihz() and all(0 < ihr(t) and all(abs(uz(t, n)) < izmax for n in range(un(t))) for t in range(3))
assert all(ua(0, n) == 0 for n in range(un(0)))
assert all(A == B or (irmax(uty(A)) + irmax(uty(B))) ** 2 <= (nX(A, 0) - nX(B, 0)) ** 2 + (nX(A, 1) - nX(B, 1)) ** 2
    for A in range(5) for B in range(5))

@table(2, 3, imz() + 1, imr() + 1)
def ig2(e: Nat, t: Nat, i: Nat, j: Nat) -> Real:
    return 0 if j == imr() else sum(iga(e, t, i, n) * igb(t, j, n) for n in range(irank()))

@table(2, 2, 2 * imz() + 3)
def ib1(e: Nat, d: Nat, p: Nat) -> Real:
    return ((ig1(e, min((p - 1) // 2, imz())) + ig1(e, min(p // 2, imz()))) / 2 if d == 0 else
        (ig1(e, min((p + 1) // 2, imz())) - ig1(e, min((p - 1) // 2, imz())) + ig1(e, min(p // 2, imz())) - ig1(e, min((p - 2) // 2, imz()))) / 2)

@table(2, 3, 2, 2 * imr() + 3, imz() + 1)
def ibr(e: Nat, t: Nat, d: Nat, p: Nat, i: Nat) -> Real:
    return ((ig2(e, t, i, min((p - 1) // 2, imr())) + ig2(e, t, i, min(p // 2, imr()))) / 2 if d == 0 else
        (ig2(e, t, i, min((p + 1) // 2, imr())) - ig2(e, t, i, min((p - 1) // 2, imr())) + ig2(e, t, i, min(p // 2, imr())) - ig2(e, t, i, min((p - 2) // 2, imr()))) / 2)

def ib2(e: Nat, t: Nat, d: Nat, k: Nat, p: Nat, q: Nat) -> Real:
    return ((ibr(e, t, k, q, min((p - 1) // 2, imz())) + ibr(e, t, k, q, min(p // 2, imz()))) / 2 if d == 0 else
        (ibr(e, t, k, q, min((p + 1) // 2, imz())) - ibr(e, t, k, q, min((p - 1) // 2, imz())) + ibr(e, t, k, q, min(p // 2, imz())) - ibr(e, t, k, q, min((p - 2) // 2, imz()))) / 2)

def isg(J: Nat) -> Real:
    return real(1) if J % 2 == 0 else -1

@table(2 * iJ(), 3, 2 * imz() + 3, inU())
def iuz(J: Nat, t: Nat, p: Nat, n: Nat) -> Real:
    return (nnode(-uc(J // 2, t, n), ub(t, n), isg(J) * uz(t, n), -izmax + (p // 2) * ihz(), ihz())
        + nnode(-uc(J // 2, t, n), ub(t, n), isg(J) * uz(t, n), -izmax + ((p + 1) // 2) * ihz(), ihz())) / 2

@table(2 * iJ(), 3, 2 * imr() + 3, inU())
def iur(J: Nat, t: Nat, p: Nat, n: Nat) -> Real:
    return (nnode(-uc(J // 2, t, n), ua(t, n), 0, real(0) + (p // 2) * ihr(t), ihr(t))
        + nnode(-uc(J // 2, t, n), ua(t, n), 0, real(0) + ((p + 1) // 2) * ihr(t), ihr(t))) / 2

@table(2 * iJ(), 3, inU())
def iuc(J: Nat, t: Nat, n: Nat) -> Real:
    return uc(J // 2, t, n) * exp(ua(t, n) * 0.00000001)

def itz(t: Nat, n: Nat) -> Real:
    return exp(-(ub(t, n) * (izmax - abs(uz(t, n))) ** 2)) if 0 < ub(t, n) else 0

def itr(t: Nat, n: Nat) -> Real:
    return exp(-(ua(t, n) * irmax(t) ** 2))

@table(2 * iJ(), 2 * imz() + 3)
def iu1(J: Nat, p: Nat) -> Real:
    return (sum(uc(J // 2, 0, n) * iuz(J, 0, p, n) + max(0, -uc(J // 2, 0, n)) * itz(0, n) for n in range(un(0)))
        + sum(max(0, iuc(J, uty(A), n)) * itr(uty(A), n) for A in range(5) for n in range(un(uty(A)))))

@table(2 * iJ(), 3)
def iu2(J: Nat, t: Nat) -> Real:
    return sum(max(0, -iuc(J, t, n)) * (itz(t, n) + itr(t, n)) for n in range(un(t)))

def igz(e: Nat, t: Nat, p: Nat, q: Nat) -> Real:
    return 1 / ihz() * (ib1(e, 1, p) + ib2(e, t, 1, 0, p, q))

def igr(e: Nat, t: Nat, p: Nat, q: Nat) -> Real:
    return 1 / ihr(t) * ib2(e, t, 0, 1, p, q)

def igg(e: Nat, f: Nat, t: Nat, p: Nat, q: Nat) -> Real:
    return igz(e, t, p, q) * igz(f, t, p, q) + igr(e, t, p, q) * igr(f, t, p, q)

def iuu(J: Nat, t: Nat, p: Nat, q: Nat) -> Real:
    return iu1(J, p) + (sum(iuc(J, t, n) * (iuz(J, t, p, n) * iur(J, t, q, n)) for n in range(un(t))) + iu2(J, t))

def ifeat(f: Nat, t: Nat, p: Nat, q: Nat) -> Real:
    return (iuu(f - 7, t, p, q) if 7 <= f else igz(f, t, p, q) if f < 2 else igg(0, 0, t, p, q) if f == 2 else igg(0, 1, t, p, q) if f == 3
        else igg(1, 1, t, p, q) if f == 4 else ib1(f - 5, 0, p) + ib2(f - 5, t, 0, 0, p, q))

@table(3, 2 * imz() + 3, 3)
def iwz(t: Nat, p: Nat, a: Nat) -> Real:
    return pick(a, (1 - iws(t, p)) ** 2, 2 * iws(t, p) * (1 - iws(t, p)), iws(t, p) ** 2)

@table(3, 2 * imr() + 3, 3)
def iwq(t: Nat, p: Nat, a: Nat) -> Real:
    return pick(a, (1 - iwr(t, p)) ** 2, 2 * iwr(t, p) * (1 - iwr(t, p)), iwr(t, p) ** 2)

assert all(t == 0 or 0 <= iws(t, p) and iws(t, p) <= 1 and 0 <= iwr(t, q) and iwr(t, q) <= 1
    and icell(t, p) + jcell(t, q) + 2 * istride() + 2 < inC() and all(
    abs(ifeat(f, t, p, q) - sum(iwz(t, p, a) * sum(iwq(t, q, b) * iCF(icell(t, p) + jcell(t, q) + a * istride() + b, f) for b in range(3)) for a in range(3)))
    <= sum(iwz(t, p, a) * sum(iwq(t, q, b) * iEF(icell(t, p) + jcell(t, q) + a * istride() + b, f) for b in range(3)) for a in range(3))
    for f in range(7 + 2 * iJ())) for t in range(3) for p in range(2 * imz() + 3) for q in range(2 * imr() + 3))

# Splines in the two collective variables: one for each potential and its mirror image, and last the photon's shift.
def om() -> Nat: ...
def on() -> Nat: ...
def oc(J: Nat, i: Nat, j: Nat) -> Real: ...
def ol(e: Nat, p: Nat, q: Nat) -> Real: ...
def oO() -> Real: ...
def oC() -> Real: ...

assert 0 < oO() and show(oO() / 4 + 0.11 ** 2 / (4 * oO()) - 0.11 / 2 + 0.024 ** 2 / (4 * oO()) * oC()) < 0.034
assert all(0.000000001 <= oc(J, i, j) for J in range(2 * iJ()) for i in range(om() + 1) for j in range(on() + 1))
assert all(ol(0, 0, q) <= 0 and 0 <= ol(0, 2 * om() + 2, q) for q in range(2 * on() + 3))
assert all(ol(1, p, 0) <= 0 and 0 <= ol(1, p, 2 * on() + 2) for p in range(2 * om() + 3))

def obr(J: Nat, d: Nat, p: Nat, i: Nat) -> Real:
    return ((oc(J, i, min((p - 1) // 2, on())) + oc(J, i, min(p // 2, on()))) / 2 if d == 0 else
        (oc(J, i, min((p + 1) // 2, on())) - oc(J, i, min((p - 1) // 2, on())) + oc(J, i, min(p // 2, on())) - oc(J, i, min((p - 2) // 2, on()))) / 2)

@table(2 * iJ() + 1, 2, 2, 2 * om() + 3, 2 * on() + 3)
def ob(J: Nat, d: Nat, k: Nat, p: Nat, q: Nat) -> Real:
    return ((obr(J, k, q, min((p - 1) // 2, om())) + obr(J, k, q, min(p // 2, om()))) / 2 if d == 0 else
        (obr(J, k, q, min((p + 1) // 2, om())) - obr(J, k, q, min((p - 1) // 2, om())) + obr(J, k, q, min(p // 2, om())) - obr(J, k, q, min((p - 2) // 2, om()))) / 2)

def oQ(d: Nat, k: Nat, e: Nat, l: Nat, p: Nat, q: Nat) -> Real:
    return (ob(2 * iJ(), d, k, p, q) * ob(2 * iJ(), e, l, p, q)
        + sum(0.12500125 / ob(J, 0, 0, p, q) * (ob(J, d, k, p, q) * ob(J, e, l, p, q)) for J in range(2 * iJ())))

@table(2 * om() + 3, 2 * on() + 3, 7 + 2 * iJ())
def oK(p: Nat, q: Nat, f: Nat) -> Real:
    return (ob(f - 7, 0, 0, p, q) if 7 <= f else -2 * ob(2 * iJ(), 1, 0, p, q) if f == 0 else -2 * ob(2 * iJ(), 0, 1, p, q) if f == 1
        else oQ(1, 0, 1, 0, p, q) if f == 2 else 2 * oQ(1, 0, 0, 1, p, q) if f == 3 else oQ(0, 1, 0, 1, p, q) if f == 4 else ol(f - 5, p, q))

@table(2 * om() + 3, 2 * on() + 3, 7 + 2 * iJ())
def oA(p: Nat, q: Nat, f: Nat) -> Real:
    return abs(oK(p, q, f))

@table(2 * om() + 3, 2 * on() + 3)
def oB(p: Nat, q: Nat) -> Real:
    return (oC() - 34 - 2 * oO() * ob(2 * iJ(), 0, 0, p, q) ** 2 + ol(0, p, q) * (p / 2) + ol(1, p, q) * (q / 2)
        - (max(ol(0, p, q) - ol(0, p - 1, q), ol(0, p + 1, q) - ol(0, p, q)) / 2 if p % 2 == 1 else 0)
        - (max(ol(1, p, q) - ol(1, p, q - 1), ol(1, p, q + 1) - ol(1, p, q)) / 2 if q % 2 == 1 else 0)) / 34

assert all(sum(oK(p, q, f) * iCD(c, f) + oA(p, q, f) * iED(c, f) for f in range(7 + 2 * iJ())) <= oB(p, q)
    for p in range(2 * om() + 3) for q in range(2 * on() + 3) for c in range(inD()))
assert all(imap(c) < inD() for c in range(inC()))

def rN() -> Nat: ...
def rnu(j: Nat) -> Real: ...
def rb(j: Nat) -> Real: ...
def reH() -> Real: ...
def rT() -> Nat: ...
def rom(t: Nat) -> Real: ...
def rtau(t: Nat) -> Real: ...
def rH() -> Nat: ...
def rho(t: Nat) -> Real: ...
def rht(t: Nat) -> Real: ...
def rQ() -> Nat: ...
def rq(l: Nat) -> Real: ...
def rbe(l: Nat) -> Real: ...
def rm() -> Nat: ...
def rg(i: Nat) -> Real: ...

assert 0 < reH() and 0 < rm() and rg(0) == 0 and rg(rm()) == 0
assert all(0 <= rb(j) for j in range(rN()))
assert all(0 < rtau(t) for t in range(rT()))
assert all(0 <= rht(t) and 0 <= rho(t) for t in range(rH() + 1))
assert all(0 <= rq(l) * rbe(l) for l in range(rQ() + 1))

def rP1(r: Real, R: Real, k: Nat) -> Real:
    return qm_below_poles(reH(), -1, 5, r, R, k) + sum(qm_below_gaussian(rnu(j), rb(j), 5, r, R, k) for j in range(rN()))

def rP2(r: Real, R: Real, k: Nat) -> Real:
    return (qm_below_poles(0, 1, 5, r, R, k) + sum(qm_below_gaussian(-rom(t), rtau(t), 5, r, R, k) for t in range(rT()))
        + sum(qm_below_gaussian(-rho(t), rht(t), 5, r, R, k) for t in range(rH() + 1)))

def rc1() -> Real: ...
def rc2() -> Real: ...

assert all(-rc1() <= rP1(rg(i), rg(i + 1), 0) + sum(min(0, rP1(rg(i), rg(i + 1), k + 1)) for k in range(5)) for i in range(rm()))
assert all(-rc2() <= rP2(rg(i), rg(i + 1), 0) + sum(min(0, rP2(rg(i), rg(i + 1), k + 1)) for k in range(5)) for i in range(rm()))

def rw(s: Real) -> Real:
    return sum(rho(t) * exp(-rht(t) * s) for t in range(rH() + 1))

def rinv(s: Real) -> Real:
    return sum(rq(l) * exp(rbe(l) * s) for l in range(rQ() + 1))

def rs(i: Nat) -> Real:
    return (i / 30000) ** 4

assert all(1 <= rw(rs(i + 1)) * rinv(rs(i)) for i in range(30000))
assert 1 <= sum(rho(t) * exp(rbe(0) - rht(t)) if rht(t) <= rbe(0) else 0 for t in range(rH() + 1)) * rq(0) and 0 <= sum(rq(l + 1) * exp(rbe(l + 1) * 1) for l in range(rQ()))

# The basis.
def a_M() -> Nat: ...
def a_ne() -> Nat: ...
def a_ex(e: Nat) -> Real: ...
def a_bc(p: Nat) -> Nat: ...
def a_bP(p: Nat, k: Nat) -> Real: ...
# The Gaussians in the potentials.
def a_nP() -> Nat: ...
def a_nV() -> Nat: ...
def a_pa(c: Nat, k: Nat) -> Real: ...
def a_pc(j: Nat) -> Nat: ...
def a_pat(j: Nat) -> Nat: ...
def a_pof(j: Nat, k: Nat) -> Real: ...
def a_ni(A: Nat, j: Nat) -> Nat: ...
def a_ui(A: Nat, n: Nat) -> Nat: ...
def a_kap(j: Nat) -> Real: ...
def a_eps(j: Nat) -> Real: ...
# Their products and quotients.
def a_nL() -> Nat: ...
def a_nC() -> Nat: ...
def a_lj(l: Nat, i: Nat) -> Nat: ...
def a_lc(l: Nat) -> Nat: ...
def a_cj(c: Nat, i: Nat) -> Nat: ...
# Reference charges for the long range.
def a_lw(t: Nat) -> Real: ...
def a_ln(t: Nat) -> Nat: ...
def a_li(t: Nat, a: Nat) -> Nat: ...
def a_lq(t: Nat, a: Nat) -> Real: ...
# Windows, and then the modes of the sites.
def a_nW() -> Nat: ...
def a_nK() -> Nat: ...
def a_nS() -> Nat: ...
def a_rm() -> Nat: ...
def a_wb(k: Nat) -> Nat: ...
def a_wi(k: Nat) -> Nat: ...
def a_wj(k: Nat) -> Nat: ...
def a_wo(k: Nat) -> Real: ...
def a_wc(k: Nat) -> Real: ...
def a_eta(k: Nat) -> Real: ...
def a_cc(k: Nat) -> Real: ...
def a_r(k: Nat) -> Nat: ...
def a_w(k: Nat, m: Nat) -> Real: ...
def a_k(k: Nat, m: Nat) -> Real: ...
def a_Yf(k: Nat, m: Nat, p: Nat) -> Real: ...
def a_Yc(k: Nat, m: Nat, p: Nat) -> Real: ...
def a_U(z: Nat) -> Real: ...
def a_O(k: Nat, z: Nat) -> Real: ...
# Groups of Gaussians, whose products with the basis are fitted.
def a_nG() -> Nat: ...
def a_gmax() -> Nat: ...
def a_gn(g: Nat) -> Nat: ...
def a_gi(g: Nat, i: Nat) -> Nat: ...
def a_gc(g: Nat, i: Nat) -> Real: ...
def a_gw(g: Nat) -> Nat: ...
def a_go(g: Nat) -> Real: ...
def a_gl(g: Nat, i: Nat, j: Nat) -> Nat: ...
def a_gm(g: Nat, i: Nat) -> Nat: ...
def a_g0(g: Nat) -> Nat: ...
def a_glo(g: Nat) -> Real: ...
def a_gl2(g: Nat) -> Real: ...
def a_nf(g: Nat) -> Nat: ...
def a_fi(g: Nat, a: Nat) -> Nat: ...
def a_GX(g: Nat, i: Nat, a: Nat) -> Real: ...
# The complement.
def a_nJ() -> Nat: ...
def a_ci(j: Nat) -> Nat: ...
def a_cw(j: Nat) -> Real: ...
def a_nZ() -> Nat: ...
def a_Z(i: Nat, p: Nat) -> Real: ...
def a_X(i: Nat, p: Nat) -> Real: ...
def a_L(i: Nat, p: Nat) -> Real: ...
def a_th1() -> Real: ...
def a_th2() -> Real: ...
def a_th3() -> Real: ...
# The filled levels.
def a_mu() -> Real: ...
def a_nR() -> Nat: ...
def a_R(i: Nat, p: Nat) -> Real: ...
# The trees of grids.
def a_nB() -> Nat: ...
def a_tl(b: Nat) -> Nat: ...
def a_tx(b: Nat) -> Nat: ...
def a_tq(b: Nat) -> Nat: ...
def a_lo(b: Nat, k: Nat) -> Real: ...
def a_hi(b: Nat, k: Nat) -> Real: ...
def a_tn(b: Nat, k: Nat) -> Nat: ...
def a_tL(b: Nat) -> Nat: ...
def a_to(b: Nat) -> Nat: ...
def a_ti(l: Nat) -> Nat: ...

assert all(0 < a_ex(a_bc(p)) for p in range(a_M()))

@table(a_nP(), 3)
def a_al(j: Nat, k: Nat) -> Real:
    return a_pa(a_pc(j), k)

@table(a_nP(), 3)
def a_ce(j: Nat, k: Nat) -> Real:
    return nX(a_pat(j), k) + a_pof(j, k)

assert all(0 <= a_al(j, k) for j in range(a_nP()) for k in range(3))
assert 0 < a_nP() and all(a_al(0, k) == 0 for k in range(3))
assert all(a_ni(A, j) < a_nP() and a_pat(a_ni(A, j)) == A and all(a_al(a_ni(A, j), k) == rb(j) and a_pof(a_ni(A, j), k) == 0
    for k in range(3)) for A in range(12) for j in range(rN()))
assert all(a_ui(A, n) < a_nP() and a_pat(a_ui(A, n)) == uat(A) and all(a_al(a_ui(A, n), k) == pick(k, ua(uty(A), n), ua(uty(A), n), ub(uty(A), n))
    and a_pof(a_ui(A, n), k) == pick(k, 0, 0, uz(uty(A), n)) for k in range(3)) for A in range(6) for n in range(un(uty(A))))
assert all(0 <= a_lw(t) and all(a_li(t, a) < a_nP() and all(a_al(a_li(t, a), k) == rtau(t) for k in range(3))
    for a in range(a_ln(t))) for t in range(rT()))
assert all(a_wi(k) < a_nP() and a_wj(k) < a_nP() and a_wb(k) < rT() and 0 <= a_wo(k) and 0 < a_eta(k) and a_wi(k) < a_nV()
    and a_pat(a_wj(k)) == a_pat(a_wi(k)) and all(a_al(a_wi(k), d) == 2 * rtau(a_wb(k)) and a_al(a_wj(k), d) == 4 * rtau(a_wb(k))
    and a_pof(a_wj(k), d) == a_pof(a_wi(k), d) for d in range(3)) for k in range(a_nW()))
assert all(all(0 < a_w(k, m) for m in range(a_r(k))) and sum(a_w(k, m) for m in range(a_r(k))) < 1 for k in range(a_nW() + a_nK()))
assert all(a_ci(j) < a_nP() and 0 < a_cw(j) and 0 < a_al(a_ci(j), 0) and all(a_al(a_ci(j), k) == a_al(a_ci(j), 0) for k in range(3))
    for j in range(a_nJ()))
assert all(0 <= a_kap(j) and 0 < a_eps(j) for j in range(a_nP()))

def a_bd(p: Nat, q: Nat) -> Real:
    return sum((a_bP(p, k) - a_bP(q, k)) ** 2 for k in range(3))

def a_sg(a: Real, b: Real, d: Real) -> Real:
    return sum(rq(l) * exp(-(a * b / (a + b)) * d) ** 2 * (sqrt(pi / (a + b + -rbe(l))) ** 3
        * sqrt(pi / (a + b + (a + b) * -rbe(l) / (a + b + -rbe(l)))) ** 3) for l in range(rQ() + 1))

assert (a_nS() <= a_M() and all(max(rbe(l), 0) < a_ex(a_bc(z)) for z in range(a_nS()) for l in range(rQ() + 1))
    and all(0 <= a_U(z) for z in range(a_nS()))
    and psd(a_nS(), lambda z, y: (a_U(z) if z == y else 0) - a_U(z) * a_sg(a_ex(a_bc(z)), a_ex(a_bc(y)), a_bd(z, y)) * a_U(y))
    and psd(a_nS(), lambda z, y: (a_U(z) if z == y else 0) - sum(a_O(k, z) * a_O(k, y) for k in range(a_nK()))))

# The coefficients of the potential, of its unfitted part, and of the potential in the matrix.
@table(a_nP())
def a_vv(j: Nat) -> Real:
    return (sum(sum(uc(0, uty(A), n) if a_ui(A, n) == j else 0 for n in range(un(uty(A)))) for A in range(6))
        - sum(nZ(A) * sum(rnu(n) if a_ni(A, n) == j else 0 for n in range(rN())) for A in range(12))
        + sum(a_lw(t) * (sum(a_lq(t, a) if a_li(t, a) == j else 0 for a in range(a_ln(t))) - (1 / 2 if 0 == j else 0)) for t in range(rT()))
        + sum(a_wo(k) * a_wc(k) if a_wi(k) == j else 0 for k in range(a_nW()))
        - sum(a_wo(k) / 2 if a_wj(k) == j else 0 for k in range(a_nW())) - (a_mu() if 0 == j else 0))

@table(a_nP())
def a_dv(j: Nat) -> Real:
    return (a_vv(j) - sum(sum(a_gc(g, i) if a_gi(g, i) == j else 0 for i in range(a_gn(g))) for g in range(a_nG()))
        + sum(a_wo(k) * a_cc(k) / 2 if a_wj(k) == j else 0 for k in range(a_nW())))

@table(a_nP())
def a_vm(j: Nat) -> Real:
    return a_vv(j) - a_kap(j) * a_eps(j) - sum(a_wo(k) * (a_cc(k) ** 2 / (4 * a_eta(k))) if a_wj(k) == j else 0 for k in range(a_nW()))

# The sums of Gaussians that must be nonnegative.
@table(rT() + 4, a_nP())
def a_cf(q: Nat, j: Nat) -> Real:
    return (a_kap(j) - a_dv(j) if q == 0 else a_kap(j) + a_dv(j) if q == 1 else
        sum(a_cw(i) if a_ci(i) == j else 0 for i in range(a_nJ())) + a_vv(j) - a_kap(j) / a_eps(j)
            - sum(a_go(g) if a_gw(g) == j else 0 for g in range(a_nG()))
            - sum(a_wo(k) * a_eta(k) if a_wj(k) == j else 0 for k in range(a_nW())) if q == 2 else
        (a_th1() if 0 == j else 0) - sum(a_cw(i) / (2 * a_al(a_ci(i), 0)) if a_ci(i) == j else 0 for i in range(a_nJ())) if q == 3 else
        (rom(q - 4) - a_lw(q - 4) if 0 == j else 0) - sum((a_wo(k) if a_wb(k) == q - 4 else 0) if a_wj(k) == j else 0 for k in range(a_nW())))

@table(rT() + 4)
def a_tail(q: Nat) -> Real:
    return sum(abs(a_cf(q, j)) * sum(exp(-(a_al(j, k) * max(0, 65536 - abs(a_ce(j, k))) ** 2)) if 0 < a_al(j, k) else 0
        for k in range(3)) for j in range(a_nP()))

def a_low(b: Nat, j: Nat) -> Real:
    return (-0.00000000000001 if abs(a_cf(a_tq(b), j)) < 0.00000000000001 else
        a_cf(a_tq(b), j) * exp(-sum(a_al(j, k) * max(0, max(a_lo(b, k) - a_ce(j, k), a_ce(j, k) - a_hi(b, k))) ** 2 for k in range(3)))
        if a_cf(a_tq(b), j) < 0 else
        a_cf(a_tq(b), j) * exp(-sum(a_al(j, k) * max(a_hi(b, k) - a_ce(j, k), a_ce(j, k) - a_lo(b, k)) ** 2 for k in range(3))))

def a_grid(b: Nat, j: Nat, k: Nat, i: Nat) -> Real:
    h = (a_hi(b, k) - a_lo(b, k)) / a_tn(b, k)
    return nnode(a_cf(a_tq(b), j), a_al(j, k), a_ce(j, k), a_lo(b, k) + i * h, h)

def a_blk(b: Nat) -> Nat:
    base = a_tail(a_tq(b)) - sum(a_low(b, j) for j in range(a_nP())) + sum(a_low(b, a_ti(a_to(b) + l)) for l in range(a_tL(b)))
    @table(a_tn(b, 0) + 1, a_tL(b))
    def gx(i: Nat, l: Nat) -> Real:
        return a_cf(a_tq(b), a_ti(a_to(b) + l)) * a_grid(b, a_ti(a_to(b) + l), 0, i)
    @table(a_tn(b, 1) + 1, a_tL(b))
    def gy(i: Nat, l: Nat) -> Real:
        return a_grid(b, a_ti(a_to(b) + l), 1, i)
    @table(a_tn(b, 2) + 1, a_tL(b))
    def gz(i: Nat, l: Nat) -> Real:
        return a_grid(b, a_ti(a_to(b) + l), 2, i)
    def row(i: Nat, j: Nat) -> Nat:
        @table(a_tL(b))
        def gxy(l: Nat) -> Real:
            return gx(i, l) * gy(j, l)
        return 1 if all(base <= sum(gxy(l) * gz(k, l) for l in range(a_tL(b))) for k in range(a_tn(b, 2) + 1)) else 0
    return 1 if all(row(i, j) == 1 for i in range(a_tn(b, 0) + 1) for j in range(a_tn(b, 1) + 1)) else 0

assert (all(q < a_nB() and a_tq(q) == q and all(a_lo(q, k) <= -65536 and 65536 <= a_hi(q, k) for k in range(3)) for q in range(rT() + 4))
    and all(a_tl(b) == 0 or b < a_tl(b) and a_tl(b) + 1 < a_nB() and a_tq(a_tl(b)) == a_tq(b) and a_tq(a_tl(b) + 1) == a_tq(b)
        and all(a_lo(a_tl(b), k) <= a_lo(b, k) and a_hi(b, k) <= a_hi(a_tl(b) + 1, k) and (k == a_tx(b) and a_lo(a_tl(b) + 1, k) <= a_hi(a_tl(b), k)
            or a_hi(b, k) <= a_hi(a_tl(b), k) and a_lo(a_tl(b) + 1, k) <= a_lo(b, k)) for k in range(3)) for b in range(a_nB()))
    and all(a_tl(b) != 0 or all(0 < a_tn(b, k) and a_lo(b, k) < a_hi(b, k) for k in range(3))
        and all(a_ti(a_to(b) + l) < a_nP() for l in range(a_tL(b)))
        and all(a_ti(a_to(b) + l) < a_ti(a_to(b) + (l + 1)) for l in range(a_tL(b) - 1)) and a_blk(b) == 1 for b in range(a_nB())))

# Integrals of a product of Gaussians between two functions of the basis, as three factors.
@table(a_nC(), 3)
def a_la(c: Nat, k: Nat) -> Real:
    return a_pa(a_cj(c, 0), k) + a_pa(a_cj(c, 1), k) - a_pa(a_cj(c, 2), k)

@table(a_nL(), 3)
def a_lb(l: Nat, k: Nat) -> Real:
    return a_al(a_lj(l, 0), k) * a_ce(a_lj(l, 0), k) + a_al(a_lj(l, 1), k) * a_ce(a_lj(l, 1), k) - a_al(a_lj(l, 2), k) * a_ce(a_lj(l, 2), k)

@table(a_nL())
def a_lg(l: Nat) -> Real:
    return sum(a_al(a_lj(l, 0), k) * a_ce(a_lj(l, 0), k) ** 2 + a_al(a_lj(l, 1), k) * a_ce(a_lj(l, 1), k) ** 2
        - a_al(a_lj(l, 2), k) * a_ce(a_lj(l, 2), k) ** 2 for k in range(3))

def a_job(l: Nat, i: Nat, j: Nat, k: Nat, least: Real) -> Nat:
    return 1 if (a_lj(l, 0) == i and a_lj(l, 1) == j and a_lj(l, 2) == k and a_cj(a_lc(l), 0) == a_pc(i) and a_cj(a_lc(l), 1) == a_pc(j)
        and a_cj(a_lc(l), 2) == a_pc(k) and all(least <= a_la(a_lc(l), d) for d in range(3))) else 0

assert a_nV() <= a_nP() and all(a_job(j, j, 0, 0, 0) == 1 for j in range(a_nV())) and all(j < a_nV() or a_vm(j) == 0 for j in range(a_nP()))
assert all(a_gw(g) < a_nP() and 0 < a_go(g) and a_job(a_g0(g), 0, 0, a_gw(g), a_glo(g)) == 1
    and all(a_fi(g, a) < a_M() and 0 < 2 * a_ex(a_bc(a_fi(g, a))) + a_glo(g) for a in range(a_nf(g)))
    and all(a_gi(g, i) < a_nP() and a_job(a_gm(g, i), a_gi(g, i), 0, a_gw(g), a_gl2(g)) == 1
        and all(a_job(a_gl(g, i, j), a_gi(g, i), a_gi(g, j), a_gw(g), a_gl2(g)) == 1 for j in range(i + 1)) for i in range(a_gn(g)))
    and all(0 < 2 * a_ex(a_bc(p)) + a_gl2(g) for p in range(a_M())) for g in range(a_nG()))

@table(a_M(), a_M())
def a_S(p: Nat, q: Nat) -> Real:
    return novl(a_ex(a_bc(p)), a_ex(a_bc(q)), a_bd(p, q))

assert 0 < a_th2() and 0 <= a_th3() and a_th1() + a_th2() + a_th3() <= 1 / 2 - 136 * reH()
assert Eup() <= show(sum(nZ(a) * nZ(b) / sqrt(sum((nX(a, k) - nX(b, k)) ** 2 for k in range(3))) for a in range(12) for b in range(a))
    + 34 * a_mu() - 1156 * rc1() - 561 * rc2()
    - sum(a_lw(t) * (sum(a_lq(t, a) * exp(-rtau(t) * sum((a_ce(a_li(t, a), k) - a_ce(a_li(t, b), k)) ** 2 for k in range(3))) * a_lq(t, b)
        for a in range(a_ln(t)) for b in range(a_ln(t))) / 2) for t in range(rT()))
    - sum(a_wo(k) * (a_wc(k) ** 2 / 2) for k in range(a_nW()))
    - (sum(a_wc(a_nW() + k) ** 2 / 2 for k in range(a_nK()))
        + sum(0 + 2 * sum(a_R(i, p) * sum(a_S(p, q) * a_R(i, q) for q in range(a_M())) for p in range(a_M())) for i in range(a_nR()))))

@table(a_M(), a_M())
def a_K(p: Nat, q: Nat) -> Real:
    m = a_ex(a_bc(p)) * a_ex(a_bc(q)) / (a_ex(a_bc(p)) + a_ex(a_bc(q)))
    return 2 * m * (3 - 2 * m * a_bd(p, q)) * a_S(p, q)

@table(a_M(), a_nZ())
def a_ZS(p: Nat, i: Nat) -> Real:
    return sum(a_S(p, q) * a_Z(i, q) for q in range(a_M()))

@table(a_M(), a_M())
def a_Ga(j: Nat, k: Nat) -> Real:
    return nrep(a_ex(a_bc(j)), a_ex(a_bc(k)), a_bd(j, k))

@table(a_M(), a_nZ())
def a_GZ(j: Nat, i: Nat) -> Real:
    return sum(a_Z(i, q) * a_Ga(j, q) for q in range(a_M()))

@table(a_nZ(), a_nZ())
def a_ZZ(i: Nat, k: Nat) -> Real:
    return sum(a_Z(i, j) * a_GZ(j, k) for j in range(a_M()))

@table(a_M(), a_nZ())
def a_ZY(q: Nat, i: Nat) -> Real:
    return a_ZS(q, i) + a_ZS(q, i) + sum(a_ZS(q, k) * a_ZZ(i, k) for k in range(a_nZ()))

@table(a_M(), a_M())
def a_KA(p: Nat, q: Nat) -> Real:
    return a_K(p, q) + sum(a_ZS(p, i) * a_ZY(q, i) for i in range(a_nZ()))

@table(a_M(), a_M())
def a_OB(j: Nat, p: Nat) -> Real:
    return a_S(j, p) + sum(a_ZS(p, i) * a_GZ(j, i) for i in range(a_nZ()))

@table(a_M(), a_M())
def a_XK(i: Nat, p: Nat) -> Real:
    return sum(a_X(i, q) * a_KA(p, q) for q in range(min(i + 1, a_M())))

assert psd(a_M(), lambda i, j: (real(1) if i == j else 0) - (0 if i < j else fold(i, j) * sum(a_X(j, p) * a_XK(i, p) for p in range(min(j + 1, a_M())))))

@table(a_M(), a_M())
def a_XS(j: Nat, i: Nat) -> Real:
    return sum(a_X(i, p) * a_OB(j, p) for p in range(min(i + 1, a_M())))

@table(a_M(), a_M())
def a_Gp(j: Nat, k: Nat) -> Real:
    return a_Ga(j, k) - sum(a_XS(j, i) * a_XS(k, i) for i in range(a_M()))

@table(a_M(), a_M())
def a_LG(i: Nat, p: Nat) -> Real:
    return sum(a_L(i, q) * a_Gp(p, q) for q in range(min(i + 1, a_M())))

assert psd(a_M(), lambda i, j: (real(1) if i == j else 0) - (0 if i < j else fold(i, j) * sum(a_L(j, p) * a_LG(i, p) for p in range(min(j + 1, a_M())))))

def a_Jd(j: Nat, p: Nat) -> Real:
    return sum((a_ce(a_ci(j), k) - a_bP(p, k)) ** 2 for k in range(3))

@table(a_nJ(), a_M())
def a_JG(j: Nat, p: Nat) -> Real:
    return nrep(a_al(a_ci(j), 0), a_ex(a_bc(p)), a_Jd(j, p))

@table(a_nJ(), a_nZ())
def a_JZ(j: Nat, i: Nat) -> Real:
    return sum(a_Z(i, q) * a_JG(j, q) for q in range(a_M()))

@table(a_nJ(), a_M())
def a_JO(j: Nat, p: Nat) -> Real:
    return novl(a_al(a_ci(j), 0), a_ex(a_bc(p)), a_Jd(j, p)) + sum(a_ZS(p, i) * a_JZ(j, i) for i in range(a_nZ()))

@table(a_nJ(), a_M())
def a_JX(j: Nat, i: Nat) -> Real:
    return sum(a_X(i, p) * a_JO(j, p) for p in range(min(i + 1, a_M())))

# Their Gram matrix is much faster in whole numbers.
@table(a_nJ())
def a_Js(j: Nat) -> Real:
    return sqrt(sum(a_JX(j, i) ** 2 for i in range(a_M()))) / 33000000

@table(a_nJ(), a_M())
def a_JN(j: Nat, i: Nat) -> Nat:
    return nround(a_JX(j, i) / a_Js(j) + 33554432.5, 0, 26)

@table(a_nJ())
def a_Jo(j: Nat) -> Real:
    return 33554432 * sum(real(a_JN(j, i)) - 16777216 for i in range(a_M()))

@table(a_nJ())
def a_Je(j: Nat) -> Real:
    return real(1000000) * a_nJ() * sum((a_JX(j, i) - a_Js(j) * (real(a_JN(j, i)) - 33554432)) ** 2 for i in range(a_M()))

def a_JJ(j: Nat, l: Nat) -> Real:
    return 0.999999 * a_Js(j) * a_Js(l) * (real(sum(a_JN(j, i) * a_JN(l, i) for i in range(a_M()))) - a_Jo(j) - a_Jo(l))

assert psd(a_nJ(), lambda j, l: (a_th2() / (a_cw(j) * sqrt(a_al(a_ci(j), 0) / pi) ** 3) - a_Je(j) if j == l else 0) - (0 if j < l else fold(j, l) * (
    nrep(a_al(a_ci(j), 0), a_al(a_ci(l), 0), sum((a_ce(a_ci(j), k) - a_ce(a_ci(l), k)) ** 2 for k in range(3))) - a_JJ(j, l))))

@table(a_nC(), a_ne(), a_ne(), 3)
def a_es(c: Nat, e: Nat, f: Nat, k: Nat) -> Real:
    return a_ex(e) + a_ex(f) + a_la(c, k)

@table(a_nC(), a_ne(), a_ne())
def a_pre(c: Nat, e: Nat, f: Nat) -> Real:
    return sqrt(prod(pi / a_es(c, e, f, k) for k in range(3)))

@table(a_M(), a_M(), 3)
def a_pw(p: Nat, q: Nat, k: Nat) -> Real:
    return (a_ex(a_bc(p)) * a_bP(p, k) + a_ex(a_bc(q)) * a_bP(q, k)) ** 2

@table(a_M(), 3)
def a_bq(p: Nat, k: Nat) -> Real:
    return a_ex(a_bc(p)) * a_bP(p, k) ** 2

@table(a_M(), 3)
def a_b2(p: Nat, k: Nat) -> Real:
    return 2 * (a_ex(a_bc(p)) * a_bP(p, k))

@table(a_nL(), 3)
def a_lh(l: Nat, k: Nat) -> Real:
    return a_lb(l, k) / 2

@table(a_nC(), a_ne(), a_ne(), 3)
def a_ies(c: Nat, e: Nat, f: Nat, k: Nat) -> Real:
    return 1 / a_es(c, e, f, k)

@table(a_M(), a_M())
def a_bqs(p: Nat, q: Nat) -> Real:
    return sum(a_bq(p, k) + a_bq(q, k) for k in range(3))

@table(a_nC(), a_M(), a_M())
def a_TA0(c: Nat, p: Nat, q: Nat) -> Real:
    return 0 if p < q else a_pre(c, a_bc(p), a_bc(q)) * exp(a_pw(p, q, 0) * a_ies(c, a_bc(p), a_bc(q), 0) + a_pw(p, q, 1) * a_ies(c, a_bc(p), a_bc(q), 1)
        + a_pw(p, q, 2) * a_ies(c, a_bc(p), a_bc(q), 2) - a_bqs(p, q))

def a_TA(c: Nat, p: Nat, q: Nat) -> Real:
    return a_TA0(c, q, p) if p < q else a_TA0(c, p, q)

@table(a_ne(), a_M(), a_nL())
def a_TB(e: Nat, p: Nat, l: Nat) -> Real:
    return exp(sum((a_b2(p, k) + a_lh(l, k)) * a_lb(l, k) / a_es(a_lc(l), a_bc(p), e, k) for k in range(3)) - a_lg(l) / 2)

# The groups.
@table(a_nG(), a_gmax(), a_gmax())
def a_gq(g: Nat, i: Nat, j: Nat) -> Real:
    return fold(i, j) * (a_gc(g, i) * a_gc(g, j))

def a_GA(g: Nat, p: Nat, q: Nat) -> Real:
    return sum(a_gq(g, i, j) * (a_TA(a_lc(a_gl(g, i, j)), p, q) * a_TB(a_bc(q), p, a_gl(g, i, j)) * a_TB(a_bc(p), q, a_gl(g, i, j))) for i in range(a_gn(g)) for j in range(min(i + 1, a_gn(g))))

def a_GB(g: Nat, p: Nat, a: Nat) -> Real:
    return sum(a_gc(g, i) * (a_TA(a_lc(a_gm(g, i)), p, a_fi(g, a)) * a_TB(a_bc(a_fi(g, a)), p, a_gm(g, i)) * a_TB(a_bc(p), a_fi(g, a), a_gm(g, i))) for i in range(a_gn(g))) if a < a_nf(g) else 0

def a_GC(g: Nat, a: Nat, b: Nat) -> Real:
    return (a_TA(a_lc(a_g0(g)), a_fi(g, a), a_fi(g, b)) * a_TB(a_bc(a_fi(g, b)), a_fi(g, a), a_g0(g)) * a_TB(a_bc(a_fi(g, a)), a_fi(g, b), a_g0(g)))

def a_frame(g: Nat) -> Nat:
    @table(a_nf(g), a_nf(g))
    def C(a: Nat, b: Nat) -> Real:
        return a_GC(g, a, b)
    @table(a_nf(g), a_nf(g))
    def XC(i: Nat, a: Nat) -> Real:
        return sum(a_GX(g, i, b) * C(a, b) for b in range(min(i + 1, a_nf(g))))
    @table(a_nf(g), a_nf(g))
    def XX(i: Nat, j: Nat) -> Real:
        return (real(1) if i == j else 0) - (0 if i < j else fold(i, j) * sum(a_GX(g, j, a) * XC(i, a) for a in range(min(j + 1, a_nf(g)))))
    return 1 if all(sum((abs(XX(i, j)) + abs(XX(j, i))) / 2 for j in range(a_nf(g))) <= 2 * XX(i, i) for i in range(a_nf(g))) else 0

assert all(a_frame(g * 7 + h) == 1 for g in range((a_nG() + 6) // 7) for h in range(min(7, a_nG() - g * 7)))

@table(a_nG(), a_M(), a_M())
def a_GD(g: Nat, p: Nat, a: Nat) -> Real:
    return a_GB(g, p, a) - a_go(g) * a_S(p, a_fi(g, a))

@table(a_nG(), a_M(), a_M())
def a_E(g: Nat, p: Nat, i: Nat) -> Real:
    return sum(a_GX(g, i, a) * a_GD(g, p, a) for a in range(min(i + 1, a_nf(g)))) if i < a_nf(g) else 0

@table(a_nG(), a_M(), a_M())
def a_Xs(g: Nat, p: Nat, i: Nat) -> Real:
    return a_go(g) * sum((a_GX(g, i, a) if a <= i else 0) if a_fi(g, a) == p else 0 for a in range(a_nf(g))) if i < a_nf(g) else 0

@table(a_M(), a_M())
def a_LS(p: Nat, i: Nat) -> Real:
    return sum(a_L(i, q) * a_S(p, q) for q in range(min(i + 1, a_M())))

@table(a_M(), a_M())
def a_Lt(p: Nat, i: Nat) -> Real:
    return a_L(i, p) if p <= i else 0

# The windows and sites.
@table(a_nW() + a_nK(), a_rm(), a_M())
def a_Sf(k: Nat, m: Nat, p: Nat) -> Real:
    return sum(a_S(p, q) * a_Yf(k, m, q) for q in range(a_M())) if m < a_r(k) else 0

@table(a_nW() + a_nK(), a_rm(), a_M())
def a_Sc(k: Nat, m: Nat, p: Nat) -> Real:
    return sum(a_S(p, q) * a_Yc(k, m, q) for q in range(a_M())) if m < a_r(k) else 0

@table(a_nW() + a_nK(), a_rm(), a_rm())
def a_Gff(k: Nat, m: Nat, n: Nat) -> Real:
    return sum(a_Yf(k, m, p) * a_Sf(k, n, p) for p in range(a_M()))

@table(a_nW() + a_nK(), a_rm(), a_rm())
def a_Gfc(k: Nat, m: Nat, n: Nat) -> Real:
    return sum(a_Yf(k, m, p) * a_Sc(k, n, p) for p in range(a_M()))

@table(a_nW() + a_nK(), a_rm(), a_rm())
def a_Gcc(k: Nat, m: Nat, n: Nat) -> Real:
    return sum(a_Yc(k, m, p) * a_Sc(k, n, p) for p in range(a_M()))

def a_z(k: Nat) -> Real:
    return -1 / (4 * (1 - sum(a_w(k, m) for m in range(a_r(k)))))

def a_ia(k: Nat) -> Real:
    return 1 / (4 * a_eta(k)) if k < a_nW() else 0

def a_wt(k: Nat) -> Real:
    return a_wo(k) if k < a_nW() else 1

@table(a_M(), a_nW() + a_nK(), a_rm())
def a_Wf(q: Nat, k: Nat, m: Nat) -> Real:
    return a_wt(k) * (a_z(k) * (1 - a_k(k, m)) ** 2 / a_w(k, m) * a_Gcc(k, m, m) * a_Yf(k, m, q)
        + a_z(k) * 2 * (a_k(k, m) ** 2 - 1) / a_w(k, m) * a_Gfc(k, m, m) * a_Yc(k, m, q)
        + sum((a_z(k) * 2 * a_k(k, m) - a_ia(k)) * (a_Gcc(k, m, n) * a_Yf(k, n, q) - a_Gfc(k, n, m) * a_Yc(k, n, q))
            for n in range(a_r(k)))) if m < a_r(k) else 0

@table(a_M(), a_nW() + a_nK(), a_rm())
def a_Wc(q: Nat, k: Nat, m: Nat) -> Real:
    return a_wt(k) * (a_z(k) * (1 + a_k(k, m)) ** 2 / a_w(k, m) * a_Gff(k, m, m) * a_Yc(k, m, q)
        + sum((a_z(k) * 2 * a_k(k, m) + a_ia(k)) * (a_Gfc(k, m, n) * a_Yf(k, n, q) - a_Gff(k, m, n) * a_Yc(k, n, q))
            for n in range(a_r(k)))) if m < a_r(k) else 0

@table(a_M(), a_nW() + a_nK(), a_rm())
def a_Tf(q: Nat, k: Nat, m: Nat) -> Real:
    return a_Yf(k, m, q)

@table(a_M(), a_nW() + a_nK(), a_rm())
def a_Tc(q: Nat, k: Nat, m: Nat) -> Real:
    return a_Yc(k, m, q)

@table(a_nW(), a_ne(), a_M())
def a_WB(k: Nat, e: Nat, p: Nat) -> Real:
    return a_TB(e, p, a_wi(k))

@table(a_nW(), a_rm(), a_M())
def a_Vf(k: Nat, m: Nat, p: Nat) -> Real:
    return sum(a_TA(a_lc(a_wi(k)), p, q) * a_WB(k, a_bc(q), p) * a_WB(k, a_bc(p), q) * a_Yf(k, m, q) for q in range(a_M())) if m < a_r(k) else 0

@table(a_nW(), a_rm(), a_M())
def a_Vc(k: Nat, m: Nat, p: Nat) -> Real:
    return sum(a_TA(a_lc(a_wi(k)), p, q) * a_WB(k, a_bc(q), p) * a_WB(k, a_bc(p), q) * a_Yc(k, m, q) for q in range(a_M())) if m < a_r(k) else 0

@table(a_M(), a_nW(), a_rm())
def a_Uf(p: Nat, k: Nat, m: Nat) -> Real:
    return a_wo(k) * (1 + a_cc(k) / (2 * a_eta(k))) * a_Vf(k, m, p)

@table(a_M(), a_nW(), a_rm())
def a_Uc(p: Nat, k: Nat, m: Nat) -> Real:
    return a_wo(k) * (1 + a_cc(k) / (2 * a_eta(k))) * a_Vc(k, m, p)

def a_Sv(z: Nat, q: Nat) -> Real:
    return (sum(a_O(k, z) * (a_Sc(a_nW() + k, m, z) * a_Tf(q, a_nW() + k, m) - a_Sf(a_nW() + k, m, z) * a_Tc(q, a_nW() + k, m))
        for k in range(a_nK()) for m in range(a_r(a_nW() + k)))
        + (sum(a_wc(a_nW() + k) * a_O(k, z) for k in range(a_nK())) - a_U(z) * a_S(z, z) / 2 if z == q else 0))

# The form, in the coefficients of the projection (C) and the overlaps with the basis (M).
def a_V(p: Nat, q: Nat) -> Real:
    return sum(a_vm(j) * (a_TA(a_lc(j), p, q) * a_TB(a_bc(q), p, j) * a_TB(a_bc(p), q, j)) for j in range(a_nV()))

@table(a_M(), a_M())
def a_CC(p: Nat, q: Nat) -> Real:
    return ((1 / 2 - 136 * reH()) * (a_K(p, q) + 2 * (0 if p < q else fold(p, q) * sum(a_ZS(p, i) * a_ZS(q, i) for i in range(a_nZ()))))
        + (0 if p < q else fold(p, q) * a_V(p, q))
        + sum(1 / a_go(g) * ((0 if p < q else fold(p, q) * sum(a_E(g, p, i) * a_E(g, q, i) for i in range(a_nf(g))))
            - (0 if p < q else fold(p, q) * a_GA(g, p, q))) for g in range(a_nG()))
        + a_th3() * (0 if p < q else fold(p, q) * sum(a_LS(p, i) * a_LS(q, i) for i in range(a_M()))))

@table(a_M(), a_M())
def a_CM(p: Nat, q: Nat) -> Real:
    return -1 / 2 * (sum(2 / a_go(g) * sum(a_E(g, p, i) * a_Xs(g, q, i) for i in range(a_nf(g))) for g in range(a_nG()))
        - 2 * (1 / 2 - 136 * reH()) * sum(a_ZS(p, i) * a_Z(i, q) for i in range(a_nZ()))
        - 2 * a_th3() * sum(a_LS(p, i) * a_Lt(q, i) for i in range(a_M()))
        + sum(a_Uc(p, k, m) * a_Tf(q, k, m) - a_Uf(p, k, m) * a_Tc(q, k, m) for k in range(a_nW()) for m in range(a_r(k))))

@table(a_M(), a_M())
def a_MM(p: Nat, q: Nat) -> Real:
    return (sum(a_Tf(p, k, m) * a_Wf(q, k, m) + a_Tc(p, k, m) * a_Wc(q, k, m) for k in range(a_nW() + a_nK()) for m in range(a_r(k)))
        + (a_Sv(p, q) if p < a_nS() else 0) + sum(a_R(i, p) * a_R(i, q) for i in range(a_nR()))
        + a_th3() * (0 if p < q else fold(p, q) * sum(a_Lt(p, i) * a_Lt(q, i) for i in range(a_M())))
        + sum(1 / a_go(g) * (0 if p < q else fold(p, q) * sum(a_Xs(g, p, i) * a_Xs(g, q, i) for i in range(a_nf(g)))) for g in range(a_nG())))

assert psd(a_M() + a_M(), lambda i, j: (a_CC(i, j) if j < a_M() else a_CM(i, j - a_M())) if i < a_M()
    else (a_CM(j, i - a_M()) if j < a_M() else a_MM(i - a_M(), j - a_M())))

# The basis.
def b_M() -> Nat: ...
def b_ne() -> Nat: ...
def b_ex(e: Nat) -> Real: ...
def b_bc(p: Nat) -> Nat: ...
def b_bP(p: Nat, k: Nat) -> Real: ...
# The Gaussians in the potentials.
def b_nP() -> Nat: ...
def b_nV() -> Nat: ...
def b_pa(c: Nat, k: Nat) -> Real: ...
def b_pc(j: Nat) -> Nat: ...
def b_pat(j: Nat) -> Nat: ...
def b_pof(j: Nat, k: Nat) -> Real: ...
def b_ni(A: Nat, j: Nat) -> Nat: ...
def b_ui(A: Nat, n: Nat) -> Nat: ...
def b_kap(j: Nat) -> Real: ...
def b_eps(j: Nat) -> Real: ...
# Their products and quotients.
def b_nL() -> Nat: ...
def b_nC() -> Nat: ...
def b_lj(l: Nat, i: Nat) -> Nat: ...
def b_lc(l: Nat) -> Nat: ...
def b_cj(c: Nat, i: Nat) -> Nat: ...
# Reference charges for the long range.
def b_lw(t: Nat) -> Real: ...
def b_ln(t: Nat) -> Nat: ...
def b_li(t: Nat, a: Nat) -> Nat: ...
def b_lq(t: Nat, a: Nat) -> Real: ...
# Windows, and then the modes of the sites.
def b_nW() -> Nat: ...
def b_nK() -> Nat: ...
def b_nS() -> Nat: ...
def b_rm() -> Nat: ...
def b_wb(k: Nat) -> Nat: ...
def b_wi(k: Nat) -> Nat: ...
def b_wj(k: Nat) -> Nat: ...
def b_wo(k: Nat) -> Real: ...
def b_wc(k: Nat) -> Real: ...
def b_eta(k: Nat) -> Real: ...
def b_cc(k: Nat) -> Real: ...
def b_r(k: Nat) -> Nat: ...
def b_w(k: Nat, m: Nat) -> Real: ...
def b_k(k: Nat, m: Nat) -> Real: ...
def b_Yf(k: Nat, m: Nat, p: Nat) -> Real: ...
def b_Yc(k: Nat, m: Nat, p: Nat) -> Real: ...
def b_U(z: Nat) -> Real: ...
def b_O(k: Nat, z: Nat) -> Real: ...
# Groups of Gaussians, whose products with the basis are fitted.
def b_nG() -> Nat: ...
def b_gmax() -> Nat: ...
def b_gn(g: Nat) -> Nat: ...
def b_gi(g: Nat, i: Nat) -> Nat: ...
def b_gc(g: Nat, i: Nat) -> Real: ...
def b_gw(g: Nat) -> Nat: ...
def b_go(g: Nat) -> Real: ...
def b_gl(g: Nat, i: Nat, j: Nat) -> Nat: ...
def b_gm(g: Nat, i: Nat) -> Nat: ...
def b_g0(g: Nat) -> Nat: ...
def b_glo(g: Nat) -> Real: ...
def b_gl2(g: Nat) -> Real: ...
def b_nf(g: Nat) -> Nat: ...
def b_fi(g: Nat, a: Nat) -> Nat: ...
def b_GX(g: Nat, i: Nat, a: Nat) -> Real: ...
# The complement.
def b_nJ() -> Nat: ...
def b_ci(j: Nat) -> Nat: ...
def b_cw(j: Nat) -> Real: ...
def b_nZ() -> Nat: ...
def b_Z(i: Nat, p: Nat) -> Real: ...
def b_X(i: Nat, p: Nat) -> Real: ...
def b_L(i: Nat, p: Nat) -> Real: ...
def b_th1() -> Real: ...
def b_th2() -> Real: ...
def b_th3() -> Real: ...
# The filled levels.
def b_mu() -> Real: ...
def b_nR() -> Nat: ...
def b_R(i: Nat, p: Nat) -> Real: ...
# The trees of grids.
def b_nB() -> Nat: ...
def b_tl(b: Nat) -> Nat: ...
def b_tx(b: Nat) -> Nat: ...
def b_tq(b: Nat) -> Nat: ...
def b_lo(b: Nat, k: Nat) -> Real: ...
def b_hi(b: Nat, k: Nat) -> Real: ...
def b_tn(b: Nat, k: Nat) -> Nat: ...
def b_tL(b: Nat) -> Nat: ...
def b_to(b: Nat) -> Nat: ...
def b_ti(l: Nat) -> Nat: ...

assert all(0 < b_ex(b_bc(p)) for p in range(b_M()))

@table(b_nP(), 3)
def b_al(j: Nat, k: Nat) -> Real:
    return b_pa(b_pc(j), k)

@table(b_nP(), 3)
def b_ce(j: Nat, k: Nat) -> Real:
    return nX(b_pat(j), k) + b_pof(j, k)

assert all(0 <= b_al(j, k) for j in range(b_nP()) for k in range(3))
assert 0 < b_nP() and all(b_al(0, k) == 0 for k in range(3))
assert all(b_ni(A, j) < b_nP() and b_pat(b_ni(A, j)) == A and all(b_al(b_ni(A, j), k) == rb(j) and b_pof(b_ni(A, j), k) == 0
    for k in range(3)) for A in range(12) for j in range(rN()))
assert all(b_ui(A, n) < b_nP() and b_pat(b_ui(A, n)) == uat(A) and all(b_al(b_ui(A, n), k) == pick(k, ua(uty(A), n), ua(uty(A), n), ub(uty(A), n))
    and b_pof(b_ui(A, n), k) == pick(k, 0, 0, uz(uty(A), n)) for k in range(3)) for A in range(6) for n in range(un(uty(A))))
assert all(0 <= b_lw(t) and all(b_li(t, a) < b_nP() and all(b_al(b_li(t, a), k) == rtau(t) for k in range(3))
    for a in range(b_ln(t))) for t in range(rT()))
assert all(b_wi(k) < b_nP() and b_wj(k) < b_nP() and b_wb(k) < rT() and 0 <= b_wo(k) and 0 < b_eta(k) and b_wi(k) < b_nV()
    and b_pat(b_wj(k)) == b_pat(b_wi(k)) and all(b_al(b_wi(k), d) == 2 * rtau(b_wb(k)) and b_al(b_wj(k), d) == 4 * rtau(b_wb(k))
    and b_pof(b_wj(k), d) == b_pof(b_wi(k), d) for d in range(3)) for k in range(b_nW()))
assert all(all(0 < b_w(k, m) for m in range(b_r(k))) and sum(b_w(k, m) for m in range(b_r(k))) < 1 for k in range(b_nW() + b_nK()))
assert all(b_ci(j) < b_nP() and 0 < b_cw(j) and 0 < b_al(b_ci(j), 0) and all(b_al(b_ci(j), k) == b_al(b_ci(j), 0) for k in range(3))
    for j in range(b_nJ()))
assert all(0 <= b_kap(j) and 0 < b_eps(j) for j in range(b_nP()))

def b_bd(p: Nat, q: Nat) -> Real:
    return sum((b_bP(p, k) - b_bP(q, k)) ** 2 for k in range(3))

def b_sg(a: Real, b: Real, d: Real) -> Real:
    return sum(rq(l) * exp(-(a * b / (a + b)) * d) ** 2 * (sqrt(pi / (a + b + -rbe(l))) ** 3
        * sqrt(pi / (a + b + (a + b) * -rbe(l) / (a + b + -rbe(l)))) ** 3) for l in range(rQ() + 1))

assert (b_nS() <= b_M() and all(max(rbe(l), 0) < b_ex(b_bc(z)) for z in range(b_nS()) for l in range(rQ() + 1))
    and all(0 <= b_U(z) for z in range(b_nS()))
    and psd(b_nS(), lambda z, y: (b_U(z) if z == y else 0) - b_U(z) * b_sg(b_ex(b_bc(z)), b_ex(b_bc(y)), b_bd(z, y)) * b_U(y))
    and psd(b_nS(), lambda z, y: (b_U(z) if z == y else 0) - sum(b_O(k, z) * b_O(k, y) for k in range(b_nK()))))

# The coefficients of the potential, of its unfitted part, and of the potential in the matrix.
@table(b_nP())
def b_vv(j: Nat) -> Real:
    return (sum(sum(uc(1, uty(A), n) if b_ui(A, n) == j else 0 for n in range(un(uty(A)))) for A in range(6))
        - sum(nZ(A) * sum(rnu(n) if b_ni(A, n) == j else 0 for n in range(rN())) for A in range(12))
        + sum(b_lw(t) * (sum(b_lq(t, a) if b_li(t, a) == j else 0 for a in range(b_ln(t))) - (1 / 2 if 0 == j else 0)) for t in range(rT()))
        + sum(b_wo(k) * b_wc(k) if b_wi(k) == j else 0 for k in range(b_nW()))
        - sum(b_wo(k) / 2 if b_wj(k) == j else 0 for k in range(b_nW())) - (b_mu() if 0 == j else 0))

@table(b_nP())
def b_dv(j: Nat) -> Real:
    return (b_vv(j) - sum(sum(b_gc(g, i) if b_gi(g, i) == j else 0 for i in range(b_gn(g))) for g in range(b_nG()))
        + sum(b_wo(k) * b_cc(k) / 2 if b_wj(k) == j else 0 for k in range(b_nW())))

@table(b_nP())
def b_vm(j: Nat) -> Real:
    return b_vv(j) - b_kap(j) * b_eps(j) - sum(b_wo(k) * (b_cc(k) ** 2 / (4 * b_eta(k))) if b_wj(k) == j else 0 for k in range(b_nW()))

# The sums of Gaussians that must be nonnegative.
@table(rT() + 4, b_nP())
def b_cf(q: Nat, j: Nat) -> Real:
    return (b_kap(j) - b_dv(j) if q == 0 else b_kap(j) + b_dv(j) if q == 1 else
        sum(b_cw(i) if b_ci(i) == j else 0 for i in range(b_nJ())) + b_vv(j) - b_kap(j) / b_eps(j)
            - sum(b_go(g) if b_gw(g) == j else 0 for g in range(b_nG()))
            - sum(b_wo(k) * b_eta(k) if b_wj(k) == j else 0 for k in range(b_nW())) if q == 2 else
        (b_th1() if 0 == j else 0) - sum(b_cw(i) / (2 * b_al(b_ci(i), 0)) if b_ci(i) == j else 0 for i in range(b_nJ())) if q == 3 else
        (rom(q - 4) - b_lw(q - 4) if 0 == j else 0) - sum((b_wo(k) if b_wb(k) == q - 4 else 0) if b_wj(k) == j else 0 for k in range(b_nW())))

@table(rT() + 4)
def b_tail(q: Nat) -> Real:
    return sum(abs(b_cf(q, j)) * sum(exp(-(b_al(j, k) * max(0, 65536 - abs(b_ce(j, k))) ** 2)) if 0 < b_al(j, k) else 0
        for k in range(3)) for j in range(b_nP()))

def b_low(b: Nat, j: Nat) -> Real:
    return (-0.00000000000001 if abs(b_cf(b_tq(b), j)) < 0.00000000000001 else
        b_cf(b_tq(b), j) * exp(-sum(b_al(j, k) * max(0, max(b_lo(b, k) - b_ce(j, k), b_ce(j, k) - b_hi(b, k))) ** 2 for k in range(3)))
        if b_cf(b_tq(b), j) < 0 else
        b_cf(b_tq(b), j) * exp(-sum(b_al(j, k) * max(b_hi(b, k) - b_ce(j, k), b_ce(j, k) - b_lo(b, k)) ** 2 for k in range(3))))

def b_grid(b: Nat, j: Nat, k: Nat, i: Nat) -> Real:
    h = (b_hi(b, k) - b_lo(b, k)) / b_tn(b, k)
    return nnode(b_cf(b_tq(b), j), b_al(j, k), b_ce(j, k), b_lo(b, k) + i * h, h)

def b_blk(b: Nat) -> Nat:
    base = b_tail(b_tq(b)) - sum(b_low(b, j) for j in range(b_nP())) + sum(b_low(b, b_ti(b_to(b) + l)) for l in range(b_tL(b)))
    @table(b_tn(b, 0) + 1, b_tL(b))
    def gx(i: Nat, l: Nat) -> Real:
        return b_cf(b_tq(b), b_ti(b_to(b) + l)) * b_grid(b, b_ti(b_to(b) + l), 0, i)
    @table(b_tn(b, 1) + 1, b_tL(b))
    def gy(i: Nat, l: Nat) -> Real:
        return b_grid(b, b_ti(b_to(b) + l), 1, i)
    @table(b_tn(b, 2) + 1, b_tL(b))
    def gz(i: Nat, l: Nat) -> Real:
        return b_grid(b, b_ti(b_to(b) + l), 2, i)
    def row(i: Nat, j: Nat) -> Nat:
        @table(b_tL(b))
        def gxy(l: Nat) -> Real:
            return gx(i, l) * gy(j, l)
        return 1 if all(base <= sum(gxy(l) * gz(k, l) for l in range(b_tL(b))) for k in range(b_tn(b, 2) + 1)) else 0
    return 1 if all(row(i, j) == 1 for i in range(b_tn(b, 0) + 1) for j in range(b_tn(b, 1) + 1)) else 0

assert (all(q < b_nB() and b_tq(q) == q and all(b_lo(q, k) <= -65536 and 65536 <= b_hi(q, k) for k in range(3)) for q in range(rT() + 4))
    and all(b_tl(b) == 0 or b < b_tl(b) and b_tl(b) + 1 < b_nB() and b_tq(b_tl(b)) == b_tq(b) and b_tq(b_tl(b) + 1) == b_tq(b)
        and all(b_lo(b_tl(b), k) <= b_lo(b, k) and b_hi(b, k) <= b_hi(b_tl(b) + 1, k) and (k == b_tx(b) and b_lo(b_tl(b) + 1, k) <= b_hi(b_tl(b), k)
            or b_hi(b, k) <= b_hi(b_tl(b), k) and b_lo(b_tl(b) + 1, k) <= b_lo(b, k)) for k in range(3)) for b in range(b_nB()))
    and all(b_tl(b) != 0 or all(0 < b_tn(b, k) and b_lo(b, k) < b_hi(b, k) for k in range(3))
        and all(b_ti(b_to(b) + l) < b_nP() for l in range(b_tL(b)))
        and all(b_ti(b_to(b) + l) < b_ti(b_to(b) + (l + 1)) for l in range(b_tL(b) - 1)) and b_blk(b) == 1 for b in range(b_nB())))

# Integrals of a product of Gaussians between two functions of the basis, as three factors.
@table(b_nC(), 3)
def b_la(c: Nat, k: Nat) -> Real:
    return b_pa(b_cj(c, 0), k) + b_pa(b_cj(c, 1), k) - b_pa(b_cj(c, 2), k)

@table(b_nL(), 3)
def b_lb(l: Nat, k: Nat) -> Real:
    return b_al(b_lj(l, 0), k) * b_ce(b_lj(l, 0), k) + b_al(b_lj(l, 1), k) * b_ce(b_lj(l, 1), k) - b_al(b_lj(l, 2), k) * b_ce(b_lj(l, 2), k)

@table(b_nL())
def b_lg(l: Nat) -> Real:
    return sum(b_al(b_lj(l, 0), k) * b_ce(b_lj(l, 0), k) ** 2 + b_al(b_lj(l, 1), k) * b_ce(b_lj(l, 1), k) ** 2
        - b_al(b_lj(l, 2), k) * b_ce(b_lj(l, 2), k) ** 2 for k in range(3))

def b_job(l: Nat, i: Nat, j: Nat, k: Nat, least: Real) -> Nat:
    return 1 if (b_lj(l, 0) == i and b_lj(l, 1) == j and b_lj(l, 2) == k and b_cj(b_lc(l), 0) == b_pc(i) and b_cj(b_lc(l), 1) == b_pc(j)
        and b_cj(b_lc(l), 2) == b_pc(k) and all(least <= b_la(b_lc(l), d) for d in range(3))) else 0

assert b_nV() <= b_nP() and all(b_job(j, j, 0, 0, 0) == 1 for j in range(b_nV())) and all(j < b_nV() or b_vm(j) == 0 for j in range(b_nP()))
assert all(b_gw(g) < b_nP() and 0 < b_go(g) and b_job(b_g0(g), 0, 0, b_gw(g), b_glo(g)) == 1
    and all(b_fi(g, a) < b_M() and 0 < 2 * b_ex(b_bc(b_fi(g, a))) + b_glo(g) for a in range(b_nf(g)))
    and all(b_gi(g, i) < b_nP() and b_job(b_gm(g, i), b_gi(g, i), 0, b_gw(g), b_gl2(g)) == 1
        and all(b_job(b_gl(g, i, j), b_gi(g, i), b_gi(g, j), b_gw(g), b_gl2(g)) == 1 for j in range(i + 1)) for i in range(b_gn(g)))
    and all(0 < 2 * b_ex(b_bc(p)) + b_gl2(g) for p in range(b_M())) for g in range(b_nG()))

@table(b_M(), b_M())
def b_S(p: Nat, q: Nat) -> Real:
    return novl(b_ex(b_bc(p)), b_ex(b_bc(q)), b_bd(p, q))

assert 0 < b_th2() and 0 <= b_th3() and b_th1() + b_th2() + b_th3() <= 1 / 2 - 136 * reH()
assert Eup() <= show(sum(nZ(a) * nZ(b) / sqrt(sum((nX(a, k) - nX(b, k)) ** 2 for k in range(3))) for a in range(12) for b in range(a))
    + 34 * b_mu() - 1156 * rc1() - 561 * rc2()
    - sum(b_lw(t) * (sum(b_lq(t, a) * exp(-rtau(t) * sum((b_ce(b_li(t, a), k) - b_ce(b_li(t, b), k)) ** 2 for k in range(3))) * b_lq(t, b)
        for a in range(b_ln(t)) for b in range(b_ln(t))) / 2) for t in range(rT()))
    - sum(b_wo(k) * (b_wc(k) ** 2 / 2) for k in range(b_nW()))
    - (sum(b_wc(b_nW() + k) ** 2 / 2 for k in range(b_nK()))
        + sum(0 + 2 * sum(b_R(i, p) * sum(b_S(p, q) * b_R(i, q) for q in range(b_M())) for p in range(b_M())) for i in range(b_nR()))))

@table(b_M(), b_M())
def b_K(p: Nat, q: Nat) -> Real:
    m = b_ex(b_bc(p)) * b_ex(b_bc(q)) / (b_ex(b_bc(p)) + b_ex(b_bc(q)))
    return 2 * m * (3 - 2 * m * b_bd(p, q)) * b_S(p, q)

@table(b_M(), b_nZ())
def b_ZS(p: Nat, i: Nat) -> Real:
    return sum(b_S(p, q) * b_Z(i, q) for q in range(b_M()))

@table(b_M(), b_M())
def b_Ga(j: Nat, k: Nat) -> Real:
    return nrep(b_ex(b_bc(j)), b_ex(b_bc(k)), b_bd(j, k))

@table(b_M(), b_nZ())
def b_GZ(j: Nat, i: Nat) -> Real:
    return sum(b_Z(i, q) * b_Ga(j, q) for q in range(b_M()))

@table(b_nZ(), b_nZ())
def b_ZZ(i: Nat, k: Nat) -> Real:
    return sum(b_Z(i, j) * b_GZ(j, k) for j in range(b_M()))

@table(b_M(), b_nZ())
def b_ZY(q: Nat, i: Nat) -> Real:
    return b_ZS(q, i) + b_ZS(q, i) + sum(b_ZS(q, k) * b_ZZ(i, k) for k in range(b_nZ()))

@table(b_M(), b_M())
def b_KA(p: Nat, q: Nat) -> Real:
    return b_K(p, q) + sum(b_ZS(p, i) * b_ZY(q, i) for i in range(b_nZ()))

@table(b_M(), b_M())
def b_OB(j: Nat, p: Nat) -> Real:
    return b_S(j, p) + sum(b_ZS(p, i) * b_GZ(j, i) for i in range(b_nZ()))

@table(b_M(), b_M())
def b_XK(i: Nat, p: Nat) -> Real:
    return sum(b_X(i, q) * b_KA(p, q) for q in range(min(i + 1, b_M())))

assert psd(b_M(), lambda i, j: (real(1) if i == j else 0) - (0 if i < j else fold(i, j) * sum(b_X(j, p) * b_XK(i, p) for p in range(min(j + 1, b_M())))))

@table(b_M(), b_M())
def b_XS(j: Nat, i: Nat) -> Real:
    return sum(b_X(i, p) * b_OB(j, p) for p in range(min(i + 1, b_M())))

@table(b_M(), b_M())
def b_Gp(j: Nat, k: Nat) -> Real:
    return b_Ga(j, k) - sum(b_XS(j, i) * b_XS(k, i) for i in range(b_M()))

@table(b_M(), b_M())
def b_LG(i: Nat, p: Nat) -> Real:
    return sum(b_L(i, q) * b_Gp(p, q) for q in range(min(i + 1, b_M())))

assert psd(b_M(), lambda i, j: (real(1) if i == j else 0) - (0 if i < j else fold(i, j) * sum(b_L(j, p) * b_LG(i, p) for p in range(min(j + 1, b_M())))))

def b_Jd(j: Nat, p: Nat) -> Real:
    return sum((b_ce(b_ci(j), k) - b_bP(p, k)) ** 2 for k in range(3))

@table(b_nJ(), b_M())
def b_JG(j: Nat, p: Nat) -> Real:
    return nrep(b_al(b_ci(j), 0), b_ex(b_bc(p)), b_Jd(j, p))

@table(b_nJ(), b_nZ())
def b_JZ(j: Nat, i: Nat) -> Real:
    return sum(b_Z(i, q) * b_JG(j, q) for q in range(b_M()))

@table(b_nJ(), b_M())
def b_JO(j: Nat, p: Nat) -> Real:
    return novl(b_al(b_ci(j), 0), b_ex(b_bc(p)), b_Jd(j, p)) + sum(b_ZS(p, i) * b_JZ(j, i) for i in range(b_nZ()))

@table(b_nJ(), b_M())
def b_JX(j: Nat, i: Nat) -> Real:
    return sum(b_X(i, p) * b_JO(j, p) for p in range(min(i + 1, b_M())))

# Their Gram matrix is much faster in whole numbers.
@table(b_nJ())
def b_Js(j: Nat) -> Real:
    return sqrt(sum(b_JX(j, i) ** 2 for i in range(b_M()))) / 33000000

@table(b_nJ(), b_M())
def b_JN(j: Nat, i: Nat) -> Nat:
    return nround(b_JX(j, i) / b_Js(j) + 33554432.5, 0, 26)

@table(b_nJ())
def b_Jo(j: Nat) -> Real:
    return 33554432 * sum(real(b_JN(j, i)) - 16777216 for i in range(b_M()))

@table(b_nJ())
def b_Je(j: Nat) -> Real:
    return real(1000000) * b_nJ() * sum((b_JX(j, i) - b_Js(j) * (real(b_JN(j, i)) - 33554432)) ** 2 for i in range(b_M()))

def b_JJ(j: Nat, l: Nat) -> Real:
    return 0.999999 * b_Js(j) * b_Js(l) * (real(sum(b_JN(j, i) * b_JN(l, i) for i in range(b_M()))) - b_Jo(j) - b_Jo(l))

assert psd(b_nJ(), lambda j, l: (b_th2() / (b_cw(j) * sqrt(b_al(b_ci(j), 0) / pi) ** 3) - b_Je(j) if j == l else 0) - (0 if j < l else fold(j, l) * (
    nrep(b_al(b_ci(j), 0), b_al(b_ci(l), 0), sum((b_ce(b_ci(j), k) - b_ce(b_ci(l), k)) ** 2 for k in range(3))) - b_JJ(j, l))))

@table(b_nC(), b_ne(), b_ne(), 3)
def b_es(c: Nat, e: Nat, f: Nat, k: Nat) -> Real:
    return b_ex(e) + b_ex(f) + b_la(c, k)

@table(b_nC(), b_ne(), b_ne())
def b_pre(c: Nat, e: Nat, f: Nat) -> Real:
    return sqrt(prod(pi / b_es(c, e, f, k) for k in range(3)))

@table(b_M(), b_M(), 3)
def b_pw(p: Nat, q: Nat, k: Nat) -> Real:
    return (b_ex(b_bc(p)) * b_bP(p, k) + b_ex(b_bc(q)) * b_bP(q, k)) ** 2

@table(b_M(), 3)
def b_bq(p: Nat, k: Nat) -> Real:
    return b_ex(b_bc(p)) * b_bP(p, k) ** 2

@table(b_M(), 3)
def b_b2(p: Nat, k: Nat) -> Real:
    return 2 * (b_ex(b_bc(p)) * b_bP(p, k))

@table(b_nL(), 3)
def b_lh(l: Nat, k: Nat) -> Real:
    return b_lb(l, k) / 2

@table(b_nC(), b_ne(), b_ne(), 3)
def b_ies(c: Nat, e: Nat, f: Nat, k: Nat) -> Real:
    return 1 / b_es(c, e, f, k)

@table(b_M(), b_M())
def b_bqs(p: Nat, q: Nat) -> Real:
    return sum(b_bq(p, k) + b_bq(q, k) for k in range(3))

@table(b_nC(), b_M(), b_M())
def b_TA0(c: Nat, p: Nat, q: Nat) -> Real:
    return 0 if p < q else b_pre(c, b_bc(p), b_bc(q)) * exp(b_pw(p, q, 0) * b_ies(c, b_bc(p), b_bc(q), 0) + b_pw(p, q, 1) * b_ies(c, b_bc(p), b_bc(q), 1)
        + b_pw(p, q, 2) * b_ies(c, b_bc(p), b_bc(q), 2) - b_bqs(p, q))

def b_TA(c: Nat, p: Nat, q: Nat) -> Real:
    return b_TA0(c, q, p) if p < q else b_TA0(c, p, q)

@table(b_ne(), b_M(), b_nL())
def b_TB(e: Nat, p: Nat, l: Nat) -> Real:
    return exp(sum((b_b2(p, k) + b_lh(l, k)) * b_lb(l, k) / b_es(b_lc(l), b_bc(p), e, k) for k in range(3)) - b_lg(l) / 2)

# The groups.
@table(b_nG(), b_gmax(), b_gmax())
def b_gq(g: Nat, i: Nat, j: Nat) -> Real:
    return fold(i, j) * (b_gc(g, i) * b_gc(g, j))

def b_GA(g: Nat, p: Nat, q: Nat) -> Real:
    return sum(b_gq(g, i, j) * (b_TA(b_lc(b_gl(g, i, j)), p, q) * b_TB(b_bc(q), p, b_gl(g, i, j)) * b_TB(b_bc(p), q, b_gl(g, i, j))) for i in range(b_gn(g)) for j in range(min(i + 1, b_gn(g))))

def b_GB(g: Nat, p: Nat, a: Nat) -> Real:
    return sum(b_gc(g, i) * (b_TA(b_lc(b_gm(g, i)), p, b_fi(g, a)) * b_TB(b_bc(b_fi(g, a)), p, b_gm(g, i)) * b_TB(b_bc(p), b_fi(g, a), b_gm(g, i))) for i in range(b_gn(g))) if a < b_nf(g) else 0

def b_GC(g: Nat, a: Nat, b: Nat) -> Real:
    return (b_TA(b_lc(b_g0(g)), b_fi(g, a), b_fi(g, b)) * b_TB(b_bc(b_fi(g, b)), b_fi(g, a), b_g0(g)) * b_TB(b_bc(b_fi(g, a)), b_fi(g, b), b_g0(g)))

def b_frame(g: Nat) -> Nat:
    @table(b_nf(g), b_nf(g))
    def C(a: Nat, b: Nat) -> Real:
        return b_GC(g, a, b)
    @table(b_nf(g), b_nf(g))
    def XC(i: Nat, a: Nat) -> Real:
        return sum(b_GX(g, i, b) * C(a, b) for b in range(min(i + 1, b_nf(g))))
    @table(b_nf(g), b_nf(g))
    def XX(i: Nat, j: Nat) -> Real:
        return (real(1) if i == j else 0) - (0 if i < j else fold(i, j) * sum(b_GX(g, j, a) * XC(i, a) for a in range(min(j + 1, b_nf(g)))))
    return 1 if all(sum((abs(XX(i, j)) + abs(XX(j, i))) / 2 for j in range(b_nf(g))) <= 2 * XX(i, i) for i in range(b_nf(g))) else 0

assert all(b_frame(g * 7 + h) == 1 for g in range((b_nG() + 6) // 7) for h in range(min(7, b_nG() - g * 7)))

@table(b_nG(), b_M(), b_M())
def b_GD(g: Nat, p: Nat, a: Nat) -> Real:
    return b_GB(g, p, a) - b_go(g) * b_S(p, b_fi(g, a))

@table(b_nG(), b_M(), b_M())
def b_E(g: Nat, p: Nat, i: Nat) -> Real:
    return sum(b_GX(g, i, a) * b_GD(g, p, a) for a in range(min(i + 1, b_nf(g)))) if i < b_nf(g) else 0

@table(b_nG(), b_M(), b_M())
def b_Xs(g: Nat, p: Nat, i: Nat) -> Real:
    return b_go(g) * sum((b_GX(g, i, a) if a <= i else 0) if b_fi(g, a) == p else 0 for a in range(b_nf(g))) if i < b_nf(g) else 0

@table(b_M(), b_M())
def b_LS(p: Nat, i: Nat) -> Real:
    return sum(b_L(i, q) * b_S(p, q) for q in range(min(i + 1, b_M())))

@table(b_M(), b_M())
def b_Lt(p: Nat, i: Nat) -> Real:
    return b_L(i, p) if p <= i else 0

# The windows and sites.
@table(b_nW() + b_nK(), b_rm(), b_M())
def b_Sf(k: Nat, m: Nat, p: Nat) -> Real:
    return sum(b_S(p, q) * b_Yf(k, m, q) for q in range(b_M())) if m < b_r(k) else 0

@table(b_nW() + b_nK(), b_rm(), b_M())
def b_Sc(k: Nat, m: Nat, p: Nat) -> Real:
    return sum(b_S(p, q) * b_Yc(k, m, q) for q in range(b_M())) if m < b_r(k) else 0

@table(b_nW() + b_nK(), b_rm(), b_rm())
def b_Gff(k: Nat, m: Nat, n: Nat) -> Real:
    return sum(b_Yf(k, m, p) * b_Sf(k, n, p) for p in range(b_M()))

@table(b_nW() + b_nK(), b_rm(), b_rm())
def b_Gfc(k: Nat, m: Nat, n: Nat) -> Real:
    return sum(b_Yf(k, m, p) * b_Sc(k, n, p) for p in range(b_M()))

@table(b_nW() + b_nK(), b_rm(), b_rm())
def b_Gcc(k: Nat, m: Nat, n: Nat) -> Real:
    return sum(b_Yc(k, m, p) * b_Sc(k, n, p) for p in range(b_M()))

def b_z(k: Nat) -> Real:
    return -1 / (4 * (1 - sum(b_w(k, m) for m in range(b_r(k)))))

def b_ia(k: Nat) -> Real:
    return 1 / (4 * b_eta(k)) if k < b_nW() else 0

def b_wt(k: Nat) -> Real:
    return b_wo(k) if k < b_nW() else 1

@table(b_M(), b_nW() + b_nK(), b_rm())
def b_Wf(q: Nat, k: Nat, m: Nat) -> Real:
    return b_wt(k) * (b_z(k) * (1 - b_k(k, m)) ** 2 / b_w(k, m) * b_Gcc(k, m, m) * b_Yf(k, m, q)
        + b_z(k) * 2 * (b_k(k, m) ** 2 - 1) / b_w(k, m) * b_Gfc(k, m, m) * b_Yc(k, m, q)
        + sum((b_z(k) * 2 * b_k(k, m) - b_ia(k)) * (b_Gcc(k, m, n) * b_Yf(k, n, q) - b_Gfc(k, n, m) * b_Yc(k, n, q))
            for n in range(b_r(k)))) if m < b_r(k) else 0

@table(b_M(), b_nW() + b_nK(), b_rm())
def b_Wc(q: Nat, k: Nat, m: Nat) -> Real:
    return b_wt(k) * (b_z(k) * (1 + b_k(k, m)) ** 2 / b_w(k, m) * b_Gff(k, m, m) * b_Yc(k, m, q)
        + sum((b_z(k) * 2 * b_k(k, m) + b_ia(k)) * (b_Gfc(k, m, n) * b_Yf(k, n, q) - b_Gff(k, m, n) * b_Yc(k, n, q))
            for n in range(b_r(k)))) if m < b_r(k) else 0

@table(b_M(), b_nW() + b_nK(), b_rm())
def b_Tf(q: Nat, k: Nat, m: Nat) -> Real:
    return b_Yf(k, m, q)

@table(b_M(), b_nW() + b_nK(), b_rm())
def b_Tc(q: Nat, k: Nat, m: Nat) -> Real:
    return b_Yc(k, m, q)

@table(b_nW(), b_ne(), b_M())
def b_WB(k: Nat, e: Nat, p: Nat) -> Real:
    return b_TB(e, p, b_wi(k))

@table(b_nW(), b_rm(), b_M())
def b_Vf(k: Nat, m: Nat, p: Nat) -> Real:
    return sum(b_TA(b_lc(b_wi(k)), p, q) * b_WB(k, b_bc(q), p) * b_WB(k, b_bc(p), q) * b_Yf(k, m, q) for q in range(b_M())) if m < b_r(k) else 0

@table(b_nW(), b_rm(), b_M())
def b_Vc(k: Nat, m: Nat, p: Nat) -> Real:
    return sum(b_TA(b_lc(b_wi(k)), p, q) * b_WB(k, b_bc(q), p) * b_WB(k, b_bc(p), q) * b_Yc(k, m, q) for q in range(b_M())) if m < b_r(k) else 0

@table(b_M(), b_nW(), b_rm())
def b_Uf(p: Nat, k: Nat, m: Nat) -> Real:
    return b_wo(k) * (1 + b_cc(k) / (2 * b_eta(k))) * b_Vf(k, m, p)

@table(b_M(), b_nW(), b_rm())
def b_Uc(p: Nat, k: Nat, m: Nat) -> Real:
    return b_wo(k) * (1 + b_cc(k) / (2 * b_eta(k))) * b_Vc(k, m, p)

def b_Sv(z: Nat, q: Nat) -> Real:
    return (sum(b_O(k, z) * (b_Sc(b_nW() + k, m, z) * b_Tf(q, b_nW() + k, m) - b_Sf(b_nW() + k, m, z) * b_Tc(q, b_nW() + k, m))
        for k in range(b_nK()) for m in range(b_r(b_nW() + k)))
        + (sum(b_wc(b_nW() + k) * b_O(k, z) for k in range(b_nK())) - b_U(z) * b_S(z, z) / 2 if z == q else 0))

# The form, in the coefficients of the projection (C) and the overlaps with the basis (M).
def b_V(p: Nat, q: Nat) -> Real:
    return sum(b_vm(j) * (b_TA(b_lc(j), p, q) * b_TB(b_bc(q), p, j) * b_TB(b_bc(p), q, j)) for j in range(b_nV()))

@table(b_M(), b_M())
def b_CC(p: Nat, q: Nat) -> Real:
    return ((1 / 2 - 136 * reH()) * (b_K(p, q) + 2 * (0 if p < q else fold(p, q) * sum(b_ZS(p, i) * b_ZS(q, i) for i in range(b_nZ()))))
        + (0 if p < q else fold(p, q) * b_V(p, q))
        + sum(1 / b_go(g) * ((0 if p < q else fold(p, q) * sum(b_E(g, p, i) * b_E(g, q, i) for i in range(b_nf(g))))
            - (0 if p < q else fold(p, q) * b_GA(g, p, q))) for g in range(b_nG()))
        + b_th3() * (0 if p < q else fold(p, q) * sum(b_LS(p, i) * b_LS(q, i) for i in range(b_M()))))

@table(b_M(), b_M())
def b_CM(p: Nat, q: Nat) -> Real:
    return -1 / 2 * (sum(2 / b_go(g) * sum(b_E(g, p, i) * b_Xs(g, q, i) for i in range(b_nf(g))) for g in range(b_nG()))
        - 2 * (1 / 2 - 136 * reH()) * sum(b_ZS(p, i) * b_Z(i, q) for i in range(b_nZ()))
        - 2 * b_th3() * sum(b_LS(p, i) * b_Lt(q, i) for i in range(b_M()))
        + sum(b_Uc(p, k, m) * b_Tf(q, k, m) - b_Uf(p, k, m) * b_Tc(q, k, m) for k in range(b_nW()) for m in range(b_r(k))))

@table(b_M(), b_M())
def b_MM(p: Nat, q: Nat) -> Real:
    return (sum(b_Tf(p, k, m) * b_Wf(q, k, m) + b_Tc(p, k, m) * b_Wc(q, k, m) for k in range(b_nW() + b_nK()) for m in range(b_r(k)))
        + (b_Sv(p, q) if p < b_nS() else 0) + sum(b_R(i, p) * b_R(i, q) for i in range(b_nR()))
        + b_th3() * (0 if p < q else fold(p, q) * sum(b_Lt(p, i) * b_Lt(q, i) for i in range(b_M())))
        + sum(1 / b_go(g) * (0 if p < q else fold(p, q) * sum(b_Xs(g, p, i) * b_Xs(g, q, i) for i in range(b_nf(g)))) for g in range(b_nG())))

assert psd(b_M() + b_M(), lambda i, j: (b_CC(i, j) if j < b_M() else b_CM(i, j - b_M())) if i < b_M()
    else (b_CM(j, i - b_M()) if j < b_M() else b_MM(i - b_M(), j - b_M())))

assert iJ() == 2 and oO() / 4 + 0.11 ** 2 / (4 * oO()) - 0.11 / 2 + 0.024 ** 2 / (4 * oO()) * oC() < 0.028581097
```

## Proof

Comments that start with `-->` or `/->` are Lean's own output: what is new in the first goal and its hypotheses before the next tactic, apart from very long entries. In them, … is a subterm that hasn't changed since that goal or hypothesis was last shown.

```lean
-- Left out here: 1305 repetitive declarations (Config, unit, unitOf, …, LE1).
section
noncomputable section
namespace QM
open Finset Fock
variable {N up : ℕ} {ψ : Config N → ℝ} {f g f' g' v : Space → ℝ} {q r : (Space → ℝ) → ℝ} {Q R : ℝ}

theorem LE1.mono (h : LE1 ψ q Q) (e : Q ≤ R) : LE1 ψ q R := h.imp fun _ h => ⟨h.1, h.2.trans e⟩

theorem LE1.cg (h : LE1 ψ q Q) (e : ∀ u, q u = r u) : LE1 ψ r Q := funext e ▸ h

theorem LE1.add (h : LE1 ψ q Q) (k : LE1 ψ r R) : LE1 ψ (fun u => q u + r u) (Q + R) := by
  obtain ⟨F, a, b⟩ := h
  --> F : Fin N → ℝ;  a : ∀ (i : Fin N), (Slice.one i).Lifts ψ q (F i);  b : ∑ i, F i ≤ Q
  obtain ⟨G, c, d⟩ := k
  --> G : Fin N → ℝ;  c : ∀ (i : Fin N), (Slice.one i).Lifts ψ r (G i);  d : ∑ i, G i ≤ R
  exact ⟨_, fun i => (a i).add (c i), by rw [sum_add_distrib]; /-> ⊢ ∑ x, F x + ∑ x, G x ≤ Q + R -/ linarith⟩

theorem LE1.mul (h : LE1 ψ q Q) {c : ℝ} (hc : 0 ≤ c) : LE1 ψ (fun u => c * q u) (c * Q) := by
  obtain ⟨F, a, b⟩ := h
  --> F : Fin N → ℝ;  a : ∀ (i : Fin N), (Slice.one i).Lifts ψ q (F i);  b : ∑ i, F i ≤ Q
  exact ⟨_, fun i => (a i).const_mul c, by rw [← mul_sum]; /-> ⊢ c * ∑ i, F i ≤ c * Q -/ gcongr⟩

theorem LE1.sum {q : ℕ → (Space → ℝ) → ℝ} {Q : ℕ → ℝ} (n : ℕ) (h : ∀ a < n, LE1 ψ (q a) (Q a)) :
    LE1 ψ (fun u => ∑ a ∈ range n, q a u) (∑ a ∈ range n, Q a) := by
  induction n with
  --> h : ∀ a < 0, LE1 ψ (q a) (Q a)  ⊢ LE1 ψ (fun u => ∑ a ∈ range 0, q a u) (∑ a ∈ range 0, Q a)
  | zero => exact ⟨fun _ => 0, fun i => Slice.Lifts.zero, by simp⟩
  --> ih : (∀ a < n, LE1 ψ (q a) (Q a)) → LE1 ψ (fun u => ∑ a ∈ range n, q a u) (∑ a ∈ range n, Q a)
  --> h : ∀ a < n + 1, LE1 ψ (q a) (Q a)
  --> ⊢ LE1 ψ (fun u => ∑ a ∈ range (n + 1), q a u) (∑ a ∈ range (n + 1), Q a)
  | succ n ih => simpa only [sum_range_succ] using (ih fun a ha => h a (by omega)).add (h n (by omega))

theorem LE1.nonneg (h : LE1 ψ q Q) (hψ : Test ψ) (p : ∀ u, Test u → 0 ≤ q u) : 0 ≤ Q := by
  obtain ⟨F, a, b⟩ := h
  --> F : Fin N → ℝ;  a : ∀ (i : Fin N), (Slice.one i).Lifts ψ q (F i);  b : ∑ i, F i ≤ Q
  exact (sum_nonneg fun i _ => Slice.Lifts.zero.le (a i) fun x => p _ ((Slice.one i).test hψ x)).trans b

/-- The density matrix of both spins. -/
def dm (up : ℕ) (ψ : Config N → ℝ) (f g : Space → ℝ) : ℝ := spinRdm₁ up ψ 0 f g + spinRdm₁ up ψ 1 f g

theorem le1_dm (up : ℕ) (hψ : Rapid ψ) (hf : Rapid f) (hg : Rapid g) (c : ℝ) :
    LE1 ψ (fun u => c * (ip f u * ip g u)) (c * dm up ψ f g) :=
  ⟨_, fun i => ((Slice.one i).lifts_overlaps hψ (f := f) (g := g) (by fun_prop) (by fun_prop)).const_mul c, by
    --> ⊢ ∑ i, c * (Slice.one i).rdm ψ f g ≤ c * dm up ψ f g
    rw [← mul_sum, sum_by_spin up]; /-> ⊢ c * ∑ s ∈ range 2, ∑ i with spin up i = s, (Slice.one i).rdm ψ f g ≤ c * dm up ψ f g -/ simp [sum_range_succ, dm, spinRdm₁]⟩

theorem le1_pot (hψ : Test ψ) (hv : Weight v) :
    LE1 ψ (fun u => ∫ y, v y * u y ^ 2) (∫ x, (∑ i, v (x i)) * ψ x ^ 2) :=
  ⟨_, fun i => (Slice.one i).lifts_mean (by fun_prop) hv, by
    --> ⊢ ∑ i, ∫ (x : Config N), v ((Slice.one i).get x) * ψ x ^ 2 ≤ ∫ (x : Config N), (∑ i, v (x i)) * ψ x ^ 2
    simp only [sum_mul, Slice.one_get]
    --> ⊢ ∑ i, ∫ (x : Config N), v (x i) * ψ x ^ 2 ≤ ∫ (x : Config N), ∑ i, v (x i) * ψ x ^ 2
    rw [integral_finsetSum _ (by intros; /-> i✝ : Fin N;  a✝ : i✝ ∈ univ  ⊢ Integrable (fun x => v (x i✝) * ψ x ^ 2) volume -/ fun_prop)]⟩

theorem le1_kin (hψ : Test ψ) : LE1 ψ (fun u => ∫ y, gradSq u y) (∑ i, ∫ x, gradSqOf i ψ x) :=
  ⟨_, fun i => by simpa using lifts_gradSq hψ i (w := fun _ => 1) (by fun_prop), le_rfl⟩

def exc (up : ℕ) (ψ : Config N → ℝ) (s : ℕ) (f g : Space → ℝ) : Fock := create s f (destroy s g (embed up ψ))

section
variable (hP : Pauli up ψ) (hψ : Rapid ψ)
include hP hψ

theorem rdm_symm (s) (hf : Rapid f) (hg : Rapid g) : spinRdm₁ up ψ s f g = spinRdm₁ up ψ s g f := by
  rw [← inner_destroy₁ s hP hψ hf hg, real_inner_comm, inner_destroy₁ s hP hψ hg hf]

theorem exc_inner (s t) (hf : Rapid f) (hg : Rapid g) (hf' : Rapid f') (hg' : Rapid g') :
    inner ℝ (exc up ψ s f g) (exc up ψ t f' g') = (if s = t then ip f f' * spinRdm₁ up ψ s g g' else 0) -
      inner ℝ (destroy t f' (destroy s g (embed up ψ))) (destroy s f (destroy t g' (embed up ψ))) := by
  unfold exc
  --> ⊢ inner ℝ ((create s f) ((destroy s g) (embed up ψ))) ((create t f') ((destroy t g') (embed up ψ))) = …
  rw [inner_create, destroy_create _ _ _ hf hf', inner_sub_right, real_inner_smul_right]
  --> ⊢ (if s = t then ∫ (y : Space), f y * f' y else 0) * inner ℝ ((destroy s g) (embed up ψ)) ((destroy t g') (embed up ψ)) - inner ℝ ((destroy s g) (embed up ψ)) ((create t f') …) = (if s = t then ip f f' * spinRdm₁ up ψ s g g' else 0) - inner ℝ ((destroy t f') ((destroy s g) (embed up ψ))) ((destroy s f) ((destroy t g') (embed up ψ)))
  congr 1
  --> ⊢ … = if s = t then ip f f' * spinRdm₁ up ψ s g g' else 0
  · split_ifs with h
    --> h : s = t  ⊢ (∫ (y : Space), f y * f' y) * … = ip f f' * spinRdm₁ up ψ s g g'
    · subst h; /-> ⊢ (∫ (y : Space), f y * f' y) * inner ℝ ((destroy s g) (embed up ψ)) ((destroy s g') (embed up ψ)) = ip f f' * spinRdm₁ up ψ s g g' -/ rw [inner_destroy₁ s hP hψ hg hg', ip]
    --> h : ¬s = t  ⊢ 0 * inner ℝ ((destroy s g) (embed up ψ)) ((destroy t g') (embed up ψ)) = 0
    · simp
  --> ⊢ inner ℝ ((destroy s g) (embed up ψ)) ((create t f') ((destroy s f) ((destroy t g') (embed up ψ)))) = inner ℝ ((destroy t f') ((destroy s g) (embed up ψ))) ((destroy s f) ((destroy t g') (embed up ψ)))
  · rw [real_inner_comm, inner_create, real_inner_comm]

theorem exc_comm (s t) (hf : Rapid f) (hg : Rapid g) (hf' : Rapid f') (hg' : Rapid g') :
    inner ℝ (exc up ψ s f g) (exc up ψ t f' g') - inner ℝ (exc up ψ s g f) (exc up ψ t g' f') =
      if s = t then ip f f' * spinRdm₁ up ψ s g g' - ip g g' * spinRdm₁ up ψ s f f' else 0 := by
  rw [exc_inner hP hψ s t hf hg hf' hg', exc_inner hP hψ s t hg hf hg' hf',
    destroy_destroy (f := g') (g := f) t s, destroy_destroy (f := g) (g := f') s t, inner_neg_neg,
    real_inner_comm (destroy s f _)]
  --> ⊢ (if s = t then ip f f' * spinRdm₁ up ψ s g g' else 0) - inner ℝ ((destroy s f) ((destroy t g') (embed up ψ))) ((destroy t f') ((destroy s g) (embed up ψ))) - ((if s = t then ip g g' * spinRdm₁ up ψ s f f' else 0) - inner ℝ ((destroy s f) ((destroy t g') (embed up ψ))) ((destroy t f') ((destroy s g) (embed up ψ)))) = …
  split_ifs <;> ring

theorem exc_norm (s) (hf : Rapid f) (hg : Rapid g) (e : ℝ) (he : e ^ 2 = 1) :
    inner ℝ (exc up ψ s f g + e • exc up ψ s g f) (exc up ψ s f g + e • exc up ψ s g f) ≤
      ip f f * spinRdm₁ up ψ s g g + ip g g * spinRdm₁ up ψ s f f + 2 * e * ip f g * spinRdm₁ up ψ s f g := by
  have z (f : Space → ℝ) (w : Fock) : inner ℝ (destroy s f (destroy s f (embed up ψ))) w = 0 := by
    have := congrArg (inner ℝ · w) (destroy_destroy (f := f) (g := f) s s (embed up ψ))
    --> this : inner ℝ ((destroy s f) ((destroy s f) (embed up ψ))) w = inner ℝ (-(destroy s f) ((destroy s f) (embed up ψ))) w
    simp only [inner_neg_left] at this
    --> this : … = -inner ℝ ((destroy s f) ((destroy s f) (embed up ψ))) w
    linarith
  simp only [inner_add_left, inner_add_right, real_inner_smul_left, real_inner_smul_right,
    exc_inner hP hψ s s hf hg hf hg, exc_inner hP hψ s s hf hg hg hf, exc_inner hP hψ s s hg hf hf hg,
    exc_inner hP hψ s s hg hf hg hf, z, if_true, ip_comm g f, rdm_symm hP hψ s hg hf]
  --> ⊢ ip f f * spinRdm₁ up ψ s g g - inner ℝ ((destroy s f) ((destroy s g) (embed up ψ))) ((destroy s f) ((destroy s g) (embed up ψ))) + e * (ip f g * spinRdm₁ up ψ s f g - 0) + (e * (ip f g * spinRdm₁ up ψ s f g - 0) + e * (e * (ip g g * spinRdm₁ up ψ s f f - inner ℝ ((destroy s g) ((destroy s f) (embed up ψ))) ((destroy s g) ((destroy s f) (embed up ψ)))))) ≤ …
  have a := real_inner_self_nonneg (x := destroy s f (destroy s g (embed up ψ)))
  --> a : 0 ≤ inner ℝ ((destroy s f) ((destroy s g) (embed up ψ))) ((destroy s f) ((destroy s g) (embed up ψ)))
  have b := real_inner_self_nonneg (x := destroy s g (destroy s f (embed up ψ)))
  --> b : 0 ≤ inner ℝ ((destroy s g) ((destroy s f) (embed up ψ))) ((destroy s g) ((destroy s f) (embed up ψ)))
  rcases sq_eq_one_iff.1 he with rfl | rfl <;> linarith
end

/-- The one-body bound on the square of the generator, given overlaps `G` and density matrices `D`. -/
def wform (r : ℕ) (w k : ℕ → ℝ) (φ χ : ℕ → Space → ℝ) (z : ℝ) (D : (Space → ℝ) → (Space → ℝ) → ℝ) : ℝ :=
  ∑ m ∈ range r, (z * (1 - k m) ^ 2 / w m * ip (χ m) (χ m) * D (φ m) (φ m) +
    z * (1 + k m) ^ 2 / w m * ip (φ m) (φ m) * D (χ m) (χ m) +
    z * 2 * (k m ^ 2 - 1) / w m * ip (φ m) (χ m) * D (φ m) (χ m) +
    ∑ n ∈ range r, (z * 2 * k m * ip (χ m) (χ n) * D (φ m) (φ n) + -(z * 2 * k m * ip (χ m) (φ n)) * D (φ m) (χ n) +
      z * 2 * k m * ip (φ m) (χ n) * D (χ m) (φ n) + -(z * 2 * k m * ip (φ m) (φ n)) * D (χ m) (χ n)))

theorem fluct (hP : Pauli up ψ) (hψ : Rapid ψ) (nrm : ∫ x, ψ x ^ 2 = 1) {r : ℕ} {w k : ℕ → ℝ}
    {φ χ : ℕ → Space → ℝ} (hφ : ∀ m, Rapid (φ m)) (hχ : ∀ m, Rapid (χ m)) (hw : ∀ m < r, 0 < w m)
    (hW : ∑ m ∈ range r, w m < 1) (A : Fock) (a : (Space → ℝ) → Space → ℝ) (ha : ∀ f, Rapid f → Rapid (a f))
    (cm : ∀ s < 2, ∀ f g, Rapid f → Rapid g → inner ℝ A (exc up ψ s f g - exc up ψ s g f) =
      spinRdm₁ up ψ s (a f) g - spinRdm₁ up ψ s (a g) f) (c : ℝ) :
    LE1 ψ (fun u => ∑ m ∈ range r, (1 * (ip (a (χ m)) u * ip (φ m) u) + -1 * (ip (a (φ m)) u * ip (χ m) u)) +
        wform r w k φ χ (-1 / (4 * (1 - ∑ m ∈ range r, w m))) fun f g => ip f u * ip g u)
      (inner ℝ A A / 2 - c * inner ℝ A (embed up ψ) + c ^ 2 / 2) := by
  have L {f g} (hf : Rapid f) (hg : Rapid g) (c) := le1_dm up hψ hf hg c
  --> L : ∀ {f g : Space → ℝ}, Rapid f → Rapid g → ∀ (c : ℝ), LE1 ψ (fun u => c * (ip f u * ip g u)) (c * dm up ψ f g)
  have L2 (z) : LE1 ψ (fun u => wform r w k φ χ z fun f g => ip f u * ip g u) (wform r w k φ χ z (dm up ψ)) :=
    LE1.sum r fun m _ => (((L (hφ m) (hφ m) _).add (L (hχ m) (hχ m) _)).add (L (hφ m) (hχ m) _)).add <|
      LE1.sum r fun n _ => (((L (hφ m) (hφ n) _).add (L (hφ m) (hχ n) _)).add (L (hχ m) (hφ n) _)).add (L (hχ m) (hχ n) _)
  refine ((LE1.sum r fun m _ => (L (ha _ (hχ m)) (hφ m) 1).add (L (ha _ (hφ m)) (hχ m) (-1))).add (L2 _)).mono ?_
  --> ⊢ ∑ a_1 ∈ range r, (1 * dm up ψ (a (χ a_1)) (φ a_1) + -1 * dm up ψ (a (φ a_1)) (χ a_1)) + wform r w k φ χ … (dm up ψ) ≤ … + c ^ 2 / 2
  let x (s m) := exc up ψ s (φ m) (χ m) + exc up ψ s (χ m) (φ m)
  let y (s m) := exc up ψ s (φ m) (χ m) - exc up ψ s (χ m) (φ m)
  have xy (s t m n) : inner ℝ (x s m) (y t n) = if s = t then
      ip (φ m) (φ n) * spinRdm₁ up ψ s (χ m) (χ n) - ip (χ m) (χ n) * spinRdm₁ up ψ s (φ m) (φ n) +
      (ip (χ m) (φ n) * spinRdm₁ up ψ s (φ m) (χ n) - ip (φ m) (χ n) * spinRdm₁ up ψ s (χ m) (φ n)) else 0 := by
    have h1 := exc_comm hP hψ s t (hφ m) (hχ m) (hφ n) (hχ n)
    --> h1 : inner ℝ (exc up ψ s (φ m) (χ m)) (exc up ψ t (φ n) (χ n)) - inner ℝ (exc up ψ s (χ m) (φ m)) (exc up ψ t (χ n) (φ n)) = if s = t then ip (φ m) (φ n) * spinRdm₁ up ψ s (χ m) (χ n) - ip (χ m) (χ n) * spinRdm₁ up ψ s (φ m) (φ n) else 0
    have h2 := exc_comm hP hψ s t (hχ m) (hφ m) (hφ n) (hχ n)
    --> h2 : inner ℝ (exc up ψ s (χ m) (φ m)) (exc up ψ t (φ n) (χ n)) - inner ℝ (exc up ψ s (φ m) (χ m)) (exc up ψ t (χ n) (φ n)) = if s = t then ip (χ m) (φ n) * spinRdm₁ up ψ s (φ m) (χ n) - ip (φ m) (χ n) * spinRdm₁ up ψ s (χ m) (φ n) else 0
    simp only [x, y, inner_add_left, inner_sub_right]
    --> ⊢ inner ℝ (exc up ψ s (φ m) (χ m)) (exc up ψ t (φ n) (χ n)) + inner ℝ (exc up ψ s (χ m) (φ m)) (exc up ψ t (φ n) (χ n)) - (inner ℝ (exc up ψ s (φ m) (χ m)) (exc up ψ t (χ n) (φ n)) + inner ℝ (exc up ψ s (χ m) (φ m)) (exc up ψ t (χ n) (φ n))) = …
    split_ifs at * <;> linarith
  have xx (s m) := exc_norm hP hψ s (hφ m) (hχ m) 1 (by norm_num)
  --> xx : ∀ (s m : ℕ), inner ℝ (exc up ψ s (φ m) (χ m) + 1 • exc up ψ s (χ m) (φ m)) (exc up ψ s (φ m) (χ m) + 1 • exc up ψ s (χ m) (φ m)) ≤ ip (φ m) (φ m) * spinRdm₁ up ψ s (χ m) (χ m) + ip (χ m) (χ m) * spinRdm₁ up ψ s (φ m) (φ m) + 2 * 1 * ip (φ m) (χ m) * spinRdm₁ up ψ s (φ m) (χ m)
  have yy (s m) := exc_norm hP hψ s (hφ m) (hχ m) (-1) (by norm_num)
  --> yy : ∀ (s m : ℕ), inner ℝ (exc up ψ s (φ m) (χ m) + -1 • exc up ψ s (χ m) (φ m)) (exc up ψ s (φ m) (χ m) + -1 • exc up ψ s (χ m) (φ m)) ≤ ip (φ m) (φ m) * spinRdm₁ up ψ s (χ m) (χ m) + ip (χ m) (χ m) * spinRdm₁ up ψ s (φ m) (φ m) + 2 * -1 * ip (φ m) (χ m) * spinRdm₁ up ψ s (φ m) (χ m)
  simp only [one_smul, neg_smul, ← sub_eq_add_neg] at xx yy
  --> xx : ∀ (s m : ℕ), inner ℝ (exc up ψ s (φ m) (χ m) + exc up ψ s (χ m) (φ m)) (exc up ψ s (φ m) (χ m) + exc up ψ s (χ m) (φ m)) ≤ …
  --> yy : ∀ (s m : ℕ), inner ℝ (exc up ψ s (φ m) (χ m) - exc up ψ s (χ m) (φ m)) (exc up ψ s (φ m) (χ m) - exc up ψ s (χ m) (φ m)) ≤ …
  change ∀ s m, inner ℝ (x s m) (x s m) ≤ _ at xx
  --> xx : ∀ (s m : ℕ), inner ℝ (x s m) (x s m) ≤ …
  change ∀ s m, inner ℝ (y s m) (y s m) ≤ _ at yy
  --> yy : ∀ (s m : ℕ), inner ℝ (y s m) (y s m) ≤ …
  have Ay (s hs m) : inner ℝ A (y s m) = _ := cm s hs _ _ (hφ m) (hχ m)
  --> Ay : ∀ s < 2, ∀ (m : ℕ), inner ℝ A (y s m) = spinRdm₁ up ψ s (a (φ m)) (χ m) - spinRdm₁ up ψ s (a (χ m)) (φ m)
  have Py (s m) : inner ℝ (embed up ψ) (y s m) = 0 := by
    rw [real_inner_comm]
    --> ⊢ inner ℝ (y s m) (embed up ψ) = 0
    simp only [y, exc, inner_sub_left, inner_create]
    --> ⊢ inner ℝ ((destroy s (χ m)) (embed up ψ)) ((destroy s (φ m)) (embed up ψ)) - inner ℝ ((destroy s (φ m)) (embed up ψ)) ((destroy s (χ m)) (embed up ψ)) = 0
    rw [real_inner_comm, sub_self]
  clear_value x y
  obtain ⟨S, hS⟩ : ∃ S : Fock, ∀ u, inner ℝ u S = ∑ n ∈ range r, (inner ℝ u (y 0 n) + inner ℝ u (y 1 n)) :=
    ⟨∑ n ∈ range r, (y 0 n + y 1 n), fun u => by simp only [inner_sum, inner_add_right]⟩
  have sq (s m) (hm : m < r) : 2 * inner ℝ S (y s m) - w m * inner ℝ S S ≤
      (k m ^ 2 * inner ℝ (x s m) (x s m) + inner ℝ (y s m) (y s m) + 2 * k m * inner ℝ (x s m) (y s m)) / w m -
        2 * k m * inner ℝ (x s m) S := by
    have := real_inner_self_nonneg (x := k m • x s m + y s m - w m • S)
    --> this : 0 ≤ inner ℝ (k m • x s m + y s m - w m • S) (k m • x s m + y s m - w m • S)
    simp only [inner_add_left, inner_add_right, inner_sub_left, inner_sub_right, real_inner_smul_left,
      real_inner_smul_right, real_inner_comm (x s m) (y s m), real_inner_comm (x s m) S,
      real_inner_comm S (y s m)] at this
    --> this : 0 ≤ k m * (k m * inner ℝ (x s m) (x s m)) + k m * inner ℝ (x s m) (y s m) - k m * (w m * inner ℝ (x s m) S) + (k m * inner ℝ (x s m) (y s m) + inner ℝ (y s m) (y s m) - w m * inner ℝ S (y s m)) - (w m * (k m * inner ℝ (x s m) S) + w m * inner ℝ S (y s m) - w m * (w m * inner ℝ S S))
    rw [le_sub_iff_add_le, le_div_iff₀ (hw m hm)]
    --> ⊢ (… + 2 * k m * inner ℝ (x s m) S) * w m ≤ … + 2 * k m * inner ℝ (x s m) (y s m)
    linarith
  have tot : 2 * inner ℝ S S - (∑ m ∈ range r, w m) * (2 * inner ℝ S S) ≤ wform r w k φ χ 1 (dm up ψ) := by
    conv_lhs => lhs; rw [hS S]
    --> ⊢ 2 * ∑ n ∈ range r, (inner ℝ S (y 0 n) + inner ℝ S (y 1 n)) - … ≤ wform r w k φ χ 1 (dm up ψ)
    rw [mul_sum, sum_mul, ← sum_sub_distrib]
    --> ⊢ ∑ x ∈ range r, (2 * (inner ℝ S (y 0 x) + inner ℝ S (y 1 x)) - w x * (2 * inner ℝ S S)) ≤ wform r w k φ χ 1 (dm up ψ)
    refine sum_le_sum fun m hm => ?_
    --> m : ℕ;  hm : m ∈ range r  ⊢ (long)
    rw [mem_range] at hm
    --> hm : m < r  ⊢ (long)
    have e : -(2 * k m * (inner ℝ (x 0 m) S + inner ℝ (x 1 m) S)) = ∑ n ∈ range r,
        (1 * 2 * k m * ip (χ m) (χ n) * dm up ψ (φ m) (φ n) + -(1 * 2 * k m * ip (χ m) (φ n)) * dm up ψ (φ m) (χ n) +
        1 * 2 * k m * ip (φ m) (χ n) * dm up ψ (χ m) (φ n) + -(1 * 2 * k m * ip (φ m) (φ n)) * dm up ψ (χ m) (χ n)) := by
      rw [hS, hS, ← sum_add_distrib, mul_sum, ← sum_neg_distrib]
      --> ⊢ ∑ x_1 ∈ range r, -(2 * k m * (inner ℝ (x 0 m) (y 0 x_1) + inner ℝ (x 0 m) (y 1 x_1) + (inner ℝ (x 1 m) (y 0 x_1) + inner ℝ (x 1 m) (y 1 x_1)))) = …
      refine sum_congr rfl fun n _ => ?_
      --> n : ℕ;  x✝ : n ∈ range r
      --> ⊢ -(2 * k m * (inner ℝ (x 0 m) (y 0 n) + inner ℝ (x 0 m) (y 1 n) + (inner ℝ (x 1 m) (y 0 n) + inner ℝ (x 1 m) (y 1 n)))) = … + …
      simp only [xy, dm, if_true, zero_ne_one, one_ne_zero, if_false]; ring
    rw [← e]
    --> ⊢ 2 * (inner ℝ S (y 0 m) + inner ℝ S (y 1 m)) - w m * (2 * inner ℝ S S) ≤ 1 * (1 - k m) ^ 2 / w m * ip (χ m) (χ m) * dm up ψ (φ m) (φ m) + 1 * (1 + k m) ^ 2 / w m * ip (φ m) (φ m) * dm up ψ (χ m) (χ m) + 1 * 2 * (k m ^ 2 - 1) / w m * ip (φ m) (χ m) * dm up ψ (φ m) (χ m) + -(2 * k m * (inner ℝ (x 0 m) S + inner ℝ (x 1 m) S))
    have a := sq 0 m hm
    --> ha : ∀ (f : Space → ℝ), Rapid f → Rapid (a✝ f)
    --> cm : ∀ s < 2, ∀ (f g : Space → ℝ), Rapid f → Rapid g → … = spinRdm₁ up ψ s (a✝ f) g - spinRdm₁ up ψ s (a✝ g) f
    --> Ay : ∀ s < 2, ∀ (m : ℕ), inner ℝ A (y s m) = spinRdm₁ up ψ s (a✝ (φ m)) (χ m) - spinRdm₁ up ψ s (a✝ (χ m)) (φ m)
    --> a : 2 * inner ℝ S (y 0 m) - w m * inner ℝ S S ≤ (k m ^ 2 * inner ℝ (x 0 m) (x 0 m) + inner ℝ (y 0 m) (y 0 m) + 2 * k m * inner ℝ (x 0 m) (y 0 m)) / w m - 2 * k m * inner ℝ (x 0 m) S
    have b := sq 1 m hm
    --> b : 2 * inner ℝ S (y 1 m) - w m * inner ℝ S S ≤ (k m ^ 2 * inner ℝ (x 1 m) (x 1 m) + inner ℝ (y 1 m) (y 1 m) + 2 * k m * inner ℝ (x 1 m) (y 1 m)) / w m - 2 * k m * inner ℝ (x 1 m) S
    simp only [xy, if_true, ip_comm (χ m) (φ m), rdm_symm hP hψ _ (hχ m) (hφ m)] at a b
    --> a : … ≤ (… + 2 * k m * (ip (φ m) (φ m) * spinRdm₁ up ψ 0 (χ m) (χ m) - ip (χ m) (χ m) * spinRdm₁ up ψ 0 (φ m) (φ m) + (ip (φ m) (χ m) * spinRdm₁ up ψ 0 (φ m) (χ m) - ip (φ m) (χ m) * spinRdm₁ up ψ 0 (φ m) (χ m)))) / w m - 2 * k m * inner ℝ (x 0 m) S
    --> b : … ≤ (… + 2 * k m * (ip (φ m) (φ m) * spinRdm₁ up ψ 1 (χ m) (χ m) - ip (χ m) (χ m) * spinRdm₁ up ψ 1 (φ m) (φ m) + (ip (φ m) (χ m) * spinRdm₁ up ψ 1 (φ m) (χ m) - ip (φ m) (χ m) * spinRdm₁ up ψ 1 (φ m) (χ m)))) / w m - 2 * k m * inner ℝ (x 1 m) S
    have := hw m hm
    --> this : 0 < w m
    simp only [dm]
    --> ⊢ … ≤ … * (spinRdm₁ up ψ 0 (φ m) (φ m) + spinRdm₁ up ψ 1 (φ m) (φ m)) + … * (spinRdm₁ up ψ 0 (χ m) (χ m) + spinRdm₁ up ψ 1 (χ m) (χ m)) + … * (spinRdm₁ up ψ 0 (φ m) (χ m) + spinRdm₁ up ψ 1 (φ m) (χ m)) + …
    linear_combination a + b + k m ^ 2 / w m * (xx 0 m + xx 1 m) + 1 / w m * (yy 0 m + yy 1 m)
  have lin (z) : wform r w k φ χ z (dm up ψ) = z * wform r w k φ χ 1 (dm up ψ) := by
    simp only [wform, mul_sum, mul_add]
    refine sum_congr rfl fun m _ => congrArg₂ _ (by ring) (sum_congr rfl fun n _ => by ring)
  have b1 : wform r w k φ χ (-1 / (4 * (1 - ∑ m ∈ range r, w m))) (dm up ψ) ≤ -(inner ℝ S S / 2) := by
    rw [lin, div_mul_eq_mul_div, div_le_iff₀ (by linarith)]
    --> ⊢ -1 * wform r w k φ χ 1 (dm up ψ) ≤ -(inner ℝ S S / 2) * (4 * (1 - ∑ m ∈ range r, w m))
    linarith
  have b2 : ∑ m ∈ range r, (1 * dm up ψ (a (χ m)) (φ m) + -1 * dm up ψ (a (φ m)) (χ m)) = -inner ℝ A S := by
    rw [hS, ← sum_neg_distrib]
    --> ⊢ … = ∑ x ∈ range r, -(inner ℝ A (y 0 x) + inner ℝ A (y 1 x))
    refine sum_congr rfl fun m _ => ?_
    --> m : ℕ;  x✝ : m ∈ range r
    --> ⊢ 1 * dm up ψ (a (χ m)) (φ m) + -1 * dm up ψ (a (φ m)) (χ m) = -(inner ℝ A (y 0 m) + inner ℝ A (y 1 m))
    rw [Ay 0 (by norm_num), Ay 1 (by norm_num), dm, dm]; /-> ⊢ 1 * (spinRdm₁ up ψ 0 (a (χ m)) (φ m) + spinRdm₁ up ψ 1 (a (χ m)) (φ m)) + -1 * (spinRdm₁ up ψ 0 (a (φ m)) (χ m) + spinRdm₁ up ψ 1 (a (φ m)) (χ m)) = -(spinRdm₁ up ψ 0 (a (φ m)) (χ m) - spinRdm₁ up ψ 0 (a (χ m)) (φ m) + (spinRdm₁ up ψ 1 (a (φ m)) (χ m) - spinRdm₁ up ψ 1 (a (χ m)) (φ m))) -/ ring
  have b3 : inner ℝ (embed up ψ) S = 0 := by simp [hS, Py]
  have b4 : inner ℝ (embed up ψ) (embed up ψ) = 1 := by rw [inner_embed hP hψ hψ, ← nrm]; /-> ⊢ ∫ (x : Config N), ψ x * ψ x = ∫ (x : Config N), ψ x ^ 2 -/ simp only [pow_two]
  have := real_inner_self_nonneg (x := A - c • embed up ψ + S)
  --> this : 0 ≤ inner ℝ (A - c • embed up ψ + S) (A - c • embed up ψ + S)
  simp only [inner_add_left, inner_add_right, inner_sub_left, inner_sub_right, real_inner_smul_left,
    real_inner_smul_right, real_inner_comm A S, real_inner_comm A (embed up ψ),
    real_inner_comm (embed up ψ) S, b3, b4] at this
  --> this : 0 ≤ inner ℝ A A - c * inner ℝ A (embed up ψ) + inner ℝ A S - (c * inner ℝ A (embed up ψ) - c * (c * 1) + c * 0) + (inner ℝ A S - c * 0 + inner ℝ S S)
  linarith

theorem cm_mul (hP : Pauli up ψ) (hψ : Rapid ψ) (hv : Measurable v) (hC : ∀ y, |v y| ≤ 1) :
    ∀ s < 2, ∀ f g, Rapid f → Rapid g →
      inner ℝ (number 0 v (embed up ψ) + number 1 v (embed up ψ)) (exc up ψ s f g - exc up ψ s g f) =
      spinRdm₁ up ψ s (fun y => v y * f y) g - spinRdm₁ up ψ s (fun y => v y * g y) f := by
  intro s hs f g hf hg
  --> s : ℕ;  hs : s < 2;  f g : Space → ℝ;  hf : Rapid f;  hg : Rapid g
  have sv := Slow.of_bounded hv 1 hC
  --> sv : Slow v
  have one (t) {f g} (hf : Rapid f) (hg : Rapid g) : inner ℝ (number t v (embed up ψ)) (exc up ψ s f g) =
      inner ℝ (number t v (destroy s f (embed up ψ))) (destroy s g (embed up ψ)) +
        if s = t then spinRdm₁ up ψ s (fun y => v y * f y) g else 0 := by
    rw [real_inner_comm, exc, inner_create, real_inner_comm, number_destroy _ _ _ hf hv hC, inner_sub_left]
    --> ⊢ inner ℝ ((destroy s f) ((number t v) (embed up ψ))) ((destroy s g) (embed up ψ)) = inner ℝ ((destroy s f) ((number t v) (embed up ψ))) ((destroy s g) (embed up ψ)) - inner ℝ (if s = t then (destroy s fun y => v y * f y) (embed up ψ) else 0) ((destroy s g) (embed up ψ)) + …
    split_ifs
    --> h✝ : s = t
    --> ⊢ … = … - inner ℝ ((destroy s fun y => v y * f y) (embed up ψ)) ((destroy s g) (embed up ψ)) + …
    · rw [inner_destroy₁ s hP hψ (by fun_prop) hg]; /-> ⊢ … = … - … + spinRdm₁ up ψ s (fun y => v y * f y) g -/ ring
    --> h✝ : ¬s = t  ⊢ … = … - inner ℝ 0 ((destroy s g) (embed up ψ)) + 0
    · simp
  have two (t) : inner ℝ (number t v (destroy s g (embed up ψ))) (destroy s f (embed up ψ)) =
      inner ℝ (number t v (destroy s f (embed up ψ))) (destroy s g (embed up ψ)) := by
    rw [inner_number _ _ _ hv hC, real_inner_comm]
  simp only [inner_add_left, inner_sub_right, one _ hf hg, one _ hg hf, two]
  interval_cases s <;> simp

theorem moments_mul (hP : Pauli up ψ) (hψ : Rapid ψ) (hv : Measurable v) (hC : ∀ y, |v y| ≤ 1) (c : ℝ) :
    inner ℝ (number 0 v (embed up ψ) + number 1 v (embed up ψ)) (number 0 v (embed up ψ) + number 1 v (embed up ψ)) / 2 -
      c * inner ℝ (number 0 v (embed up ψ) + number 1 v (embed up ψ)) (embed up ψ) =
      ∫ x, ((∑ i, v (x i)) ^ 2 / 2 - c * ∑ i, v (x i)) * ψ x ^ 2 := by
  have sv (i : Fin N) : Slow fun x : Config N => v (x i) := Slow.of_bounded (by fun_prop) 1 fun _ => hC _
  have sl (s) : Slow fun x : Config N => ∑ i with spin up i = s, v (x i) := Slow.sum _ fun i _ => sv i
  have e (x : Config N) := sum_by_spin up fun i => v (x i)
  --> e : ∀ (x : Config N), ∑ i, v (x i) = ∑ s ∈ range 2, ∑ i with spin up i = s, v (x i)
  simp only [number_embed _ hψ hv hC, e, sum_range_succ, sum_range_zero, zero_add]
  have sa := sl 0
  --> sa : Slow fun x => ∑ i with spin up i = 0, v (x i)  ⊢ (long)
  have sb := sl 1
  --> sb : Slow fun x => ∑ i with spin up i = 1, v (x i)  ⊢ (long)
  have pa (s) : Pauli up fun x : Config N => (∑ i with spin up i = s, v (x i)) * ψ x := by
    intro i j hij h x
    --> i j : Fin N;  hij : i ≠ j;  h : ↑i < up ↔ ↑j < up;  x : Fin N → Space
    --> ⊢ (fun x => …) (x ∘ ⇑(Equiv.swap i j)) = -(fun x => (∑ i with spin up i = s, v (x i)) * ψ x) x
    have : ∑ a with spin up a = s, v ((x ∘ Equiv.swap i j) a) = ∑ a with spin up a = s, v (x a) := by
      refine sum_equiv (Equiv.swap i j) (fun a => ?_) (fun _ _ => rfl)
      --> a : Fin N  ⊢ a ∈ {a | spin up a = s} ↔ (Equiv.swap i j) a ∈ {a | spin up a = s}
      have : spin up i = spin up j := by simp [spin, h]
      simp only [mem_filter, mem_univ, true_and, Equiv.swap_apply_def]
      --> ⊢ spin up a = s ↔ spin up (if a = i then j else if a = j then i else a) = s
      split_ifs <;> simp_all
    simp only [this, hP i j hij h x, mul_neg]
  have p0 := pa 0
  --> p0 : Pauli up fun x => (∑ i with spin up i = 0, v (x i)) * ψ x  ⊢ (long)
  have p1 := pa 1
  --> p1 : Pauli up fun x => (∑ i with spin up i = 1, v (x i)) * ψ x  ⊢ (long)
  obtain ⟨a, ha⟩ : ∃ a : Config N → ℝ, ∀ x : Config N, ∑ i with spin up i = 0, v (x i) = a x := ⟨_, fun _ => rfl⟩
  obtain ⟨b, hb⟩ : ∃ a : Config N → ℝ, ∀ x : Config N, ∑ i with spin up i = 1, v (x i) = a x := ⟨_, fun _ => rfl⟩
  simp only [ha, hb] at sa sb p0 p1 ⊢
  --> sa : Slow fun x => a x;  sb : Slow fun x => b x;  p0 : Pauli up fun x => a x * ψ x
  --> p1 : Pauli up fun x => b x * ψ x
  --> ⊢ inner ℝ ((embed up fun x => a x * ψ x) + embed up fun x => b x * ψ x) ((embed up fun x => a x * ψ x) + embed up fun x => b x * ψ x) / 2 - c * inner ℝ ((embed up fun x => a x * ψ x) + embed up fun x => b x * ψ x) (embed up ψ) = ∫ (x : Config N), ((a x + b x) ^ 2 / 2 - c * (a x + b x)) * ψ x ^ 2
  have ra : Rapid fun x => a x * ψ x := by fun_prop
  have rb : Rapid fun x => b x * ψ x := by fun_prop
  simp only [inner_add_left, inner_add_right, inner_embed p0 ra ra, inner_embed p0 ra rb, inner_embed p0 ra hψ,
    inner_embed p1 rb ra, inner_embed p1 rb rb, inner_embed p1 rb hψ]
  --> ⊢ (((∫ (x : Config N), a x * ψ x * (a x * ψ x)) + ∫ (x : Config N), b x * ψ x * (a x * ψ x)) + ((∫ (x : Config N), a x * ψ x * (b x * ψ x)) + ∫ (x : Config N), b x * ψ x * (b x * ψ x))) / 2 - c * ((∫ (x : Config N), a x * ψ x * ψ x) + ∫ (x : Config N), b x * ψ x * ψ x) = …
  have this (x) : ((a x + b x) ^ 2 / 2 - c * (a x + b x)) * ψ x ^ 2 =
      (a x * ψ x * (a x * ψ x) + b x * ψ x * (a x * ψ x) + (a x * ψ x * (b x * ψ x) + b x * ψ x * (b x * ψ x))) / 2 -
      c * (a x * ψ x * ψ x + b x * ψ x * ψ x) := by ring
  simp only [this]
  --> ⊢ … = ∫ (x : Config N), (a x * ψ x * (a x * ψ x) + b x * ψ x * (a x * ψ x) + (a x * ψ x * (b x * ψ x) + b x * ψ x * (b x * ψ x))) / 2 - c * (a x * ψ x * ψ x + b x * ψ x * ψ x)
  simp (disch := fun_prop) only [integral_add, integral_sub, integral_const_mul, integral_div]

theorem cm_site (hP : Pauli up ψ) (hψ : Rapid ψ) (hv : Rapid v) :
    ∀ s < 2, ∀ f g, Rapid f → Rapid g →
      inner ℝ (exc up ψ 0 v v + exc up ψ 1 v v) (exc up ψ s f g - exc up ψ s g f) =
      spinRdm₁ up ψ s (fun y => ip v f * v y) g - spinRdm₁ up ψ s (fun y => ip v g * v y) f := by
  intro s hs f g hf hg
  --> s : ℕ;  hs : s < 2;  f g : Space → ℝ;  hf : Rapid f;  hg : Rapid g
  have sm (c : ℝ) (g) : spinRdm₁ up ψ s (fun y => c * v y) g = c * spinRdm₁ up ψ s v g := by
    simp only [spinRdm₁, rdm₁, mul_assoc, integral_const_mul, mul_sum]
  rw [inner_add_left, inner_sub_right, inner_sub_right, exc_comm hP hψ _ _ hv hv hf hg,
    exc_comm hP hψ _ _ hv hv hf hg, sm, sm]
  --> ⊢ ((if 0 = s then ip v f * spinRdm₁ up ψ 0 v g - ip v g * spinRdm₁ up ψ 0 v f else 0) + if 1 = s then ip v f * spinRdm₁ up ψ 1 v g - ip v g * spinRdm₁ up ψ 1 v f else 0) = ip v f * spinRdm₁ up ψ s v g - ip v g * spinRdm₁ up ψ s v f
  interval_cases s <;> simp

theorem moments_site (hP : Pauli up ψ) (hψ : Rapid ψ) (hv : Rapid v) (c : ℝ) :
    inner ℝ (exc up ψ 0 v v + exc up ψ 1 v v) (exc up ψ 0 v v + exc up ψ 1 v v) / 2 -
      c * inner ℝ (exc up ψ 0 v v + exc up ψ 1 v v) (embed up ψ) ≤
      (spinRdm₂ up ψ 0 1 v v v v + spinRdm₂ up ψ 1 0 v v v v) / 2 + (ip v v / 2 - c) * dm up ψ v v := by
  have a (s) : inner ℝ (exc up ψ s v v) (embed up ψ) = spinRdm₁ up ψ s v v := by
    rw [exc, inner_create, inner_destroy₁ s hP hψ hv hv]
  have b (s) : inner ℝ (exc up ψ s v v) (exc up ψ s v v) ≤ ip v v * spinRdm₁ up ψ s v v := by
    rw [exc_inner hP hψ s s hv hv hv hv, if_pos rfl]
    --> ⊢ ip v v * spinRdm₁ up ψ s v v - inner ℝ ((destroy s v) ((destroy s v) (embed up ψ))) ((destroy s v) ((destroy s v) (embed up ψ))) ≤ ip v v * spinRdm₁ up ψ s v v
    exact sub_le_self _ real_inner_self_nonneg
  have d (s t) (h : s ≠ t) : inner ℝ (exc up ψ s v v) (exc up ψ t v v) = spinRdm₂ up ψ s t v v v v := by
    rw [exc_inner hP hψ s t hv hv hv hv, if_neg h, destroy_destroy s t, inner_neg_right,
      inner_destroy₂ s t hP hψ hv hv hv hv]; /-> ⊢ 0 - -spinRdm₂ up ψ s t v v v v = spinRdm₂ up ψ s t v v v v -/ ring
  simp only [inner_add_left, inner_add_right, a, d 0 1 (by norm_num), d 1 0 (by norm_num), dm]
  --> ⊢ (inner ℝ (exc up ψ 0 v v) (exc up ψ 0 v v) + spinRdm₂ up ψ 1 0 v v v v + (spinRdm₂ up ψ 0 1 v v v v + inner ℝ (exc up ψ 1 v v) (exc up ψ 1 v v))) / 2 - c * (spinRdm₁ up ψ 0 v v + spinRdm₁ up ψ 1 v v) ≤ … + (ip v v / 2 - c) * (spinRdm₁ up ψ 0 v v + spinRdm₁ up ψ 1 v v)
  linarith [b 0, b 1]
end QM
end
end

-- Module Gau
section
/-! Integrals of spherical Gaussians. -/
noncomputable section
namespace QM
open Finset Real

def pt (P : ℕ → ℝ) : Space := !₂[P 0, P 1, P 2]

theorem pt_apply (P : ℕ → ℝ) (k : Fin 3) : pt P k = P k := by fin_cases k <;> rfl

def ga (a : ℝ) (P : ℕ → ℝ) (x : Space) : ℝ := exp (-a * ‖x - pt P‖ ^ 2)

def dd (P Q : ℕ → ℝ) : ℝ := ∑ k ∈ range 3, (P k - Q k) ^ 2

theorem sum3 (f : ℕ → ℝ) : ∑ k ∈ range 3, f k = f 0 + f 1 + f 2 := by simp [sum_range_succ]
theorem prod3 (f : ℕ → ℝ) : ∏ k ∈ range 3, f k = f 0 * f 1 * f 2 := by simp [prod_range_succ]

theorem nsq (x y : Space) : ‖x - y‖ ^ 2 = (x 0 - y 0) ^ 2 + (x 1 - y 1) ^ 2 + (x 2 - y 2) ^ 2 := by
  simp [EuclideanSpace.real_norm_sq_eq, Fin.sum_univ_three]

theorem nsq' (x : Space) (P) : ‖x - pt P‖ ^ 2 = (x 0 - P 0) ^ 2 + (x 1 - P 1) ^ 2 + (x 2 - P 2) ^ 2 := nsq _ _

theorem dd_eq (P Q) : ‖pt P - pt Q‖ ^ 2 = dd P Q := by rw [dd, sum3]; exact nsq _ _

variable {a b : ℝ} {P Q : ℕ → ℝ} {w f : Space → ℝ}

theorem ga_pos (x) : 0 < ga a P x := exp_pos _
theorem ga_le (ha : 0 ≤ a) (x) : |ga a P x| ≤ 1 := by
  rw [abs_of_pos (ga_pos x), ga, exp_le_one_iff]; /-> ⊢ -a * ‖x - pt P‖ ^ 2 ≤ 0 -/ nlinarith [sq_nonneg ‖x - pt P‖]
theorem trial_ga (ha : 0 < a) (P) : Trial (ga a P) := by unfold ga; fun_prop (disch := positivity)
theorem tempered_ga (ha : 0 ≤ a) (P) : Tempered (ga a P) := by unfold ga; fun_prop (disch := positivity)
theorem ga_gto : ga a P = gto a (pt P) 0 := by funext x; simp [ga, gto]
theorem ga_herm (x) : ga a P x = hermiteGauss a 0 (pt P - x) := by
  simp [ga, hermiteGauss, Numerics.qm_gauss_derivative, norm_sub_rev]

theorem ga_mul (h : 0 < a + b) (x) : ga a P x * ga b Q x =
    exp (-(a * b / (a + b)) * dd P Q) * ga (a + b) (fun k => (a * P k + b * Q k) / (a + b)) x := by
  simp only [ga, ← exp_add, nsq', dd, sum3]
  congr 1; field_simp; ring

theorem int_quad (ha : 0 < a) (b c : ℝ) :
    ∫ t : ℝ, exp (2 * b * t - a * t ^ 2 - c) = √(π / a) * exp (b ^ 2 / a - c) := by
  rw [← integral_gaussian, ← integral_mul_const, ← integral_add_right_eq_self _ (b / a)]
  --> ⊢ ∫ (x : ℝ), rexp (2 * b * (x + b / a) - a * (x + b / a) ^ 2 - c) ∂volume = ∫ (a_1 : ℝ), rexp (-a * a_1 ^ 2) * rexp (b ^ 2 / a - c)
  congr with t
  --> t : ℝ
  --> ⊢ rexp (2 * b * (t + b / a) - a * (t + b / a) ^ 2 - c) = rexp (-a * t ^ 2) * rexp (b ^ 2 / a - c)
  rw [← exp_add]; congr 1; field_simp; /-> ⊢ (t * a + b) * (2 * b - (t * a + b)) - a * c = -(t ^ 2 * a ^ 2) + (b ^ 2 - a * c) -/ ring

/-- A Gaussian, by its natural parameters. -/
def gn (α β : ℕ → ℝ) (γ : ℝ) (x : Space) : ℝ := exp (∑ k : Fin 3, (2 * β k * x k - α k * x k ^ 2) - γ)

theorem int_gn {α β : ℕ → ℝ} (γ) (h : ∀ k < 3, 0 < α k) : Integrable (gn α β γ) ∧
    ∫ x, gn α β γ x = √(∏ k ∈ range 3, π / α k) * exp (∑ k ∈ range 3, β k ^ 2 / α k - γ) := by
  have h0 := h 0 (by norm_num); have h1 := h 1 (by norm_num); have h2 := h 2 (by norm_num)
  --> h0 : 0 < α 0;  h1 : 0 < α 1;  h2 : 0 < α 2
  suffices e : ∫ x, gn α β γ x = √(∏ k ∈ range 3, π / α k) * exp (∑ k ∈ range 3, β k ^ 2 / α k - γ) from
    ⟨Integrable.of_integral_ne_zero (by rw [e, prod3]; positivity), e⟩
  rw [← (PiLp.volume_preserving_toLp (Fin 3)).integral_comp (MeasurableEquiv.toLp 2 _).measurableEmbedding]
  --> ⊢ ∫ (x : Fin 3 → ℝ), gn α β γ (WithLp.toLp 2 x) ∂volume = …
  have e (x : Fin 3 → ℝ) : gn α β γ (WithLp.toLp 2 x) = ∏ k : Fin 3, exp (2 * β k * x k - α k * x k ^ 2 - γ / 3) := by
    simp only [gn, Fin.sum_univ_three, Fin.prod_univ_three, ← exp_add]; congr 1; /-> ⊢ 2 * β ↑0 * x 0 - α ↑0 * x 0 ^ 2 + (2 * β ↑1 * x 1 - α ↑1 * x 1 ^ 2) + (2 * β ↑2 * x 2 - α ↑2 * x 2 ^ 2) - γ = 2 * β ↑0 * x 0 - α ↑0 * x 0 ^ 2 - γ / 3 + (2 * β ↑1 * x 1 - α ↑1 * x 1 ^ 2 - γ / 3) + (2 * β ↑2 * x 2 - α ↑2 * x 2 ^ 2 - γ / 3) -/ ring
  simp only [e]
  --> ⊢ ∫ (x : Fin 3 → ℝ), ∏ k, rexp (2 * β ↑k * x k - α ↑k * x k ^ 2 - γ / 3) ∂volume = …
  rw [integral_fintype_prod_volume_eq_prod fun (k : Fin 3) t => exp (2 * β k * t - α k * t ^ 2 - γ / 3)]
  --> ⊢ ∏ i, ∫ (x : ℝ), rexp (2 * β ↑i * x - α ↑i * x ^ 2 - γ / 3) = …
  simp only [fun k : Fin 3 => int_quad (h k k.2), prod_mul_distrib, ← exp_sum]
  --> ⊢ (∏ x, √(π / α ↑x)) * rexp (∑ x, (β ↑x ^ 2 / α ↑x - γ / 3)) = …
  rw [prod3, sqrt_mul (by positivity), sqrt_mul (by positivity), sum3, Fin.prod_univ_three, Fin.sum_univ_three]
  --> ⊢ √(π / α ↑0) * √(π / α ↑1) * √(π / α ↑2) * rexp (β ↑0 ^ 2 / α ↑0 - γ / 3 + (β ↑1 ^ 2 / α ↑1 - γ / 3) + (β ↑2 ^ 2 / α ↑2 - γ / 3)) = √(π / α 0) * √(π / α 1) * √(π / α 2) * rexp (β 0 ^ 2 / α 0 + β 1 ^ 2 / α 1 + β 2 ^ 2 / α 2 - γ)
  congr 2
  --> ⊢ … + (β ↑2 ^ 2 / α ↑2 - γ / 3) = … - γ
  simp; /-> ⊢ β 0 ^ 2 / α 0 - γ / 3 + (β 1 ^ 2 / α 1 - γ / 3) + (β 2 ^ 2 / α 2 - γ / 3) = … -/ ring

theorem ga_gn (x) : ga a P x = gn (fun _ => a) (fun k => a * P k) (∑ k ∈ range 3, a * P k ^ 2) x := by
  simp only [ga, gn, nsq', sum3, Fin.sum_univ_three]; congr 1; simp; /-> ⊢ -(a * ((x.ofLp 0 - P 0) ^ 2 + (x.ofLp 1 - P 1) ^ 2 + (x.ofLp 2 - P 2) ^ 2)) = 2 * (a * P 0) * x.ofLp 0 - a * x.ofLp 0 ^ 2 + (2 * (a * P 1) * x.ofLp 1 - a * x.ofLp 1 ^ 2) + (2 * (a * P 2) * x.ofLp 2 - a * x.ofLp 2 ^ 2) - (a * P 0 ^ 2 + a * P 1 ^ 2 + a * P 2 ^ 2) -/ ring

def triA (a b : ℝ) (α P Q : ℕ → ℝ) : ℝ := √(∏ k ∈ range 3, π / (a + b + α k)) *
  exp (∑ k ∈ range 3, ((a * P k + b * Q k) ^ 2 / (a + b + α k) - a * P k ^ 2 - b * Q k ^ 2))

def triB (a b : ℝ) (α β : ℕ → ℝ) (γ : ℝ) (P : ℕ → ℝ) : ℝ :=
  exp (∑ k ∈ range 3, (2 * (a * P k) + β k / 2) * β k / (a + b + α k) - γ / 2)

theorem int_tri {α β : ℕ → ℝ} (γ) (P Q) (h : ∀ k < 3, 0 < a + b + α k) :
    Integrable (fun x => gn α β γ x * (ga a P x * ga b Q x)) ∧
    ∫ x, gn α β γ x * (ga a P x * ga b Q x) = triA a b α P Q * triB a b α β γ P * triB b a α β γ Q := by
  have e (x) : gn α β γ x * (ga a P x * ga b Q x) = gn (fun k => a + b + α k) (fun k => a * P k + b * Q k + β k)
      (γ + ∑ k ∈ range 3, (a * P k ^ 2 + b * Q k ^ 2)) x := by
    simp only [ga_gn, gn, ← exp_add, sum3, Fin.sum_univ_three]; congr 1; ring
  simp only [e]
  --> ⊢ Integrable (fun x => gn (fun k => a + b + α k) (fun k => a * P k + b * Q k + β k) (γ + ∑ k ∈ range 3, (a * P k ^ 2 + b * Q k ^ 2)) x) volume ∧ ∫ (x : Space), gn (fun k => a + b + α k) (fun k => a * P k + b * Q k + β k) (γ + ∑ k ∈ range 3, (a * P k ^ 2 + b * Q k ^ 2)) x = …
  refine ⟨(int_gn _ h).1, (int_gn _ h).2.trans ?_⟩
  --> ⊢ √(∏ k ∈ range 3, π / (a + b + α k)) * rexp (∑ k ∈ range 3, (a * P k + b * Q k + β k) ^ 2 / (a + b + α k) - …) = …
  simp only [triA, triB, mul_assoc (√_), ← exp_add, add_comm b a, sum3]
  congr 2; ring

theorem int_ga (ha : 0 < a) : ∫ x, ga a P x = √(π / a) ^ 3 := by
  have := hermiteGauss_gaussian (l := 0) (P := pt P) (C := 0) ha le_rfl
  --> this : ∫ (x : Space), rexp (-0 * ‖x - 0‖ ^ 2) * hermiteGauss a 0 (pt P - x) = √(π / (a + 0)) ^ 3 * hermiteGauss (a * 0 / (a + 0)) 0 (pt P - 0)
  simp only [← ga_herm] at this
  --> this : ∫ (x : Space), rexp (-0 * ‖x - 0‖ ^ 2) * ga a P x = √(π / (a + 0)) ^ 3 * ga (a * 0 / (a + 0)) P 0
  simpa [ga] using this

def ovl (a b : ℝ) (P Q : ℕ → ℝ) : ℝ := exp (-(a * b / (a + b)) * dd P Q) * √(π / (a + b)) ^ 3

theorem ip_ga (h : 0 < a + b) : ip (ga a P) (ga b Q) = ovl a b P Q := by
  simp only [ip, ga_mul h, integral_const_mul, int_ga h, ovl]

/-- Twice the kinetic form. -/
def kf (f g : Space → ℝ) : ℝ := ∑ k, ∫ x, pd (unit k) f x * pd (unit k) g x

theorem kf_ga (ha : 0 < a) (hb : 0 < b) : kf (ga a P) (ga b Q) =
    2 * (a * b / (a + b)) * (3 - 2 * (a * b / (a + b)) * dd P Q) * ovl a b P Q := by
  have h := add_pos ha hb
  --> h : 0 < a + b
  have s (A B : ℝ) : Numerics.qm_slopes a A 0 b B 0 =
      2 * (a * b / (a + b)) * (1 - 2 * (a * b / (a + b)) * (A - B) ^ 2) * Numerics.qm_overlap a A 0 b B 0 := by
    simp [Numerics.qm_slopes, Numerics.qm_overlap, Numerics.qm_product, Numerics.qm_expansion]
    --> ⊢ 2 * a * (2 * b * (rexp (-(a * b / (a + b) * (A - B) ^ 2)) * (b * (B - A) / (a + b) * (a * (A - B) / (a + b)) + (a + b)⁻¹ * 2⁻¹) * √(π / (a + b)))) = … * (rexp (-(a * b / (a + b) * (A - B) ^ 2)) * √(π / (a + b)))
    generalize exp _ = E
    --> E : ℝ  ⊢ 2 * a * (2 * b * (E * … * √(π / (a + b)))) = … * (E * √(π / (a + b)))
    generalize √_ = R
    --> R : ℝ  ⊢ 2 * a * (2 * b * (… * R)) = … * (E * R)
    field_simp
    --> ⊢ E * (2 * a * b * (B - A) * (A - B) + (a + b)) * R = E * R * (a + b - 2 * a * b * (A - B) ^ 2)
    ring
  rw [← ip_ga h]
  --> ⊢ kf (ga a P) (ga b Q) = 2 * (a * b / (a + b)) * (3 - 2 * (a * b / (a + b)) * dd P Q) * ip (ga a P) (ga b Q)
  simp only [kf, ip, ga_gto, gto_slopes h, gto_overlap h, Pi.zero_apply, s]
  --> ⊢ (∑ x, ∏ x_1, if x_1 = x then 2 * (a * b / (a + b)) * (1 - 2 * (a * b / (a + b)) * ((pt P).ofLp x_1 - (pt Q).ofLp x_1) ^ 2) * Numerics.qm_overlap a ((pt P).ofLp x_1) 0 b ((pt Q).ofLp x_1) 0 else Numerics.qm_overlap a ((pt P).ofLp x_1) 0 b ((pt Q).ofLp x_1) 0) = … * ∏ x, Numerics.qm_overlap a ((pt P).ofLp x) 0 b ((pt Q).ofLp x) 0
  simp [Fin.sum_univ_three, Fin.prod_univ_three, pt_apply, dd, sum3]
  ring

theorem herm0 (p : ℝ) (P Q) : hermiteCoulomb 0 p 0 (pt P - pt Q) = Numerics.boys 0 (p * dd P Q) := by
  rw [show (0 : Fin 3 → ℕ) = ![0, 0, 0] by funext k; fin_cases k <;> rfl, hermiteCoulomb_zero]
  --> ⊢ (-2 * p) ^ 0 * Numerics.boys 0 (p * ((pt P - pt Q).ofLp 0 ^ 2 + (pt P - pt Q).ofLp 1 ^ 2 + (pt P - pt Q).ofLp 2 ^ 2)) = Numerics.boys 0 (p * dd P Q)
  simp [dd, sum3, pt_apply]

theorem coul_ga (ha : 0 < a) : ∫ x, 1 / ‖x - pt Q‖ * ga a P x = 2 * π / a * Numerics.boys 0 (a * dd P Q) := by
  simp only [ga_herm, hermiteGauss_coulomb ha, herm0]

theorem rep_ga (ha : 0 < a) (hb : 0 < b) : ∫ x, ∫ y, ga a P x * ga b Q y / ‖x - y‖ =
    2 * π ^ 2 * √(π / (a + b)) / (a * b) * Numerics.boys 0 (a * b / (a + b) * dd P Q) := by
  simp [ga_herm, hermiteGauss_repulsion ha hb, herm0]

theorem poincare_ga (ha : 0 < a) (hw : Trial w) : ∫ x, ga a P x * w x ^ 2 ≤
    √(a / π) ^ 3 * ip (ga a P) w ^ 2 + (∫ x, ga a P x * gradSq w x) / (2 * a) := by
  have h := gaussian_poincare ha (pt P) 1 hw
  --> h : (2 * a * ↑1 * ∫ (x : Space), rexp (-a * ‖x - pt P‖ ^ 2) * w x ^ 2) - ∑ m ∈ shellsBelow 1, 2 * a * (↑1 - ↑(m 0) - ↑(m 1) - ↑(m 2)) * (∫ (x : Space), oscillatorState (fun x => a) (pt P) m x * rexp (-(a / 2) * ‖x - pt P‖ ^ 2) * w x) ^ 2 ≤ ∫ (x : Space), rexp (-a * ‖x - pt P‖ ^ 2) * gradSq w x
  have e (x) : oscillatorState (fun _ => a) (pt P) ![0, 0, 0] x * exp (-(a / 2) * ‖x - pt P‖ ^ 2) =
      √(√(a / π)) ^ 3 * ga a P x := by
    have : ga a P x = exp (-(a / 2) * (x 0 - P 0) ^ 2) * exp (-(a / 2) * (x 1 - P 1) ^ 2) *
        exp (-(a / 2) * (x 2 - P 2) ^ 2) * exp (-(a / 2) * ‖x - pt P‖ ^ 2) := by
      simp only [ga, ← exp_add, nsq']; congr 1; /-> ⊢ -a * ((x.ofLp 0 - P 0) ^ 2 + (x.ofLp 1 - P 1) ^ 2 + (x.ofLp 2 - P 2) ^ 2) = -(a / 2) * (x.ofLp 0 - P 0) ^ 2 + -(a / 2) * (x.ofLp 1 - P 1) ^ 2 + -(a / 2) * (x.ofLp 2 - P 2) ^ 2 + -(a / 2) * ((x.ofLp 0 - P 0) ^ 2 + (x.ofLp 1 - P 1) ^ 2 + (x.ofLp 2 - P 2) ^ 2) -/ ring
    rw [this]
    --> ⊢ … = √√(a / π) ^ 3 * (rexp (-(a / 2) * (x.ofLp 0 - P 0) ^ 2) * rexp (-(a / 2) * (x.ofLp 1 - P 1) ^ 2) * rexp (-(a / 2) * (x.ofLp 2 - P 2) ^ 2) * rexp (-(a / 2) * ‖x - pt P‖ ^ 2))
    simp [oscillatorState, oscillatorMode, Fin.prod_univ_three, pt_apply]
    --> ⊢ √√(a / π) * rexp (-(a / 2 * (x.ofLp 0 - P 0) ^ 2)) * (√√(a / π) * rexp (-(a / 2 * (x.ofLp 1 - P 1) ^ 2))) * (√√(a / π) * rexp (-(a / 2 * (x.ofLp 2 - P 2) ^ 2))) * rexp (-(a / 2 * ‖x - pt P‖ ^ 2)) = √√(a / π) ^ 3 * (rexp (-(a / 2 * (x.ofLp 0 - P 0) ^ 2)) * rexp (-(a / 2 * (x.ofLp 1 - P 1) ^ 2)) * rexp (-(a / 2 * (x.ofLp 2 - P 2) ^ 2)) * rexp (-(a / 2 * ‖x - pt P‖ ^ 2)))
    ring
  --> e : ∀ (x : Space), oscillatorState (fun x => a) (pt P) ![0, 0, 0] x * rexp (-(a / 2) * ‖x - pt P‖ ^ 2) = √√(a / π) ^ 3 * ga a P x
  simp only [sum_shellsBelow, sum_range_one, Nat.sub_zero, e, mul_assoc (√(√(a / π)) ^ 3), integral_const_mul] at h
  --> h : … - 2 * a * (↑1 - ↑(![0, 0, 0] 0) - ↑(![0, 0, 0] 1) - ↑(![0, 0, 0] 2)) * (√√(a / π) ^ 3 * ∫ (a_1 : Space), ga a P a_1 * w a_1) ^ 2 ≤ …
  rw [mul_pow, pow_right_comm, sq_sqrt (sqrt_nonneg _)] at h
  --> h : … - … * (√(a / π) ^ 3 * (∫ (a_1 : Space), ga a P a_1 * w a_1) ^ 2) ≤ …
  rw [← sub_le_iff_le_add', le_div_iff₀ (by positivity)]
  --> ⊢ ((∫ (x : Space), ga a P x * w x ^ 2) - √(a / π) ^ 3 * ip (ga a P) w ^ 2) * (2 * a) ≤ ∫ (x : Space), ga a P x * gradSq w x
  simp only [Nat.cast_one, Matrix.cons_val, Nat.cast_zero] at h
  --> h : (2 * a * 1 * …) - 2 * a * (1 - 0 - 0 - 0) * … ≤ …
  unfold ip
  --> ⊢ ((∫ (x : Space), ga a P x * w x ^ 2) - √(a / π) ^ 3 * (∫ (y : Space), ga a P y * w y) ^ 2) * (2 * a) ≤ …
  unfold ga at h ⊢
  --> h : … - 2 * a * (1 - 0 - 0 - 0) * (√(a / π) ^ 3 * (∫ (a_1 : Space), rexp (-a * ‖a_1 - pt P‖ ^ 2) * w a_1) ^ 2) ≤ …
  --> ⊢ ((∫ (x : Space), rexp (-a * ‖x - pt P‖ ^ 2) * w x ^ 2) - √(a / π) ^ 3 * (∫ (y : Space), rexp (-a * ‖y - pt P‖ ^ 2) * w y) ^ 2) * (2 * a) ≤ ∫ (x : Space), rexp (-a * ‖x - pt P‖ ^ 2) * gradSq w x
  linarith
end QM
end
end

-- Module HF
def HF.Facts : Prop :=
  (∀ «p» : ℕ, «p» < (Numerics.«hn») → ((0 : ℝ) < (Numerics.«ha» «p»))) ∧
  (∀ «i» : ℕ, «i» < (17 : ℕ) → ((0 : ℝ) < (Numerics.«hW» «i» «i»))) ∧
  (((((∑ «a» ∈ Finset.range (12 : ℕ), (∑ «b» ∈ Finset.range «a», (((Numerics.«nZ» «a») * (Numerics.«nZ» «b»)) / (Real.sqrt (∑ «k» ∈ Finset.range (3 : ℕ), (((Numerics.«nX» «a» «k») - (Numerics.«nX» «b» «k»)) ^ (2 : ℕ))))))) + (∑ «p» ∈ Finset.range (Numerics.«hn»), (∑ «q» ∈ Finset.range (Numerics.«hn»), (((Numerics.«hD» «p» «q») + (Numerics.«hD» «p» «q»)) * (Numerics.«hH» «p» «q»))))) + ((∑ «p» ∈ Finset.range (Numerics.«hn»), (∑ «q» ∈ Finset.range (Numerics.«hn»), (Numerics.«hE» «p» «q»))) / (2 : ℝ)))) ≤ (Numerics.«Eup»)) ∧
  True
section
/-! A Hartree-Fock upper bound on the molecule's energy. -/
noncomputable section
namespace QM
open Finset Real Numerics

theorem nuclei_eq : nuclei = nucleiOf 12 nZ nX := by
  simp [nuclei, nucleiOf, List.range_succ, nZ, nX, pick]

theorem dd_nonneg (P Q) : 0 ≤ dd P Q := by unfold dd; positivity

theorem soft_eq {m d : ℝ} (hm : 0 < m) (hd : 0 ≤ d) : soft m d = 2 * √m / √π * boys 0 (m * d) := by
  simp only [soft]
  --> ⊢ (if 1234567e-18 < d then erf (√m * √d) / √d else 2 * √m / √π * boys 0 (m * d)) = 2 * √m / √π * boys 0 (m * d)
  split_ifs with h
  --> h : 1234567e-18 < d  ⊢ erf (√m * √d) / √d = 2 * √m / √π * boys 0 (m * d)
  · have : 0 < d := by linarith
    rw [← softCoulomb_eq_erf _ (by positivity), softCoulomb_eq_boys, sq_sqrt hm.le, sq_sqrt hd]
  --> h : ¬1234567e-18 < d  ⊢ 2 * √m / √π * boys 0 (m * d) = 2 * √m / √π * boys 0 (m * d)
  · rfl

theorem coul_soft {a : ℝ} (h : 0 < a) (P Q) :
    ∫ x, 1 / ‖x - pt Q‖ * ga a P x = √(π / a) ^ 3 * soft a (dd P Q) := by
  rw [coul_ga h, soft_eq h (dd_nonneg _ _), pow_succ, sq_sqrt (by positivity), sqrt_div pi_pos.le]
  --> ⊢ 2 * π / a * boys 0 (a * dd P Q) = π / a * (√π / √a) * (2 * √a / √π * boys 0 (a * dd P Q))
  field_simp

theorem rep_soft {a b : ℝ} (h : 0 < a) (k : 0 < b) (P Q) : ∫ x, ∫ y, ga a P x * ga b Q y / ‖x - y‖ =
    √(π / a) ^ 3 * √(π / b) ^ 3 * soft (a * b / (a + b)) (dd P Q) := by
  rw [rep_ga h k, soft_eq (by positivity) (dd_nonneg _ _), pow_succ (√(π / a)), pow_succ (√(π / b)),
    sq_sqrt (by positivity), sq_sqrt (by positivity), sqrt_div (mul_pos h k).le, sqrt_mul h.le]
  --> ⊢ 2 * π ^ 2 * √(π / (a + b)) / (a * b) * boys 0 (a * b / (a + b) * dd P Q) = π / a * √(π / a) * (π / b * √(π / b)) * (2 * (√a * √b / √(a + b)) / √π * boys 0 (a * b / (a + b) * dd P Q))
  simp only [sqrt_div pi_pos.le]
  --> ⊢ 2 * π ^ 2 * (√π / √(a + b)) / (a * b) * boys 0 (a * b / (a + b) * dd P Q) = π / a * (√π / √a) * (π / b * (√π / √b)) * …
  generalize boys _ _ = B
  --> B : ℝ  ⊢ … * B = … * (2 * (√a * √b / √(a + b)) / √π * B)
  field_simp

theorem fold_add (p q) : (Numerics.fold p q : ℝ) + Numerics.fold q p = 2 := by
  norm_cast; unfold Numerics.fold; /-> ⊢ ((if q < p then 2 else if p = q then 1 else 0) + if p < q then 2 else if q = p then 1 else 0) = 2 -/ split_ifs <;> omega

theorem fold4 (n : ℕ) (D : ℕ → ℕ → ℝ) (g : ℕ → ℕ → ℕ → ℕ → ℝ) (hD : ∀ p q, D p q = D q p)
    (g1 : ∀ p q r s, g p q r s = g q p r s) (g2 : ∀ p q r s, g p q r s = g r s p q) :
    ∑ p ∈ range n, ∑ q ∈ range n, ∑ r ∈ range n, ∑ s ∈ range n,
      ((D p q + D p q) * (D r s + D r s) - D p s * D q r - D p s * D q r) * g p q r s =
    ∑ p ∈ range n, ∑ q ∈ range n, ∑ r ∈ range n, ∑ s ∈ range n,
      (Numerics.fold p q : ℝ) * Numerics.fold r s * Numerics.fold (p + q) (r + s) *
        ((4 * D p q * D r s - D p s * D q r - D p r * D q s) * g p q r s) := by
  let S (F : ℕ → ℕ → ℕ → ℕ → ℝ) := ∑ p ∈ range n, ∑ q ∈ range n, ∑ r ∈ range n, ∑ s ∈ range n, F p q r s
  have add (F G) : S (fun p q r s => F p q r s + G p q r s) = S F + S G := by simp only [S, sum_add_distrib]
  have s1 (F) : S (fun p q r s => F q p r s) = S F := sum_comm
  have s2 (F) : S (fun p q r s => F p q s r) = S F := sum_congr rfl fun _ _ => sum_congr rfl fun _ _ => sum_comm
  have s3 (F) : S (fun p q r s => F r s p q) = S F := by
    simpa only [sum_product] using
      sum_comm (s := range n ×ˢ range n) (t := range n ×ˢ range n) (f := fun a b => F b.1 b.2 a.1 a.2)
  have e1 (F G) (h : ∀ p q r s, F p q r s + F q p r s = G p q r s + G q p r s) : S F = S G := by
    have := add F fun p q r s => F q p r s
    --> this : (S fun p q r s => F p q r s + (fun p q r s => F q p r s) p q r s) = S F + S fun p q r s => F q p r s
    simp only [h] at this
    --> this : (S fun p q r s => G p q r s + G q p r s) = S F + S fun p q r s => F q p r s
    rw [add G, s1 F, s1 G] at this; /-> this : S G + S G = S F + S F -/ linarith
  have e2 (F G) (h : ∀ p q r s, F p q r s + F p q s r = G p q r s + G p q s r) : S F = S G := by
    have := add F fun p q r s => F p q s r
    --> this : (S fun p q r s => F p q r s + (fun p q r s => F p q s r) p q r s) = S F + S fun p q r s => F p q s r
    simp only [h] at this
    --> this : (S fun p q r s => G p q r s + G p q s r) = S F + S fun p q r s => F p q s r
    rw [add G, s2 F, s2 G] at this; linarith
  have e3 (F G) (h : ∀ p q r s, F p q r s + F r s p q = G p q r s + G r s p q) : S F = S G := by
    have := add F fun p q r s => F r s p q
    --> this : (S fun p q r s => F p q r s + (fun p q r s => F r s p q) p q r s) = S F + S fun p q r s => F r s p q
    simp only [h] at this
    --> this : (S fun p q r s => G p q r s + G r s p q) = S F + S fun p q r s => F r s p q
    rw [add G, s3 F, s3 G] at this; linarith
  let T (p q r s) := (4 * D p q * D r s - D p s * D q r - D p r * D q s) * g p q r s
  refine (e1 _ T fun p q r s => ?_).trans <| (e3 _ (fun p q r s => Numerics.fold (p + q) (r + s) * T p q r s)
    fun p q r s => ?_).trans <| (e2 _ (fun p q r s => Numerics.fold r s * Numerics.fold (p + q) (r + s) * T p q r s)
    fun p q r s => ?_).trans <| e1 _ _ fun p q r s => ?_
  --> p q r s : ℕ
  --> ⊢ … + ((D q p + D q p) * (D r s + D r s) - D q s * D p r - D q s * D p r) * g q p r s = T p q r s + T q p r s
  · simp only [T, hD q p, g1 q p]; /-> ⊢ … + ((D p q + D p q) * (D r s + D r s) - D q s * D p r - D q s * D p r) * g p q r s = (4 * D p q * D r s - D p s * D q r - D p r * D q s) * g p q r s + (4 * D p q * D r s - D q s * D p r - D q r * D p s) * g p q r s -/ ring
  --> p q r s : ℕ
  --> ⊢ T p q r s + T r s p q = ↑(Numerics.fold (p + q) (r + s)) * T p q r s + ↑(Numerics.fold (r + s) (p + q)) * T r s p q
  · have : T r s p q = T p q r s := by simp only [T, hD r q, hD s p, hD r p, hD s q, g2 r s p q]; /-> ⊢ (4 * D r s * D p q - D q r * D p s - D p r * D q s) * g p q r s = (4 * D p q * D r s - D p s * D q r - D p r * D q s) * g p q r s -/ ring
    rw [this, eq_sub_of_add_eq (fold_add (p + q) (r + s))]; /-> ⊢ T p q r s + T p q r s = (2 - ↑(Numerics.fold (r + s) (p + q))) * T p q r s + ↑(Numerics.fold (r + s) (p + q)) * T p q r s -/ ring
  --> p q r s : ℕ
  --> ⊢ ↑(Numerics.fold (p + q) (r + s)) * T p q r s + ↑(Numerics.fold (p + q) (s + r)) * T p q s r = ↑(Numerics.fold r s) * ↑(Numerics.fold (p + q) (r + s)) * T p q r s + ↑(Numerics.fold s r) * ↑(Numerics.fold (p + q) (s + r)) * T p q s r
  · have : T p q s r = T p q r s := by simp only [T, hD s r, g2 p q, g1 s r]; /-> ⊢ (4 * D p q * D r s - D p r * D q s - D p s * D q r) * g r s p q = (4 * D p q * D r s - D p s * D q r - D p r * D q s) * g r s p q -/ ring
    rw [this, add_comm s r, eq_sub_of_add_eq (fold_add r s)]; /-> ⊢ … + ↑(Numerics.fold (p + q) (r + s)) * T p q r s = (2 - ↑(Numerics.fold s r)) * ↑(Numerics.fold (p + q) (r + s)) * T p q r s + ↑(Numerics.fold s r) * ↑(Numerics.fold (p + q) (r + s)) * T p q r s -/ ring
  --> p q r s : ℕ
  --> ⊢ ↑(Numerics.fold r s) * ↑(Numerics.fold (p + q) (r + s)) * T p q r s + ↑(Numerics.fold r s) * ↑(Numerics.fold (q + p) (r + s)) * T q p r s = … + ↑(Numerics.fold q p) * ↑(Numerics.fold r s) * ↑(Numerics.fold (q + p) (r + s)) * ((4 * D q p * D r s - D q s * D p r - D q r * D p s) * g q p r s)
  · simp only [T, hD q p, g1 q p, add_comm q p]
    --> ⊢ … * … + ↑(Numerics.fold r s) * ↑(Numerics.fold (p + q) (r + s)) * ((4 * D p q * D r s - D q s * D p r - D q r * D p s) * g p q r s) = ↑(Numerics.fold p q) * ↑(Numerics.fold r s) * ↑(Numerics.fold (p + q) (r + s)) * ((4 * D p q * D r s - D p s * D q r - D p r * D q s) * g p q r s) + … * ↑(Numerics.fold (p + q) (r + s)) * ((4 * D p q * D r s - D q s * D p r - D q r * D p s) * g p q r s)
    rw [eq_sub_of_add_eq (fold_add p q)]; /-> ⊢ … = (2 - ↑(Numerics.fold q p)) * ↑(Numerics.fold r s) * ↑(Numerics.fold (p + q) (r + s)) * … + … -/ ring

theorem hf_upper (h : HF.Facts) : (molecule 34 17 nuclei).groundEnergy ≤ Eup := by
  obtain ⟨pos, hw, le, -⟩ := h
  --> pos : ∀ p < hn, 0 < ha p;  hw : ∀ i < 17, 0 < hW i i
  --> le : ∑ a ∈ range 12, ∑ b ∈ range a, nZ a * nZ b / √(∑ k ∈ range 3, (nX a k - nX b k) ^ 2) + ∑ p ∈ range hn, ∑ q ∈ range hn, (hD p q + hD p q) * hH p q + (∑ p ∈ range hn, ∑ q ∈ range hn, hE p q) / 2 ≤ Eup
  let b (p : ℕ) : Space → ℝ := ga (ha p) (hP p)
  have hb : ∀ p < hn, Trial (b p) := fun p hp => trial_ga (pos p hp) _
  have ps {p q} (hp : p < hn) (hq : q < hn) : 0 < hs p q := add_pos (pos p hp) (pos q hq)
  have mul {p q} (hp : p < hn) (hq : q < hn) (x) : b p x * b q x = hK p q * ga (hs p q) (hM p q) x := ga_mul (ps hp hq) x
  have orb := orbitals_of_gramSchmidt (n := 17) (U := hU) hb hS hC hW (fun p hp q hq => ip_ga (ps hp hq))
    (fun j _ i _ => by rw [hW]) (fun i p => by rw [hU]) hw
  --> orb : Orbitals 17 (combine hn b hU)
  obtain ⟨t, pa, nr⟩ := occupy_spec (N := 34) orb orb rfl
  --> t : Trial (occupy 34 17 (combine hn b hU) (combine hn b hU))
  --> pa : Pauli 17 (occupy 34 17 (combine hn b hU) (combine hn b hU))
  --> nr : ∫ (x : Config 34), occupy 34 17 (combine hn b hU) (combine hn b hU) x ^ 2 = 1
  refine (regular_molecule 34 17 nuclei).groundEnergy_le ((smoothable_pauli 17).admits t pa) (by rw [nr]; norm_num) ?_
  --> ⊢ (molecule 34 17 nuclei).energy (occupy 34 17 (combine hn b hU) (combine hn b hU)) ≤ Eup * ∫ (x : Config 34), occupy 34 17 (combine hn b hU) (combine hn b hU) x ^ 2
  rw [nr, mul_one, ← form_self, (elements_molecule 34 17 nuclei).density hb (P := hD) (Q := hD) orb orb rfl
    (fun _ _ => rfl) (fun _ _ => rfl)]
  --> ⊢ nuclearRepulsion nuclei + ∑ p ∈ range hn, ∑ q ∈ range hn, (hD p q + hD p q) * form₁ (fun y => -(List.map (fun n => n.1 / ‖y - n.2‖) nuclei).sum) (b p) (b q) + (∑ p ∈ range hn, ∑ q ∈ range hn, ∑ r ∈ range hn, ∑ s ∈ range hn, ((hD p q + hD p q) * (hD r s + hD r s) - hD p s * hD q r - hD p s * hD q r) * ∫ (y : Space) (z : Space), (b p * b q) y * (b r * b s) z / ‖y - z‖) / 2 ≤ Eup
  refine le_trans (le_of_eq ?_) le
  --> ⊢ … = ∑ a ∈ range 12, ∑ b ∈ range a, nZ a * nZ b / √(∑ k ∈ range 3, (nX a k - nX b k) ^ 2) + ∑ p ∈ range hn, ∑ q ∈ range hn, (hD p q + hD p q) * hH p q + (∑ p ∈ range hn, ∑ q ∈ range hn, hE p q) / 2
  rw [nuclei_eq, nuclearRepulsion_nucleiOf]
  refine congrArg₂ _ (congrArg _ ?_) (congrArg (· / 2) ?_)
  --> ⊢ ∑ p ∈ range hn, ∑ q ∈ range hn, (hD p q + hD p q) * form₁ (fun y => -(List.map (fun n => n.1 / ‖y - n.2‖) (nucleiOf 12 nZ nX)).sum) (b p) (b q) = …
  · refine sum_congr rfl fun p hp => sum_congr rfl fun q hq => congrArg _ ?_
    --> p : ℕ;  hp : p ∈ range hn;  q : ℕ;  hq : q ∈ range hn
    --> ⊢ form₁ (fun y => -(List.map (fun n => n.1 / ‖y - n.2‖) (nucleiOf 12 nZ nX)).sum) (b p) (b q) = hH p q
    rw [mem_range] at hp hq
    --> hp : p < hn;  hq : q < hn
    have tp := hb p hp
    --> tp : Trial (b p)
    have tq := hb q hq
    --> tq : Trial (b q)
    simp only [sum_nucleiOf]
    --> ⊢ form₁ (fun y => -∑ x ∈ range 12, nZ x / ‖y - !₂[nX x 0, nX x 1, nX x 2]‖) (b p) (b q) = hH p q
    rw [form₁_eq (by fun_prop) tp tq]
    --> ⊢ ∑ k, (∫ (x : Space), pd (unit k) (b p) x * pd (unit k) (b q) x) / 2 + ∫ (x : Space), (-∑ x_1 ∈ range 12, nZ x_1 / ‖x - !₂[nX x_1 0, nX x_1 1, nX x_1 2]‖) * (b p x * b q x) = hH p q
    have k : ∑ k, ∫ x, pd (unit k) (b p) x * pd (unit k) (b q) x = _ := kf_ga (pos p hp) (pos q hq)
    --> k : ∑ k, ∫ (x : Space), pd (unit k) (b p) x * pd (unit k) (b q) x = 2 * (ha p * ha q / (ha p + ha q)) * (3 - 2 * (ha p * ha q / (ha p + ha q)) * dd (hP p) (hP q)) * ovl (ha p) (ha q) (hP p) (hP q)
    rw [← sum_div, k]
    --> ⊢ 2 * (ha p * ha q / (ha p + ha q)) * (3 - 2 * (ha p * ha q / (ha p + ha q)) * dd (hP p) (hP q)) * ovl (ha p) (ha q) (hP p) (hP q) / 2 + … = hH p q
    simp only [neg_mul, integral_neg, sum_mul]
    --> ⊢ … + -∫ (a : Space), ∑ i ∈ range 12, nZ i / ‖a - !₂[nX i 0, nX i 1, nX i 2]‖ * (b p a * b q a) = hH p q
    rw [integral_finsetSum _ (by intros; clear_value b; fun_prop), ← sub_eq_add_neg]
    --> ⊢ … - ∑ i ∈ range 12, ∫ (a : Space), … = hH p q
    refine congrArg₂ _ ?_ (sum_congr rfl fun a _ => ?_)
    --> ⊢ … = ha p * ha q / hs p q * (3 - 2 * (ha p * ha q / hs p q) * ∑ k ∈ range 3, (hP p k - hP q k) ^ 2) * hS p q
    · change _ = ha p * ha q / (ha p + ha q) * (3 - 2 * (ha p * ha q / (ha p + ha q)) * dd (hP p) (hP q)) *
        ovl (ha p) (ha q) (hP p) (hP q)
      --> ⊢ … = ha p * ha q / (ha p + ha q) * (3 - 2 * (ha p * ha q / (ha p + ha q)) * dd (hP p) (hP q)) * ovl (ha p) (ha q) (hP p) (hP q)
      ring
    --> a : ℕ;  x✝ : a ∈ range 12
    --> ⊢ ∫ (a_1 : Space), nZ a / ‖a_1 - !₂[nX a 0, nX a 1, nX a 2]‖ * (b p a_1 * b q a_1) = nZ a * hS p q * soft (hs p q) (∑ k ∈ range 3, (hM p q k - nX a k) ^ 2)
    · refine Eq.trans ?_ ((congrArg (nZ a * hK p q * ·) (coul_soft (ps hp hq) (hM p q) (nX a))).trans ?_)
      --> ⊢ … = nZ a * hK p q * ∫ (x : Space), 1 / ‖x - pt (nX a)‖ * ga (hs p q) (hM p q) x
      · simp only [← integral_const_mul, mul hp hq, pt]
        --> ⊢ ∫ (a_1 : Space), … * (hK p q * ga (hs p q) (hM p q) a_1) = ∫ (a_1 : Space), nZ a * hK p q * (1 / ‖a_1 - !₂[nX a 0, nX a 1, nX a 2]‖ * ga (hs p q) (hM p q) a_1)
        congr with x; /-> x : Space  ⊢ nZ a / ‖x - !₂[nX a 0, nX a 1, nX a 2]‖ * (hK p q * ga (hs p q) (hM p q) x) = nZ a * hK p q * (1 / ‖x - !₂[nX a 0, nX a 1, nX a 2]‖ * ga (hs p q) (hM p q) x) -/ ring
      --> ⊢ nZ a * hK p q * (√(π / hs p q) ^ 3 * soft (hs p q) (dd (hM p q) (nX a))) = …
      · simp only [hS, dd]; /-> ⊢ nZ a * hK p q * (√(π / hs p q) ^ 3 * …) = nZ a * (hK p q * √(π / hs p q) ^ 3) * soft (hs p q) (∑ k ∈ range 3, (hM p q k - nX a k) ^ 2) -/ ring
  --> ⊢ ∑ p ∈ range hn, … = ∑ p ∈ range hn, ∑ q ∈ range hn, hE p q
  · have sS (p q) : hs p q = hs q p := add_comm _ _
    have sd (P Q) : dd P Q = dd Q P := sum_congr rfl fun _ _ => by ring
    have sK (p q) : hS p q = hS q p := by
      change ovl _ _ (hP p) (hP q) = ovl _ _ (hP q) (hP p)
      --> ⊢ ovl (ha p) (ha q) (hP p) (hP q) = ovl (ha q) (ha p) (hP q) (hP p)
      rw [ovl, ovl, sd, add_comm, mul_comm (ha p)]
    have sM (p q) : hM p q = hM q p := by funext k; /-> k : ℕ  ⊢ hM p q k = hM q p k -/ simp only [hM, sS p q, add_comm]
    refine Eq.trans ?_ ((fold4 hn hD (fun p q r s => hS p q * hS r s *
      soft (hs p q * hs r s / (hs p q + hs r s)) (dd (hM p q) (hM r s))) (fun p q => by simp only [hD, mul_comm])
      (fun p q r s => by rw [sS p q, sK p q, sM p q])
      (fun p q r s => by rw [sd, mul_comm (hS p q), mul_comm (hs p q), add_comm])).trans ?_)
    --> ⊢ … = ∑ p ∈ range hn, ∑ q ∈ range hn, ∑ r ∈ range hn, ∑ s ∈ range hn, ((hD p q + hD p q) * (hD r s + hD r s) - hD p s * hD q r - hD p s * hD q r) * (hS p q * hS r s * soft (hs p q * hs r s / (hs p q + hs r s)) (dd (hM p q) (hM r s)))
    · refine sum_congr rfl fun p hp => sum_congr rfl fun q hq => sum_congr rfl fun r hr =>
        sum_congr rfl fun s hs' => congrArg _ ?_
      --> p : ℕ;  hp : p ∈ range hn;  q : ℕ;  hq : q ∈ range hn;  r : ℕ;  hr : r ∈ range hn;  s : ℕ
      --> hs' : s ∈ range hn  ⊢ … = hS p q * hS r s * …
      rw [mem_range] at hp hq hr hs'
      --> hp : p < hn;  hq : q < hn;  hr : r < hn;  hs' : s < hn
      refine Eq.trans ?_ ((congrArg (hK p q * hK r s * ·) (rep_soft (ps hp hq) (ps hr hs') (hM p q) (hM r s))).trans ?_)
      --> ⊢ … = hK p q * hK r s * ∫ (x : Space) (y : Space), ga (hs p q) (hM p q) x * ga (hs r s) (hM r s) y / ‖x - y‖
      · simp only [← integral_const_mul, Pi.mul_apply, mul hp hq, mul hr hs']
        --> ⊢ ∫ (y : Space) (z : Space), hK p q * ga (hs p q) (hM p q) y * (hK r s * ga (hs r s) (hM r s) z) / ‖y - z‖ = ∫ (a : Space) (a_1 : Space), hK p q * hK r s * (ga (hs p q) (hM p q) a * ga (hs r s) (hM r s) a_1 / ‖a - a_1‖)
        congr with x; congr with y; /-> x y : Space  ⊢ hK p q * ga (hs p q) (hM p q) x * (hK r s * ga (hs r s) (hM r s) y) / ‖x - y‖ = hK p q * hK r s * (ga (hs p q) (hM p q) x * ga (hs r s) (hM r s) y / ‖x - y‖) -/ ring
      --> ⊢ hK p q * hK r s * (√(π / hs p q) ^ 3 * √(π / hs r s) ^ 3 * …) = hS p q * hS r s * soft (hs p q * hs r s / (hs p q + hs r s)) (dd (hM p q) (hM r s))
      · simp only [hS]; /-> ⊢ … = hK p q * √(π / hs p q) ^ 3 * (hK r s * √(π / hs r s) ^ 3) * … -/ ring
    --> ⊢ ∑ p ∈ range hn, ∑ q ∈ range hn, ∑ r ∈ range hn, ∑ s ∈ range hn, ↑(Numerics.fold p q) * ↑(Numerics.fold r s) * ↑(Numerics.fold (p + q) (r + s)) * ((4 * hD p q * hD r s - hD p s * hD q r - hD p r * hD q s) * (hS p q * hS r s * soft (hs p q * hs r s / (hs p q + hs r s)) (dd (hM p q) (hM r s)))) = …
    · refine sum_congr rfl fun p _ => sum_congr rfl fun q _ => ?_
      --> p : ℕ;  x✝¹ : p ∈ range hn;  q : ℕ;  x✝ : q ∈ range hn
      --> ⊢ ∑ r ∈ range hn, ∑ s ∈ range hn, ↑(Numerics.fold p q) * ↑(Numerics.fold r s) * ↑(Numerics.fold (p + q) (r + s)) * ((4 * hD p q * hD r s - hD p s * hD q r - hD p r * hD q s) * (hS p q * hS r s * soft (hs p q * hs r s / (hs p q + hs r s)) (dd (hM p q) (hM r s)))) = hE p q
      unfold hE
      --> ⊢ … = if p < q then 0 else ∑ r ∈ range hn, ∑ s ∈ range hn, hF p q r s
      split_ifs with h
      --> h : p < q
      --> ⊢ ∑ r ∈ range hn, ∑ s ∈ range hn, ↑(Numerics.fold p q) * ↑(Numerics.fold r s) * ↑(Numerics.fold (p + q) (r + s)) * ((4 * hD p q * hD r s - hD p s * hD q r - hD p r * hD q s) * (hS p q * hS r s * soft (hs p q * hs r s / (hs p q + hs r s)) (dd (hM p q) (hM r s)))) = 0
      · have : Numerics.fold p q = 0 := by unfold Numerics.fold; /-> ⊢ (if q < p then 2 else if p = q then 1 else 0) = 0 -/ split_ifs <;> omega
        simp [this]
      --> h : ¬p < q
      --> ⊢ ∑ r ∈ range hn, ∑ s ∈ range hn, ↑(Numerics.fold p q) * ↑(Numerics.fold r s) * ↑(Numerics.fold (p + q) (r + s)) * ((4 * hD p q * hD r s - hD p s * hD q r - hD p r * hD q s) * (hS p q * hS r s * soft (hs p q * hs r s / (hs p q + hs r s)) (dd (hM p q) (hM r s)))) = ∑ r ∈ range hn, ∑ s ∈ range hn, hF p q r s
      · refine sum_congr rfl fun r _ => sum_congr rfl fun s _ => ?_
        --> r : ℕ;  x✝¹ : r ∈ range hn;  s : ℕ;  x✝ : s ∈ range hn  ⊢ … = hF p q r s
        simp only [hF, ← Nat.cast_mul]
        --> ⊢ ↑(Numerics.fold p q * Numerics.fold r s * Numerics.fold (p + q) (r + s)) * … = if Numerics.fold p q * Numerics.fold r s * Numerics.fold (p + q) (r + s) = 0 then 0 else ↑(Numerics.fold p q * Numerics.fold r s * Numerics.fold (p + q) (r + s)) * hT p q r s
        split_ifs with h
        --> h : Numerics.fold p q * Numerics.fold r s * Numerics.fold (p + q) (r + s) = 0
        --> ⊢ ↑(Numerics.fold p q * Numerics.fold r s * Numerics.fold (p + q) (r + s)) * ((4 * hD p q * hD r s - hD p s * hD q r - hD p r * hD q s) * (hS p q * hS r s * soft (hs p q * hs r s / (hs p q + hs r s)) (dd (hM p q) (hM r s)))) = 0
        · rw [h]; /-> ⊢ ↑0 * ((4 * hD p q * hD r s - hD p s * hD q r - hD p r * hD q s) * (hS p q * hS r s * soft (hs p q * hs r s / (hs p q + hs r s)) (dd (hM p q) (hM r s)))) = 0 -/ simp
        --> h : ¬Numerics.fold p q * Numerics.fold r s * Numerics.fold (p + q) (r + s) = 0
        --> ⊢ ↑(Numerics.fold p q * Numerics.fold r s * Numerics.fold (p + q) (r + s)) * ((4 * hD p q * hD r s - hD p s * hD q r - hD p r * hD q s) * (hS p q * hS r s * soft (hs p q * hs r s / (hs p q + hs r s)) (dd (hM p q) (hM r s)))) = ↑(Numerics.fold p q * Numerics.fold r s * Numerics.fold (p + q) (r + s)) * hT p q r s
        · rfl
end QM
end
end

-- Module Pw
section
/-! A sum of Gaussians is nonnegative in all of space, from checks on a tree of grids. -/
noncomputable section
namespace QM
open Finset Real

def co (x : Space) (k : ℕ) : ℝ := if k = 0 then x 0 else if k = 1 then x 1 else x 2

/-- A Gaussian with an exponent for each axis. -/
def ge (a c : ℕ → ℝ) (x : ℕ → ℝ) : ℝ := exp (-∑ k ∈ range 3, a k * (x k - c k) ^ 2)

theorem ge_prod (a c x) : ge a c x =
    exp (-(a 0 * (x 0 - c 0) ^ 2)) * exp (-(a 1 * (x 1 - c 1) ^ 2)) * exp (-(a 2 * (x 2 - c 2) ^ 2)) := by
  simp only [ge, sum3, neg_add, exp_add]

theorem hoeff {s : ℝ} (h0 : 0 ≤ s) (h1 : s ≤ 1) (x y : ℝ) :
    (1 - s) * exp x + s * exp y ≤ exp ((1 - s) * x + s * y + (y - x) ^ 2 / 8) := …  -- left out, as it's proved elsewhere

def nodeF (c a p t h : ℝ) : ℝ :=
  exp (-(a * (t - p) ^ 2) + if c < 0 then a * h ^ 2 / 4 else -((a * h * (2 * |t - p| + h)) ^ 2 / 8))

theorem node_up {c a s : ℝ} (hc : c < 0) (ha : 0 ≤ a) (h0 : 0 ≤ s) (h1 : s ≤ 1) (p t h : ℝ) :
    exp (-(a * (t + s * h - p) ^ 2)) ≤ (1 - s) * nodeF c a p t h + s * nodeF c a p (t + h) h := by
  simp only [nodeF, if_pos hc]
  --> ⊢ rexp (-(a * (t + s * h - p) ^ 2)) ≤ (1 - s) * rexp (-(a * (t - p) ^ 2) + a * h ^ 2 / 4) + s * rexp (-(a * (t + h - p) ^ 2) + a * h ^ 2 / 4)
  refine le_trans (exp_le_exp.2 ?_) (convexOn_exp.2 trivial trivial (sub_nonneg.2 h1) h0 (by ring))
  --> ⊢ -(a * (t + s * h - p) ^ 2) ≤ (1 - s) • … + s • …
  simp only [smul_eq_mul]
  --> ⊢ -(a * (t + s * h - p) ^ 2) ≤ (1 - s) * … + s * …
  linarith [mul_nonneg ha (sq_nonneg (h * (s - 1 / 2)))]

theorem node_lo {c a s h : ℝ} (hc : ¬c < 0) (hh : 0 ≤ h) (h0 : 0 ≤ s) (h1 : s ≤ 1) (p t : ℝ) :
    (1 - s) * nodeF c a p t h + s * nodeF c a p (t + h) h ≤ exp (-(a * (t + s * h - p) ^ 2) - a * h ^ 2 * (s * (1 - s))) := by
  simp only [nodeF, if_neg hc]
  --> ⊢ (1 - s) * rexp (-(a * (t - p) ^ 2) + -((a * h * (2 * |t - p| + h)) ^ 2 / 8)) + s * rexp (-(a * (t + h - p) ^ 2) + -((a * h * (2 * |t + h - p| + h)) ^ 2 / 8)) ≤ …
  have b (d : ℝ) (e : |2 * (t - p) + h| ≤ 2 * |d| + h) : (a * h * (2 * (t - p) + h)) ^ 2 ≤ (a * h * (2 * |d| + h)) ^ 2 := by
    rw [mul_pow, mul_pow (a * h), ← sq_abs (2 * (t - p) + h)]; /-> ⊢ (a * h) ^ 2 * |2 * (t - p) + h| ^ 2 ≤ (a * h) ^ 2 * (2 * |d| + h) ^ 2 -/ gcongr
  have b0 := b (t - p) (by grind)
  --> b0 : (a * h * (2 * (t - p) + h)) ^ 2 ≤ (a * h * (2 * |t - p| + h)) ^ 2
  have b1 := b (t + h - p) (by grind)
  --> b1 : (a * h * (2 * (t - p) + h)) ^ 2 ≤ (a * h * (2 * |t + h - p| + h)) ^ 2
  have s1 := sub_nonneg.2 h1
  --> s1 : 0 ≤ 1 - s
  refine le_trans ?_ ((hoeff h0 h1 (-(a * (t - p) ^ 2) - (a * h * (2 * (t - p) + h)) ^ 2 / 8)
    (-(a * (t + h - p) ^ 2) - (a * h * (2 * (t - p) + h)) ^ 2 / 8)).trans_eq (by congr 1; /-> ⊢ (1 - s) * (-(a * (t - p) ^ 2) - (a * h * (2 * (t - p) + h)) ^ 2 / 8) + s * (-(a * (t + h - p) ^ 2) - (a * h * (2 * (t - p) + h)) ^ 2 / 8) + (-(a * (t + h - p) ^ 2) - (a * h * (2 * (t - p) + h)) ^ 2 / 8 - (-(a * (t - p) ^ 2) - (a * h * (2 * (t - p) + h)) ^ 2 / 8)) ^ 2 / 8 = -(a * (t + s * h - p) ^ 2) - a * h ^ 2 * (s * (1 - s)) -/ ring))
  --> ⊢ … ≤ (1 - s) * rexp (-(a * (t - p) ^ 2) - (a * h * (2 * (t - p) + h)) ^ 2 / 8) + s * rexp (-(a * (t + h - p) ^ 2) - (a * h * (2 * (t - p) + h)) ^ 2 / 8)
  gcongr (1 - s) * exp ?_ + s * exp ?_ <;> linarith

def lowF (c : ℝ) (a p lo hi : ℕ → ℝ) : ℝ :=
  if |c| < 0.00000000000001 then -0.00000000000001 else
  if c < 0 then c * exp (-∑ k ∈ range 3, a k * max 0 (max (lo k - p k) (p k - hi k)) ^ 2)
  else c * exp (-∑ k ∈ range 3, a k * max (hi k - p k) (p k - lo k) ^ 2)

theorem lowF_le {a lo hi x : ℕ → ℝ} (ha : ∀ k < 3, 0 ≤ a k) (hx : ∀ k < 3, lo k ≤ x k ∧ x k ≤ hi k) (c p) :
    lowF c a p lo hi ≤ c * ge a p x := by
  unfold lowF
  --> ⊢ (if |c| < 1e-14 then -1e-14 else if c < 0 then c * rexp (-∑ k ∈ range 3, a k * max 0 (max (lo k - p k) (p k - hi k)) ^ 2) else c * rexp (-∑ k ∈ range 3, a k * max (hi k - p k) (p k - lo k) ^ 2)) ≤ c * ge a p x
  split_ifs with h1 h2
  --> h1 : |c| < 1e-14  ⊢ -1e-14 ≤ c * ge a p x
  · have : ge a p x ≤ 1 := exp_le_one_iff.2 (neg_nonpos.2 (sum_nonneg fun k hk =>
      mul_nonneg (ha k (mem_range.1 hk)) (sq_nonneg _)))
    have : 0 < ge a p x := exp_pos _
    nlinarith [(abs_lt.1 h1).1]
  --> h1 : ¬|c| < 1e-14;  h2 : c < 0
  --> ⊢ c * rexp (-∑ k ∈ range 3, a k * max 0 (max (lo k - p k) (p k - hi k)) ^ 2) ≤ c * ge a p x
  · refine mul_le_mul_of_nonpos_left (exp_le_exp.2 (neg_le_neg (sum_le_sum fun k hk => ?_))) h2.le
    --> k : ℕ;  hk : k ∈ range 3  ⊢ a k * max 0 (max (lo k - p k) (p k - hi k)) ^ 2 ≤ a k * (x k - p k) ^ 2
    have := hx k (mem_range.1 hk)
    --> this : lo k ≤ x k ∧ x k ≤ hi k
    exact mul_le_mul_of_nonneg_left (sq_le_sq.2 (by grind)) (ha k (mem_range.1 hk))
  --> h1 : ¬|c| < 1e-14;  h2 : ¬c < 0
  --> ⊢ c * rexp (-∑ k ∈ range 3, a k * max (hi k - p k) (p k - lo k) ^ 2) ≤ c * ge a p x
  · refine mul_le_mul_of_nonneg_left (exp_le_exp.2 (neg_le_neg (sum_le_sum fun k hk => ?_))) (not_lt.1 h2)
    --> k : ℕ;  hk : k ∈ range 3  ⊢ a k * (x k - p k) ^ 2 ≤ a k * max (hi k - p k) (p k - lo k) ^ 2
    have := hx k (mem_range.1 hk)
    --> this : lo k ≤ x k ∧ x k ≤ hi k
    exact mul_le_mul_of_nonneg_left (sq_le_sq.2 (by grind)) (ha k (mem_range.1 hk))

theorem exists_cell {n : ℕ} {t : ℝ} (hn : 0 < n) (h0 : 0 ≤ t) (h1 : t ≤ n) :
    ∃ i < n, ∃ s : ℝ, 0 ≤ s ∧ s ≤ 1 ∧ t = (i : ℕ) + s := by
  obtain ⟨i, hi, a, b⟩ := exists_mesh_cell (x := t) (fun i => (i : ℝ)) hn ⟨by simpa, h1⟩
  --> i : ℕ;  hi : i < n;  a : ↑i ≤ t;  b : t ≤ ↑(i + 1)
  push_cast at b
  --> b : t ≤ ↑i + 1
  exact ⟨i, hi, t - i, by linarith, by linarith, by ring⟩

def gridF (c : ℝ) (a p lo hi : ℕ → ℝ) (n : ℕ → ℕ) (k i : ℕ) : ℝ :=
  nodeF c (a k) (p k) (lo k + i * ((hi k - lo k) / n k)) ((hi k - lo k) / n k)

theorem block_le {J L : ℕ} {c lo hi x : ℕ → ℝ} {a p : ℕ → ℕ → ℝ} {n ix : ℕ → ℕ} {B : ℝ}
    (ha : ∀ j < J, ∀ k < 3, 0 ≤ a j k) (hn : ∀ k < 3, 0 < n k ∧ lo k < hi k)
    (h1 : ∀ l < L, ix l < J) (h2 : ∀ l < L - 1, ix l < ix (l + 1))
    (h : ∀ i0 < n 0 + 1, ∀ i1 < n 1 + 1, ∀ i2 < n 2 + 1, B - ∑ j ∈ range J, lowF (c j) (a j) (p j) lo hi +
      ∑ l ∈ range L, lowF (c (ix l)) (a (ix l)) (p (ix l)) lo hi ≤
      ∑ l ∈ range L, c (ix l) * gridF (c (ix l)) (a (ix l)) (p (ix l)) lo hi n 0 i0 *
        gridF (c (ix l)) (a (ix l)) (p (ix l)) lo hi n 1 i1 * gridF (c (ix l)) (a (ix l)) (p (ix l)) lo hi n 2 i2)
    (hx : ∀ k < 3, lo k ≤ x k ∧ x k ≤ hi k) : B ≤ ∑ j ∈ range J, c j * ge (a j) (p j) x := by
  have ax (k) (hk : k < 3) : ∃ i < n k, ∃ s : ℝ, 0 ≤ s ∧ s ≤ 1 ∧ ∀ j < J, ∀ v,
      v = (1 - s) * gridF (c j) (a j) (p j) lo hi n k i + s * gridF (c j) (a j) (p j) lo hi n k (i + 1) →
      0 ≤ v ∧ (c j < 0 → exp (-(a j k * (x k - p j k) ^ 2)) ≤ v) ∧ (¬c j < 0 → v ≤ exp (-(a j k * (x k - p j k) ^ 2))) := by
    obtain ⟨n0, lh⟩ := hn k hk
    --> n0 : 0 < n k;  lh : lo k < hi k
    have n1 : (0 : ℝ) < n k := by positivity
    have hp : 0 < (hi k - lo k) / n k := div_pos (by linarith) n1
    obtain ⟨i, hi', s, s0, s1, e⟩ := exists_cell (t := (x k - lo k) / ((hi k - lo k) / n k)) n0
      (div_nonneg (by linarith [(hx k hk).1]) hp.le) (by rw [div_le_iff₀ hp, mul_div_cancel₀ _ n1.ne']; /-> ⊢ x k - lo k ≤ hi k - lo k -/ linarith [(hx k hk).2])
    --> i : ℕ;  hi' : i < n k;  s : ℝ;  s0 : 0 ≤ s;  s1 : s ≤ 1
    --> e : (x k - lo k) / ((hi k - lo k) / ↑(n k)) = ↑i + s
    refine ⟨i, hi', s, s0, s1, ?_⟩
    --> ⊢ ∀ j < J, ∀ (v : ℝ), v = (1 - s) * gridF (c j) (a j) (p j) lo hi n k i + s * gridF (c j) (a j) (p j) lo hi n k (i + 1) → 0 ≤ v ∧ (c j < 0 → rexp (-(a j k * (x k - p j k) ^ 2)) ≤ v) ∧ (¬c j < 0 → v ≤ rexp (-(a j k * (x k - p j k) ^ 2)))
    rintro j hj _ rfl
    --> j : ℕ;  hj : j < J
    --> ⊢ 0 ≤ … ∧ (c j < 0 → rexp (-(a j k * (x k - p j k) ^ 2)) ≤ (1 - s) * gridF (c j) (a j) (p j) lo hi n k i + s * gridF (c j) (a j) (p j) lo hi n k (i + 1)) ∧ (¬c j < 0 → (1 - s) * gridF (c j) (a j) (p j) lo hi n k i + s * gridF (c j) (a j) (p j) lo hi n k (i + 1) ≤ rexp (-(a j k * (x k - p j k) ^ 2)))
    simp only [gridF]
    generalize (hi k - lo k) / n k = d at hp e
    --> d : ℝ;  hp : 0 < d;  e : (x k - lo k) / d = ↑i + s  ⊢ (long)
    rw [div_eq_iff hp.ne'] at e
    --> e : x k - lo k = (↑i + s) * d  ⊢ (long)
    rw [show x k = lo k + i * d + s * d by linarith, show lo k + (i + 1 : ℕ) * d = lo k + i * d + d by push_cast; /-> ⊢ lo k + (↑i + 1) * d = lo k + ↑i * d + d -/ ring]
    have := sub_nonneg.2 s1
    --> this : 0 ≤ 1 - s  ⊢ (long)
    have := ha j hj k hk
    --> this : 0 ≤ a j k  ⊢ (long)
    exact ⟨by unfold nodeF; positivity, fun hc => node_up hc this s0 s1 _ _ _,
      fun hc => (node_lo hc hp.le s0 s1 _ _).trans (exp_le_exp.2 (sub_le_self _ (by positivity)))⟩
  obtain ⟨i0, b0, s0, p0, q0, r0⟩ := ax 0 (by norm_num)
  --> i0 : ℕ;  b0 : i0 < n 0;  s0 : ℝ;  p0 : 0 ≤ s0;  q0 : s0 ≤ 1
  --> r0 : ∀ j < J, ∀ (v : ℝ), v = (1 - s0) * gridF (c j) (a j) (p j) lo hi n 0 i0 + s0 * gridF (c j) (a j) (p j) lo hi n 0 (i0 + 1) → 0 ≤ v ∧ (c j < 0 → rexp (-(a j 0 * (x 0 - p j 0) ^ 2)) ≤ v) ∧ (¬c j < 0 → v ≤ rexp (-(a j 0 * (x 0 - p j 0) ^ 2)))
  obtain ⟨i1, b1, s1, p1, q1, r1⟩ := ax 1 (by norm_num)
  --> i1 : ℕ;  b1 : i1 < n 1;  s1 : ℝ;  p1 : 0 ≤ s1;  q1 : s1 ≤ 1
  --> r1 : ∀ j < J, ∀ (v : ℝ), v = (1 - s1) * gridF (c j) (a j) (p j) lo hi n 1 i1 + s1 * gridF (c j) (a j) (p j) lo hi n 1 (i1 + 1) → 0 ≤ v ∧ (c j < 0 → rexp (-(a j 1 * (x 1 - p j 1) ^ 2)) ≤ v) ∧ (¬c j < 0 → v ≤ rexp (-(a j 1 * (x 1 - p j 1) ^ 2)))
  obtain ⟨i2, b2, s2, p2, q2, r2⟩ := ax 2 (by norm_num)
  --> i2 : ℕ;  b2 : i2 < n 2;  s2 : ℝ;  p2 : 0 ≤ s2;  q2 : s2 ≤ 1
  --> r2 : ∀ j < J, ∀ (v : ℝ), v = (1 - s2) * gridF (c j) (a j) (p j) lo hi n 2 i2 + s2 * gridF (c j) (a j) (p j) lo hi n 2 (i2 + 1) → 0 ≤ v ∧ (c j < 0 → rexp (-(a j 2 * (x 2 - p j 2) ^ 2)) ≤ v) ∧ (¬c j < 0 → v ≤ rexp (-(a j 2 * (x 2 - p j 2) ^ 2)))
  have mono : ∀ m < L, ∀ l < m, ix l < ix m := by
    intro m
    --> m : ℕ  ⊢ m < L → ∀ l < m, ix l < ix m
    induction m with
    --> ⊢ 0 < L → ∀ l < 0, ix l < ix 0
    | zero => simp
    | succ m ih =>
      --> ih : m < L → ∀ l < m, ix l < ix m  ⊢ m + 1 < L → ∀ l < m + 1, ix l < ix (m + 1)
      intro hm l hl
      --> hm : m + 1 < L;  l : ℕ;  hl : l < m + 1
      have := h2 m (by omega)
      --> this : ix m < ix (m + 1)
      rcases Nat.lt_succ_iff_lt_or_eq.1 hl with e | rfl
      --> e : l < m
      · exact (ih (by omega) l e).trans this
      --> ih : l < L → ∀ l_1 < l, ix l_1 < ix l;  hm : l + 1 < L;  hl : l < l + 1;  this : ix l < ix (l + 1)
      --> ⊢ ix l < ix (l + 1)
      · exact this
  have sub : ∑ l ∈ range L, (c (ix l) * ge (a (ix l)) (p (ix l)) x - lowF (c (ix l)) (a (ix l)) (p (ix l)) lo hi) ≤
      ∑ j ∈ range J, (c j * ge (a j) (p j) x - lowF (c j) (a j) (p j) lo hi) := by
    rw [← sum_image (g := ix) (f := fun j => c j * ge (a j) (p j) x - lowF (c j) (a j) (p j) lo hi)
      (StrictMonoOn.injOn fun l _ m hm e => mono m (mem_range.1 hm) l e)]
    --> ⊢ ∑ x_1 ∈ image ix (range L), (c x_1 * ge (a x_1) (p x_1) x - lowF (c x_1) (a x_1) (p x_1) lo hi) ≤ …
    exact sum_le_sum_of_subset_of_nonneg (image_subset_iff.2 (by simpa using h1))
      fun j hj _ => sub_nonneg.2 (lowF_le (ha j (mem_range.1 hj)) hx _ _)
  rw [sum_sub_distrib, sum_sub_distrib] at sub
  --> sub : ∑ x_1 ∈ range L, c (ix x_1) * ge (a (ix x_1)) (p (ix x_1)) x - ∑ x ∈ range L, lowF (c (ix x)) (a (ix x)) (p (ix x)) lo hi ≤ ∑ x_1 ∈ range J, c x_1 * ge (a x_1) (p x_1) x - ∑ x ∈ range J, lowF (c x) (a x) (p x) lo hi
  generalize hb : B - ∑ j ∈ range J, lowF (c j) (a j) (p j) lo hi +
    ∑ l ∈ range L, lowF (c (ix l)) (a (ix l)) (p (ix l)) lo hi = b at h
  --> b : ℝ
  --> hb : B - ∑ j ∈ range J, lowF (c j) (a j) (p j) lo hi + ∑ l ∈ range L, lowF (c (ix l)) (a (ix l)) (p (ix l)) lo hi = b
  --> h : ∀ i0 < n 0 + 1, ∀ i1 < n 1 + 1, ∀ i2 < n 2 + 1, b ≤ …
  suffices b ≤ ∑ l ∈ range L, c (ix l) * ge (a (ix l)) (p (ix l)) x by linarith
  have av {f g : ℕ → ℝ} {s : ℝ} (s0 : 0 ≤ s) (s1 : s ≤ 1) (hf : b ≤ ∑ l ∈ range L, f l) (hg : b ≤ ∑ l ∈ range L, g l) :
      b ≤ ∑ l ∈ range L, ((1 - s) * f l + s * g l) := by
    rw [sum_add_distrib, ← mul_sum, ← mul_sum]
    --> ⊢ b ≤ (1 - s) * ∑ i ∈ range L, f i + s * ∑ i ∈ range L, g i
    linear_combination mul_le_mul_of_nonneg_left hf (sub_nonneg.2 s1) + mul_le_mul_of_nonneg_left hg s0
  have k2 (i hi j hj) := av p2 q2 (h i hi j hj i2 (by omega)) (h i hi j hj (i2 + 1) (by omega))
  --> k2 : ∀ i < n 0 + 1, ∀ j < n 1 + 1, b ≤ ∑ l ∈ range L, ((1 - s2) * (c (ix l) * gridF (c (ix l)) (a (ix l)) (p (ix l)) lo hi n 0 i * gridF (c (ix l)) (a (ix l)) (p (ix l)) lo hi n 1 j * gridF (c (ix l)) (a (ix l)) (p (ix l)) lo hi n 2 i2) + s2 * (c (ix l) * gridF (c (ix l)) (a (ix l)) (p (ix l)) lo hi n 0 i * gridF (c (ix l)) (a (ix l)) (p (ix l)) lo hi n 1 j * gridF (c (ix l)) (a (ix l)) (p (ix l)) lo hi n 2 (i2 + 1)))
  have k1 (i hi) := av p1 q1 (k2 i hi i1 (by omega)) (k2 i hi (i1 + 1) (by omega))
  refine (av p0 q0 (k1 i0 (by omega)) (k1 (i0 + 1) (by omega))).trans (sum_le_sum fun l hl => ?_)
  --> l : ℕ;  hl : l ∈ range L  ⊢ (long)
  have hj := h1 l (mem_range.1 hl)
  --> hj : ix l < J  ⊢ (long)
  have key {c u v w e f g : ℝ} (a : 0 ≤ u ∧ (c < 0 → e ≤ u) ∧ (¬c < 0 → u ≤ e)) (b : 0 ≤ v ∧ (c < 0 → f ≤ v) ∧ (¬c < 0 → v ≤ f))
      (d : 0 ≤ w ∧ (c < 0 → g ≤ w) ∧ (¬c < 0 → w ≤ g)) (he : 0 < e) (hf : 0 < f) (hg : 0 < g) :
      c * (u * v * w) ≤ c * (e * f * g) := by
    have := a.1; have := b.1; have := d.1
    --> this✝¹ : 0 ≤ u;  this✝ : 0 ≤ v;  this : 0 ≤ w
    by_cases hc : c < 0
    --> hc : c < 0
    · exact mul_le_mul_of_nonpos_left (by gcongr; exacts [a.2.1 hc, b.2.1 hc, d.2.1 hc]) hc.le
    --> hc : ¬c < 0
    · exact mul_le_mul_of_nonneg_left (by gcongr; exacts [a.2.2 hc, b.2.2 hc, d.2.2 hc]) (not_lt.1 hc)
  rw [ge_prod]
  exact le_of_eq_of_le (by ring) (key (r0 _ hj _ rfl) (r1 _ hj _ rfl) (r2 _ hj _ rfl) (exp_pos _) (exp_pos _) (exp_pos _))

theorem tree_all {nB : ℕ} {tl ax tq : ℕ → ℕ} {lo hi : ℕ → ℕ → ℝ} {x : ℕ → ℝ} (P : ℕ → Prop)
    (leaf : ∀ b < nB, tl b = 0 → (∀ k < 3, lo b k ≤ x k ∧ x k ≤ hi b k) → P (tq b))
    (node : ∀ b < nB, tl b = 0 ∨ b < tl b ∧ tl b + 1 < nB ∧ tq (tl b) = tq b ∧ tq (tl b + 1) = tq b ∧
      ∀ k < 3, lo (tl b) k ≤ lo b k ∧ hi b k ≤ hi (tl b + 1) k ∧
        (k = ax b ∧ lo (tl b + 1) k ≤ hi (tl b) k ∨ hi b k ≤ hi (tl b) k ∧ lo (tl b + 1) k ≤ lo b k)) :
    ∀ b < nB, (∀ k < 3, lo b k ≤ x k ∧ x k ≤ hi b k) → P (tq b) := by
  intro b
  --> b : ℕ  ⊢ b < nB → (∀ k < 3, lo b k ≤ x k ∧ x k ≤ hi b k) → P (tq b)
  induction' h : nB - b using Nat.strong_induction_on with m ih generalizing b
  --> m : ℕ
  --> ih : ∀ m_1 < m, ∀ (b : ℕ), nB - b = m_1 → b < nB → (∀ k < 3, lo b k ≤ x k ∧ x k ≤ hi b k) → P (tq b)
  --> h : nB - b = m
  intro hb hx
  --> hb : b < nB;  hx : ∀ k < 3, lo b k ≤ x k ∧ x k ≤ hi b k
  rcases node b hb with e | ⟨h1, h2, h3, h4, h5⟩
  --> e : tl b = 0
  · exact leaf b hb e hx
  --> h1 : b < tl b;  h2 : tl b + 1 < nB;  h3 : tq (tl b) = tq b;  h4 : tq (tl b + 1) = tq b
  --> h5 : ∀ k < 3, lo (tl b) k ≤ lo b k ∧ hi b k ≤ hi (tl b + 1) k ∧ (k = ax b ∧ lo (tl b + 1) k ≤ hi (tl b) k ∨ hi b k ≤ hi (tl b) k ∧ lo (tl b + 1) k ≤ lo b k)
  by_cases c : x (ax b) ≤ hi (tl b) (ax b)
  --> c : x (ax b) ≤ hi (tl b) (ax b)
  · refine h3 ▸ ih _ (by omega) (tl b) rfl (by omega) fun k hk => ?_
    --> k : ℕ;  hk : k < 3  ⊢ lo (tl b) k ≤ x k ∧ x k ≤ hi (tl b) k
    have := hx k hk
    --> this : lo b k ≤ x k ∧ x k ≤ hi b k
    rcases h5 k hk with ⟨u, v, ⟨rfl, w⟩ | ⟨w, z⟩⟩ <;> constructor <;> linarith
  --> c : ¬x (ax b) ≤ hi (tl b) (ax b)
  · refine h4 ▸ ih _ (by omega) (tl b + 1) rfl (by omega) fun k hk => ?_
    --> k : ℕ;  hk : k < 3  ⊢ lo (tl b + 1) k ≤ x k ∧ x k ≤ hi (tl b + 1) k
    have := hx k hk
    --> this : lo b k ≤ x k ∧ x k ≤ hi b k
    rcases h5 k hk with ⟨u, v, ⟨rfl, w⟩ | ⟨w, z⟩⟩ <;> constructor <;> linarith

def tailF (a p : ℕ → ℝ) : ℝ := ∑ k ∈ range 3, if 0 < a k then exp (-(a k * max 0 (65536 - |p k|) ^ 2)) else 0

theorem box_all {J : ℕ} {c : ℕ → ℝ} {a p : ℕ → ℕ → ℝ} (ha : ∀ j < J, ∀ k < 3, 0 ≤ a j k)
    (h : ∀ x : ℕ → ℝ, (∀ k < 3, -65536 ≤ x k ∧ x k ≤ 65536) →
      ∑ j ∈ range J, |c j| * tailF (a j) (p j) ≤ ∑ j ∈ range J, c j * ge (a j) (p j) x) (x) :
    0 ≤ ∑ j ∈ range J, c j * ge (a j) (p j) x := by
  let y (k) := max (-65536) (min 65536 (x k))
  refine (sub_nonneg.2 (h y fun k _ => by grind)).trans ?_
  --> ⊢ ∑ j ∈ range J, c j * ge (a j) (p j) y - ∑ j ∈ range J, |c j| * tailF (a j) (p j) ≤ …
  rw [← sum_sub_distrib]
  --> ⊢ ∑ x ∈ range J, (c x * ge (a x) (p x) y - |c x| * tailF (a x) (p x)) ≤ ∑ j ∈ range J, c j * ge (a j) (p j) x
  refine sum_le_sum fun j hj => ?_
  --> j : ℕ;  hj : j ∈ range J
  --> ⊢ c j * ge (a j) (p j) y - |c j| * tailF (a j) (p j) ≤ c j * ge (a j) (p j) x
  have one (k) (hk : k < 3) : |exp (-(a j k * (y k - p j k) ^ 2)) - exp (-(a j k * (x k - p j k) ^ 2))| ≤
      if 0 < a j k then exp (-(a j k * max 0 (65536 - |p j k|) ^ 2)) else 0 := by
    split_ifs with pos
    --> pos : 0 < a j k
    --> ⊢ |rexp (-(a j k * (y k - p j k) ^ 2)) - rexp (-(a j k * (x k - p j k) ^ 2))| ≤ rexp (-(a j k * max 0 (65536 - |p j k|) ^ 2))
    · by_cases e : y k = x k
      --> e : y k = x k
      · simp [e, exp_nonneg]
      --> e : ¬y k = x k
      · refine abs_sub_le_of_nonneg_of_le (exp_nonneg _) ?_ (exp_nonneg _) ?_ <;>
          exact exp_le_exp.2 (neg_le_neg (mul_le_mul_of_nonneg_left (sq_le_sq.2 (by grind)) pos.le))
    --> pos : ¬0 < a j k  ⊢ |rexp (-(a j k * (y k - p j k) ^ 2)) - rexp (-(a j k * (x k - p j k) ^ 2))| ≤ 0
    · simp [le_antisymm (not_lt.1 pos) (ha j (mem_range.1 hj) k hk)]
  have le1 (k) (hk : k < 3) (t : ℝ) : |exp (-(a j k * t ^ 2))| ≤ 1 := by
    rw [abs_exp, exp_le_one_iff, neg_nonpos]; /-> ⊢ 0 ≤ a j k * t ^ 2 -/ exact mul_nonneg (ha j (mem_range.1 hj) k hk) (sq_nonneg _)
  have pr {a b c d e f : ℝ} (h1 : |a - c| ≤ e) (h2 : |b - d| ≤ f) (hb : |b| ≤ 1) (hc : |c| ≤ 1) : |a * b - c * d| ≤ e + f := by
    rw [show a * b - c * d = (a - c) * b + (b - d) * c by ring]
    --> ⊢ |(a - c) * b + (b - d) * c| ≤ e + f
    grw [abs_add_le, abs_mul, abs_mul, hb, hc, h1, h2]; /-> ⊢ e * 1 + f * 1 ≤ e + f -/ simp
  have : |ge (a j) (p j) y - ge (a j) (p j) x| ≤ tailF (a j) (p j) := by
    rw [ge_prod, ge_prod, tailF, sum3]
    refine pr (pr (one 0 (by norm_num)) (one 1 (by norm_num)) (le1 1 (by norm_num) _) (le1 0 (by norm_num) _))
      (one 2 (by norm_num)) (le1 2 (by norm_num) _) ?_
    --> ⊢ |rexp (-(a j 0 * (x 0 - p j 0) ^ 2)) * rexp (-(a j 1 * (x 1 - p j 1) ^ 2))| ≤ 1
    rw [abs_mul]; /-> ⊢ |rexp (-(a j 0 * (x 0 - p j 0) ^ 2))| * |rexp (-(a j 1 * (x 1 - p j 1) ^ 2))| ≤ 1 -/ exact mul_le_one₀ (le1 0 (by norm_num) _) (abs_nonneg _) (le1 1 (by norm_num) _)
  have h2 := mul_le_mul_of_nonneg_left this (abs_nonneg (c j))
  --> h2 : |c j| * |ge (a j) (p j) y - ge (a j) (p j) x| ≤ |c j| * tailF (a j) (p j)
  rw [← abs_mul] at h2
  --> h2 : |c j * (ge (a j) (p j) y - ge (a j) (p j) x)| ≤ |c j| * tailF (a j) (p j)
  linarith [(abs_le.1 h2).2]

theorem of_ite {P : Prop} [Decidable P] (h : (if P then 1 else 0 : ℕ) = 1) : P := by
  by_contra c; simp [c] at h
end QM
end
end

-- Module U
def U.Facts : Prop :=
  (∀ «t» : ℕ, «t» < (3 : ℕ) → (∀ «n» : ℕ, «n» < (Numerics.«un» «t») → (((0 : ℝ) ≤ (Numerics.«ua» «t» «n»)) ∧ ((0 : ℝ) ≤ (Numerics.«ub» «t» «n»))))) ∧
  True
section
/-! The potentials that test the molecule. -/
noncomputable section
namespace QM
open Finset Real Numerics

def uP (P : ℕ) (x : Space) : ℝ := ∑ A ∈ range 6, ∑ n ∈ range (un (uty A)), uc P (uty A) n *
  ge (fun k => pick k (ua (uty A) n) (ua (uty A) n) (ub (uty A) n)) (fun k => nX (uat A) k + pick k 0 0 (uz (uty A) n)) (co x)

theorem ge_cg {a c a' c' : ℕ → ℝ} (h : ∀ k < 3, a k = a' k ∧ c k = c' k) (x) : ge a c x = ge a' c' x := by
  unfold ge; congr! 3 with k hk; /-> k : ℕ;  hk : k ∈ range 3  ⊢ a k * (x k - c k) ^ 2 = a' k * (x k - c' k) ^ 2 -/ rw [(h k (mem_range.1 hk)).1, (h k (mem_range.1 hk)).2]

theorem ge_ga {a c P : ℕ → ℝ} {b : ℝ} (h : ∀ k < 3, a k = b ∧ c k = P k) (x) : ge a c (co x) = ga b P x := by
  rw [ge_cg h]; simp only [ge, ga, sum3, nsq']; congr 1; simp [co]; /-> ⊢ -(b * (x.ofLp 2 - P 2) ^ 2) + (-(b * (x.ofLp 1 - P 1) ^ 2) + -(b * (x.ofLp 0 - P 0) ^ 2)) = -(b * ((x.ofLp 0 - P 0) ^ 2 + (x.ofLp 1 - P 1) ^ 2 + (x.ofLp 2 - P 2) ^ 2)) -/ ring

theorem tempered_ge {a : ℕ → ℝ} (h : ∀ k < 3, 0 ≤ a k) (c) : Tempered fun x => ge a c (co x) :=
  Tempered.exp (by unfold co; fun_prop) 0 fun _ =>
    neg_nonpos.2 (sum_nonneg fun k hk => mul_nonneg (h k (mem_range.1 hk)) (sq_nonneg _))

theorem uty_lt (A) : uty A < 3 := by unfold uty; /-> ⊢ (if A = 0 then 2 else if A < 5 then 1 else 0) < 3 -/ split_ifs <;> omega

theorem tempered_uP (h : U.Facts) (P) : Tempered (uP P) :=
  Tempered.sum _ fun A _ => Tempered.sum _ fun n hn => (Tempered.const _).mul <| tempered_ge (fun k _ => by
    --> ⊢ 0 ≤ pick k (ua (uty A) n) (ua (uty A) n) (ub (uty A) n)
    have := h.1 _ (uty_lt A) n (mem_range.1 hn); unfold pick; split_ifs <;> simp [this]) _
end QM
end
end

-- Module Spl
section
/-! Quadratic splines that are constant far away, and their Bezier points. -/
noncomputable section
namespace QM
open Finset Real

def stp (t : ℝ) : ℝ := (max (t + 1) 0 ^ 2 - 2 * max t 0 ^ 2 + max (t - 1) 0 ^ 2) / 2
def hat (t : ℝ) : ℝ := max (t + 1) 0 - 2 * max t 0 + max (t - 1) 0

theorem d_ramp (t : ℝ) : HasDerivAt (fun t : ℝ => max t 0 ^ 2) (2 * max t 0) t := …  -- left out, as it's proved elsewhere

theorem d_stp (t : ℝ) : HasDerivAt stp (hat t) t :=
  (((((d_ramp (t + 1)).comp_add_const t 1).fun_sub ((d_ramp t).const_mul 2)).fun_add
    ((d_ramp (t - 1)).comp_sub_const t 1)).div_const 2).congr_deriv (by unfold hat; /-> ⊢ (2 * max (t + 1) 0 - 2 * (2 * max t 0) + 2 * max (t - 1) 0) / 2 = max (t + 1) 0 - 2 * max t 0 + max (t - 1) 0 -/ ring)

/-- The spline (`d = 0`) or its derivative (`d = 1`). -/
def sp (d m : ℕ) (c : ℕ → ℝ) (t : ℝ) : ℝ :=
  if d = 0 then c 0 + ∑ i ∈ range m, (c (i + 1) - c i) * stp (t - (i + 1))
  else ∑ i ∈ range m, (c (i + 1) - c i) * hat (t - (i + 1))

def bp (d m : ℕ) (c : ℕ → ℝ) (p : ℕ) : ℝ :=
  if d = 0 then (c (min ((p - 1) / 2) m) + c (min (p / 2) m)) / 2
  else (c (min ((p + 1) / 2) m) - c (min ((p - 1) / 2) m) + c (min (p / 2) m) - c (min ((p - 2) / 2) m)) / 2

def bz (s : ℝ) (f : ℕ → ℝ) : ℝ := (1 - s) ^ 2 * f 0 + 2 * s * (1 - s) * f 1 + s ^ 2 * f 2

theorem stp_lo {t : ℝ} (h : t ≤ -1) : stp t = 0 ∧ hat t = 0 := by
  rw [stp, hat, max_eq_right (by linarith), max_eq_right (by linarith), max_eq_right (by linarith)]; /-> ⊢ (0 ^ 2 - 2 * 0 ^ 2 + 0 ^ 2) / 2 = 0 ∧ 0 - 2 * 0 + 0 = 0 -/ norm_num
theorem stp_hi {t : ℝ} (h : 1 ≤ t) : stp t = 1 ∧ hat t = 0 := by
  rw [stp, hat, max_eq_left (by linarith), max_eq_left (by linarith), max_eq_left (by linarith)]; /-> ⊢ ((t + 1) ^ 2 - 2 * t ^ 2 + (t - 1) ^ 2) / 2 = 1 ∧ t + 1 - 2 * t + (t - 1) = 0 -/ constructor <;> ring

theorem sp_cell (d m i : ℕ) (c : ℕ → ℝ) {s : ℝ} (h0 : 0 ≤ s) (h1 : s ≤ 1) :
    sp d m c (i + s) = bz s fun a => bp d m c (2 * i + a) := by
  have key : c 0 + ∑ j ∈ range m, (c (j + 1) - c j) * stp (i + s - (j + 1)) =
      (1 - s) ^ 2 / 2 * c (min (i - 1) m) + (1 / 2 + s - s ^ 2) * c (min i m) + s ^ 2 / 2 * c (min (i + 1) m) ∧
      ∑ j ∈ range m, (c (j + 1) - c j) * hat (i + s - (j + 1)) =
      (1 - s) * (c (min i m) - c (min (i - 1) m)) + s * (c (min (i + 1) m) - c (min i m)) := by
    induction m with
    --> ⊢ c 0 + ∑ j ∈ range 0, … = (1 - s) ^ 2 / 2 * c (min (i - 1) 0) + (1 / 2 + s - s ^ 2) * c (min i 0) + s ^ 2 / 2 * c (min (i + 1) 0) ∧ ∑ j ∈ range 0, … = (1 - s) * (c (min i 0) - c (min (i - 1) 0)) + s * (c (min (i + 1) 0) - c (min i 0))
    | zero => simp; /-> ⊢ c 0 = (1 - s) ^ 2 / 2 * c 0 + (2⁻¹ + s - s ^ 2) * c 0 + s ^ 2 / 2 * c 0 -/ ring
    | succ m ih =>
      --> ih : c 0 + ∑ j ∈ range m, (c (j + 1) - c j) * stp (↑i + s - (↑j + 1)) = (1 - s) ^ 2 / 2 * c (min (i - 1) m) + (1 / 2 + s - s ^ 2) * c (min i m) + s ^ 2 / 2 * c (min (i + 1) m) ∧ ∑ j ∈ range m, (c (j + 1) - c j) * hat (↑i + s - (↑j + 1)) = (1 - s) * (c (min i m) - c (min (i - 1) m)) + s * (c (min (i + 1) m) - c (min i m))
      --> ⊢ c 0 + ∑ j ∈ range (m + 1), … = (1 - s) ^ 2 / 2 * c (min (i - 1) (m + 1)) + (1 / 2 + s - s ^ 2) * c (min i (m + 1)) + s ^ 2 / 2 * c (min (i + 1) (m + 1)) ∧ ∑ j ∈ range (m + 1), … = (1 - s) * (c (min i (m + 1)) - c (min (i - 1) (m + 1))) + s * (c (min (i + 1) (m + 1)) - c (min i (m + 1)))
      rw [sum_range_succ, sum_range_succ, ← add_assoc (c 0), ih.1, ih.2]
      --> ⊢ (1 - s) ^ 2 / 2 * c (min (i - 1) m) + (1 / 2 + s - s ^ 2) * c (min i m) + s ^ 2 / 2 * c (min (i + 1) m) + (c (m + 1) - c m) * stp (↑i + s - (↑m + 1)) = … ∧ (1 - s) * (c (min i m) - c (min (i - 1) m)) + s * (c (min (i + 1) m) - c (min i m)) + (c (m + 1) - c m) * hat (↑i + s - (↑m + 1)) = …
      rcases (by omega : i + 1 ≤ m ∨ i = m ∨ i = m + 1 ∨ m + 2 ≤ i) with e | rfl | rfl | e
      --> e : i + 1 ≤ m
      · have : (i : ℝ) + 1 ≤ m := by exact_mod_cast e
        simp (disch := omega) only [stp_lo (t := i + s - (m + 1)) (by linarith), min_eq_left]; /-> ⊢ (1 - s) ^ 2 / 2 * c (i - 1) + (1 / 2 + s - s ^ 2) * c i + s ^ 2 / 2 * c (i + 1) + (c (m + 1) - c m) * 0 = (1 - s) ^ 2 / 2 * c (i - 1) + (1 / 2 + s - s ^ 2) * c i + s ^ 2 / 2 * c (i + 1) ∧ (1 - s) * (c i - c (i - 1)) + s * (c (i + 1) - c i) + (c (m + 1) - c m) * 0 = (1 - s) * (c i - c (i - 1)) + s * (c (i + 1) - c i) -/ simp
      --> ih : c 0 + ∑ j ∈ range i, … = (1 - s) ^ 2 / 2 * c (min (i - 1) i) + (1 / 2 + s - s ^ 2) * c (min i i) + s ^ 2 / 2 * c (min (i + 1) i) ∧ ∑ j ∈ range i, … = (1 - s) * (c (min i i) - c (min (i - 1) i)) + s * (c (min (i + 1) i) - c (min i i))
      --> ⊢ (long)
      · simp (disch := omega) only [min_eq_left, min_eq_right]
        --> ⊢ (1 - s) ^ 2 / 2 * c (i - 1) + (1 / 2 + s - s ^ 2) * c i + s ^ 2 / 2 * c i + (c (i + 1) - c i) * stp (↑i + s - (↑i + 1)) = (1 - s) ^ 2 / 2 * c (i - 1) + (1 / 2 + s - s ^ 2) * c i + s ^ 2 / 2 * c (i + 1) ∧ (1 - s) * (c i - c (i - 1)) + s * (c i - c i) + (c (i + 1) - c i) * hat (↑i + s - (↑i + 1)) = (1 - s) * (c i - c (i - 1)) + s * (c (i + 1) - c i)
        rw [stp, hat, max_eq_left (by linarith), max_eq_right (by linarith), max_eq_right (by linarith)]; /-> ⊢ … + (c (i + 1) - c i) * (((↑i + s - (↑i + 1) + 1) ^ 2 - 2 * 0 ^ 2 + 0 ^ 2) / 2) = … ∧ … + (c (i + 1) - c i) * (↑i + s - (↑i + 1) + 1 - 2 * 0 + 0) = … -/ constructor <;> ring
      --> ih : c 0 + ∑ j ∈ range m, (c (j + 1) - c j) * stp (↑(m + 1) + s - (↑j + 1)) = (1 - s) ^ 2 / 2 * c (min (m + 1 - 1) m) + (1 / 2 + s - s ^ 2) * c (min (m + 1) m) + s ^ 2 / 2 * c (min (m + 1 + 1) m) ∧ ∑ j ∈ range m, (c (j + 1) - c j) * hat (↑(m + 1) + s - (↑j + 1)) = (1 - s) * (c (min (m + 1) m) - c (min (m + 1 - 1) m)) + s * (c (min (m + 1 + 1) m) - c (min (m + 1) m))
      --> ⊢ (long)
      · simp (disch := omega) only [min_eq_left, min_eq_right, Nat.add_sub_cancel]
        --> ⊢ (1 - s) ^ 2 / 2 * c m + (1 / 2 + s - s ^ 2) * c m + s ^ 2 / 2 * c m + (c (m + 1) - c m) * stp (↑(m + 1) + s - (↑m + 1)) = (1 - s) ^ 2 / 2 * c m + (1 / 2 + s - s ^ 2) * c (m + 1) + s ^ 2 / 2 * c (m + 1) ∧ (1 - s) * (c m - c m) + s * (c m - c m) + (c (m + 1) - c m) * hat (↑(m + 1) + s - (↑m + 1)) = (1 - s) * (c (m + 1) - c m) + s * (c (m + 1) - c (m + 1))
        push_cast
        --> ⊢ … + (c (m + 1) - c m) * stp (↑m + 1 + s - (↑m + 1)) = … ∧ … + (c (m + 1) - c m) * hat (↑m + 1 + s - (↑m + 1)) = …
        rw [stp, hat, max_eq_left (by linarith), max_eq_left (by linarith), max_eq_right (by linarith)]; /-> ⊢ … + (c (m + 1) - c m) * (((↑m + 1 + s - (↑m + 1) + 1) ^ 2 - 2 * (↑m + 1 + s - (↑m + 1)) ^ 2 + 0 ^ 2) / 2) = … ∧ … + (c (m + 1) - c m) * (↑m + 1 + s - (↑m + 1) + 1 - 2 * (↑m + 1 + s - (↑m + 1)) + 0) = … -/ constructor <;> ring
      --> e : m + 2 ≤ i
      · have : (m : ℝ) + 2 ≤ i := by exact_mod_cast e
        simp (disch := omega) only [stp_hi (t := i + s - (m + 1)) (by linarith), min_eq_right]; /-> ⊢ (1 - s) ^ 2 / 2 * c m + (1 / 2 + s - s ^ 2) * c m + s ^ 2 / 2 * c m + (c (m + 1) - c m) * 1 = (1 - s) ^ 2 / 2 * c (m + 1) + (1 / 2 + s - s ^ 2) * c (m + 1) + s ^ 2 / 2 * c (m + 1) ∧ (1 - s) * (c m - c m) + s * (c m - c m) + (c (m + 1) - c m) * 0 = (1 - s) * (c (m + 1) - c (m + 1)) + s * (c (m + 1) - c (m + 1)) -/ constructor <;> ring
  simp only [sp, key, bz, bp, show (2 * i + 0 - 1) / 2 = i - 1 by omega, show (2 * i + 0) / 2 = i by omega,
    show (2 * i + 0 + 1) / 2 = i by omega, show (2 * i + 0 - 2) / 2 = i - 1 by omega, show (2 * i + 1 - 1) / 2 = i by omega,
    show (2 * i + 1) / 2 = i by omega, show (2 * i + 1 + 1) / 2 = i + 1 by omega, show (2 * i + 1 - 2) / 2 = i - 1 by omega,
    show (2 * i + 2 - 1) / 2 = i by omega, show (2 * i + 2) / 2 = i + 1 by omega, show (2 * i + 2 + 1) / 2 = i + 1 by omega,
    show (2 * i + 2 - 2) / 2 = i by omega]
  split_ifs <;> ring

theorem sp_hull (m : ℕ) (t : ℝ) : ∃ i < m + 1, ∃ s : ℝ, 0 ≤ s ∧ s ≤ 1 ∧ max 0 (min (m + 1 : ℝ) t) = (i : ℕ) + s ∧
    ∀ d c, sp d m c t = bz s fun a => bp d m c (2 * i + a) := by
  have m0 : (0 : ℝ) ≤ m := by positivity
  obtain ⟨i, hi, s, h0, h1, e⟩ := exists_cell (n := m + 1) (t := max 0 (min (m + 1 : ℝ) t)) (by omega) (le_max_left _ _)
    (by push_cast; /-> ⊢ max 0 (min (↑m + 1) t) ≤ ↑m + 1 -/ grind)
  --> i : ℕ;  hi : i < m + 1;  s : ℝ;  h0 : 0 ≤ s;  h1 : s ≤ 1;  e : max 0 (min (↑m + 1) t) = ↑i + s
  refine ⟨i, hi, s, h0, h1, e, fun d c => ?_⟩
  --> d : ℕ;  c : ℕ → ℝ
  rw [← sp_cell d m i c h0 h1, ← e]
  --> ⊢ sp d m c t = sp d m c (max 0 (min (↑m + 1) t))
  have k (j) (hj : j ∈ range m) : stp (max 0 (min (m + 1 : ℝ) t) - (j + 1)) = stp (t - (j + 1)) ∧
      hat (max 0 (min (m + 1 : ℝ) t) - (j + 1)) = hat (t - (j + 1)) := by
    have : (j : ℝ) + 1 ≤ m := by exact_mod_cast mem_range.1 hj
    have : (0 : ℝ) ≤ j := by positivity
    rcases le_total t 0 with a | a
    --> a : t ≤ 0
    · rw [show max 0 (min (m + 1 : ℝ) t) = 0 by grind]
      --> ⊢ stp (0 - (↑j + 1)) = stp (t - (↑j + 1)) ∧ hat (0 - (↑j + 1)) = hat (t - (↑j + 1))
      simp only [stp_lo (t := 0 - (j + 1)) (by linarith), stp_lo (t := t - (j + 1)) (by linarith), and_self]
    --> a : 0 ≤ t
    rcases le_total t (m + 1) with b | b
    --> b : t ≤ ↑m + 1
    · simp only [min_eq_right b, max_eq_right a, and_self]
    --> b : ↑m + 1 ≤ t
    · rw [show max 0 (min (m + 1 : ℝ) t) = m + 1 by grind]
      --> ⊢ stp (↑m + 1 - (↑j + 1)) = stp (t - (↑j + 1)) ∧ hat (↑m + 1 - (↑j + 1)) = hat (t - (↑j + 1))
      simp only [stp_hi (t := m + 1 - (j + 1)) (by linarith), stp_hi (t := t - (j + 1)) (by linarith), and_self]
  simp +contextual only [sp, k]

theorem sp_far {m : ℕ} {c : ℕ → ℝ} {t : ℝ} (h : m + 1 ≤ t) (z : c m = 0) (d) : sp d m c t = 0 := by
  have k (j) (hj : j ∈ range m) := stp_hi (t := t - (j + 1)) (by
    --> j : ℕ;  hj : j ∈ range m  ⊢ 1 ≤ t - (↑j + 1)
    have : (j : ℝ) + 1 ≤ m := by exact_mod_cast mem_range.1 hj
    linarith)
  --> k : ∀ j ∈ range m, stp (t - (↑j + 1)) = 1 ∧ hat (t - (↑j + 1)) = 0
  simp +contextual only [sp, k, mul_one, sum_range_sub, z]; /-> ⊢ (if d = 0 then c 0 + (0 - c 0) else ∑ x ∈ range m, (c (x + 1) - c x) * 0) = 0 -/ simp

theorem sp_zero (d m t) : sp d m (fun _ => 0) t = 0 := by simp [sp]

section
variable {E : Type*} [NormedAddCommGroup E] [NormedSpace ℝ E] {T R : E → ℝ}

/-- Of polynomial growth, and differentiable. -/
def Soft (T : E → ℝ) : Prop := Tempered T ∧ Differentiable ℝ T

theorem soft_sp {C : ℕ → E → ℝ} (m : ℕ) (hC : ∀ i, Soft (C i)) (hT : Soft T) :
    Soft (fun x => sp 0 m (fun i => C i x) (T x)) ∧ ∀ v x, pd v (fun x => sp 0 m (fun i => C i x) (T x)) x =
      sp 1 m (fun i => C i x) (T x) * pd v T x + sp 0 m (fun i => pd v (C i) x) (T x) := by
  have t1 (i) := (hC i).1
  --> t1 : ∀ (i : ℕ), Tempered (C i)
  have d1 (i) := (hC i).2
  --> d1 : ∀ (i : ℕ), Differentiable ℝ (C i)
  obtain ⟨t2, d2⟩ := hT
  --> t2 : Tempered T;  d2 : Differentiable ℝ T
  have ds : Differentiable ℝ stp := fun t => (d_stp t).differentiableAt
  simp only [sp, if_true, one_ne_zero, if_false]
  --> ⊢ (Soft fun x => C 0 x + ∑ x_1 ∈ range m, (C (x_1 + 1) x - C x_1 x) * stp (T x - (↑x_1 + 1))) ∧ ∀ (v x : E), pd v (fun x => C 0 x + ∑ x_1 ∈ range m, (C (x_1 + 1) x - C x_1 x) * stp (T x - (↑x_1 + 1))) x = (∑ x_1 ∈ range m, (C (x_1 + 1) x - C x_1 x) * hat (T x - (↑x_1 + 1))) * pd v T x + (pd v (C 0) x + ∑ x_1 ∈ range m, (pd v (C (x_1 + 1)) x - pd v (C x_1) x) * stp (T x - (↑x_1 + 1)))
  refine ⟨⟨by unfold stp; fun_prop, by fun_prop⟩, fun v x => ?_⟩
  --> v x : E
  have e (a : ℝ) : pd v (fun y => stp (T y - a)) x = hat (T x - a) * pd v T x :=
    pd_comp (p := fun t => stp (t - a)) ((d_stp _).comp_sub_const _ _) (d2 x)
  simp (disch := fun_prop) only [pd_add, pd_sum, pd_mul, pd_sub, e]
  --> ⊢ pd v (C 0) x + ∑ x_1 ∈ range m, (… + (C (x_1 + 1) x - C x_1 x) * (hat (T x - (↑x_1 + 1)) * pd v T x)) = (∑ x_1 ∈ range m, (C (x_1 + 1) x - C x_1 x) * hat (T x - (↑x_1 + 1))) * pd v T x + (pd v (C 0) x + ∑ x_1 ∈ range m, (pd v (C (x_1 + 1)) x - pd v (C x_1) x) * stp (T x - (↑x_1 + 1)))
  simp only [sum_add_distrib, sum_mul, mul_assoc]; /-> ⊢ pd v (C 0) x + (… + ∑ x_1 ∈ range m, (C (x_1 + 1) x - C x_1 x) * (hat (T x - (↑x_1 + 1)) * pd v T x)) = ∑ x_1 ∈ range m, (C (x_1 + 1) x - C x_1 x) * (hat (T x - (↑x_1 + 1)) * pd v T x) + (pd v (C 0) x + ∑ x_1 ∈ range m, (pd v (C (x_1 + 1)) x - pd v (C x_1) x) * stp (T x - (↑x_1 + 1))) -/ ring

def sp2 (d e m n : ℕ) (c : ℕ → ℕ → ℝ) (t r : ℝ) : ℝ := sp d m (fun i => sp e n (c i) r) t
def bp2 (d e m n : ℕ) (c : ℕ → ℕ → ℝ) (p q : ℕ) : ℝ := bp d m (fun i => bp e n (c i) q) p

theorem soft_sp1 (m : ℕ) (c : ℕ → ℝ) (hT : Soft T) : Soft (fun x => sp 0 m c (T x)) ∧
    ∀ v x, pd v (fun x => sp 0 m c (T x)) x = sp 1 m c (T x) * pd v T x := by
  simpa only [pd_const, sp_zero, add_zero] using soft_sp (C := fun i _ => c i) m (fun _ => ⟨by fun_prop, by fun_prop⟩) hT

theorem soft_sp2 (m n : ℕ) (c : ℕ → ℕ → ℝ) (hT : Soft T) (hR : Soft R) : Soft (fun x => sp2 0 0 m n c (T x) (R x)) ∧
    ∀ v x, pd v (fun x => sp2 0 0 m n c (T x) (R x)) x =
      sp2 1 0 m n c (T x) (R x) * pd v T x + sp2 0 1 m n c (T x) (R x) * pd v R x := by
  have h := soft_sp m (fun i => (soft_sp1 n (c i) hR).1) hT
  --> h : (Soft fun x => sp 0 m (fun i => sp 0 n (c i) (R x)) (T x)) ∧ ∀ (v x : E), pd v (fun x => sp 0 m (fun i => sp 0 n (c i) (R x)) (T x)) x = sp 1 m (fun i => sp 0 n (c i) (R x)) (T x) * pd v T x + sp 0 m (fun i => pd v (fun x => sp 0 n (c i) (R x)) x) (T x)
  refine ⟨h.1, fun v x => (h.2 v x).trans (congrArg _ ?_)⟩
  --> v x : E
  --> ⊢ sp 0 m (fun i => pd v (fun x => sp 0 n (c i) (R x)) x) (T x) = sp2 0 1 m n c (T x) (R x) * pd v R x
  have l (f : ℕ → ℝ) (a t : ℝ) : sp 0 m (fun i => f i * a) t = sp 0 m f t * a := by
    simp only [sp, if_true, add_mul, sum_mul]; congr! 2; /-> a✝ : x✝ ∈ range m  ⊢ (f (x✝ + 1) * a - f x✝ * a) * stp (t - (↑x✝ + 1)) = (f (x✝ + 1) - f x✝) * stp (t - (↑x✝ + 1)) * a -/ ring
  simp only [(soft_sp1 n _ hR).2, l, sp2]
end

def av (s r : ℝ) (f : ℕ → ℕ → ℝ) : ℝ := bz s fun a => bz r (f a)

variable {s r c : ℝ} {f g : ℕ → ℕ → ℝ}

theorem bz_mono {f g : ℕ → ℝ} (h0 : 0 ≤ s) (h1 : s ≤ 1) (h : ∀ a < 3, f a ≤ g a) : bz s f ≤ bz s g := by
  have := sub_nonneg.2 h1
  --> this : 0 ≤ 1 - s
  unfold bz; /-> ⊢ (1 - s) ^ 2 * f 0 + 2 * s * (1 - s) * f 1 + s ^ 2 * f 2 ≤ (1 - s) ^ 2 * g 0 + 2 * s * (1 - s) * g 1 + s ^ 2 * g 2 -/ gcongr _ * ?_ + _ * ?_ + _ * ?_ <;> exact h _ (by norm_num)
theorem bz_const : bz s (fun _ => c) = c := by unfold bz; /-> ⊢ (1 - s) ^ 2 * (fun x => c) 0 + 2 * s * (1 - s) * (fun x => c) 1 + s ^ 2 * (fun x => c) 2 = c -/ ring
theorem av_mono (h0 : 0 ≤ s) (h1 : s ≤ 1) (r0 : 0 ≤ r) (r1 : r ≤ 1) (h : ∀ a < 3, ∀ b < 3, f a b ≤ g a b) : av s r f ≤ av s r g :=
  bz_mono h0 h1 fun a ha => bz_mono r0 r1 (h a ha)
theorem av_const : av s r (fun _ _ => c) = c := by simp only [av, bz_const]
theorem av_add : av s r (fun a b => f a b + g a b) = av s r f + av s r g := by simp only [av, bz]; ring
theorem av_sub : av s r (fun a b => f a b - g a b) = av s r f - av s r g := by simp only [av, bz]; ring
theorem av_mul : av s r (fun a b => c * f a b) = c * av s r f := by simp only [av, bz]; ring
theorem av_sum {n : ℕ} {f : ℕ → ℕ → ℕ → ℝ} : av s r (fun a b => ∑ k ∈ range n, f k a b) = ∑ k ∈ range n, av s r (f k) := by
  induction n with
  --> ⊢ (av s r fun a b => ∑ k ∈ range 0, f k a b) = ∑ k ∈ range 0, av s r (f k)
  | zero => simp [av_const]
  --> ih : (av s r fun a b => ∑ k ∈ range n, f k a b) = ∑ k ∈ range n, av s r (f k)
  --> ⊢ (av s r fun a b => ∑ k ∈ range (n + 1), f k a b) = ∑ k ∈ range (n + 1), av s r (f k)
  | succ n ih => simp only [sum_range_succ, av_add, ih]
theorem av_swap : av s r f = av r s fun b a => f a b := by simp only [av, bz]; ring

theorem sp2_av {m n i j : ℕ} {t u : ℝ} (h : ∀ d c, sp d m c t = bz s fun a => bp d m c (2 * i + a))
    (k : ∀ d c, sp d n c u = bz r fun a => bp d n c (2 * j + a)) (d e c) :
    sp2 d e m n c t u = av s r fun a b => bp2 d e m n c (2 * i + a) (2 * j + b) := by
  simp only [sp2, h, k, av, bp2]
  --> ⊢ (bz s fun a => bp d m (fun i => bz r fun a => bp e n (c i) (2 * j + a)) (2 * i + a)) = bz s fun a => bz r fun b => bp d m (fun i => bp e n (c i) (2 * j + b)) (2 * i + a)
  refine congrArg _ (funext fun a => ?_)
  --> a : ℕ
  --> ⊢ bp d m (fun i => bz r fun a => bp e n (c i) (2 * j + a)) (2 * i + a) = bz r fun b => bp d m (fun i => bp e n (c i) (2 * j + b)) (2 * i + a)
  simp only [bp.eq_1 d m, bz]; split_ifs <;> ring

def bnode (c a p lo h : ℝ) (i : ℕ) : ℝ :=
  (nodeF c a p (lo + (i / 2 : ℕ) * h) h + nodeF c a p (lo + ((i + 1) / 2 : ℕ) * h) h) / 2

theorem bnode_le {a h : ℝ} (ha : 0 ≤ a) (hh : 0 ≤ h) (h0 : 0 ≤ s) (h1 : s ≤ 1) (c p lo : ℝ) (i : ℕ) (v : ℝ)
    (e : v = bz s fun b => bnode c a p lo h (2 * i + b)) :
    0 ≤ v ∧ (c < 0 → exp (-(a * (lo + (i + s) * h - p) ^ 2)) ≤ v) ∧ (¬c < 0 → v ≤ exp (-(a * (lo + (i + s) * h - p) ^ 2))) := by
  have e : v = (1 - s) * nodeF c a p (lo + i * h) h + s * nodeF c a p (lo + i * h + h) h := by
    simp only [e, bz, bnode, show (2 * i + 0) / 2 = i by omega, show (2 * i + 0 + 1) / 2 = i by omega,
      show (2 * i + 1) / 2 = i by omega, show (2 * i + 1 + 1) / 2 = i + 1 by omega, show (2 * i + 2) / 2 = i + 1 by omega,
      show (2 * i + 2 + 1) / 2 = i + 1 by omega, show lo + (i + 1 : ℕ) * h = lo + i * h + h by push_cast; /-> ⊢ lo + (↑i + 1) * h = lo + ↑i * h + h -/ ring]
    --> ⊢ (1 - s) ^ 2 * ((nodeF c a p (lo + ↑i * h) h + nodeF c a p (lo + ↑i * h) h) / 2) + 2 * s * (1 - s) * ((nodeF c a p (lo + ↑i * h) h + nodeF c a p (lo + ↑i * h + h) h) / 2) + s ^ 2 * ((nodeF c a p (lo + ↑i * h + h) h + nodeF c a p (lo + ↑i * h + h) h) / 2) = …
    ring
  rw [e, add_mul, ← add_assoc]
  --> ⊢ 0 ≤ (1 - s) * nodeF c a p (lo + ↑i * h) h + s * nodeF c a p (lo + ↑i * h + h) h ∧ (c < 0 → rexp (-(a * (lo + ↑i * h + s * h - p) ^ 2)) ≤ (1 - s) * nodeF c a p (lo + ↑i * h) h + s * nodeF c a p (lo + ↑i * h + h) h) ∧ (¬c < 0 → (1 - s) * nodeF c a p (lo + ↑i * h) h + s * nodeF c a p (lo + ↑i * h + h) h ≤ rexp (-(a * (lo + ↑i * h + s * h - p) ^ 2)))
  have := sub_nonneg.2 h1
  --> this : 0 ≤ 1 - s
  exact ⟨by unfold nodeF; positivity, fun hc => node_up hc ha h0 h1 _ _ _,
    fun hc => (node_lo hc hh h0 h1 _ _).trans (exp_le_exp.2 (sub_le_self _ (by positivity)))⟩

def penF (l : ℕ → ℝ) (p : ℕ) : ℝ := if p % 2 = 1 then max (l p - l (p - 1)) (l (p + 1) - l p) / 2 else 0

theorem pen_le {m i : ℕ} {t : ℝ} {l : ℕ → ℝ} (hi : i < m + 1) (h0 : 0 ≤ s) (h1 : s ≤ 1)
    (e : max 0 (min (m + 1 : ℝ) t) = i + s) (l0 : l 0 ≤ 0) (l1 : 0 ≤ l (2 * m + 2)) :
    0 ≤ bz s fun a => l (2 * i + a) * (t - (2 * i + a : ℕ) / 2) + penF l (2 * i + a) := by
  simp only [bz, penF, show (2 * i + 0) % 2 = 0 by omega, show (2 * i + 1) % 2 = 1 by omega, show (2 * i + 2) % 2 = 0 by omega]
  simp only [zero_ne_one, if_true, if_false, Nat.add_sub_cancel, add_zero, show 2 * i + 1 + 1 = 2 * i + 2 from rfl]
  --> ⊢ 0 ≤ (1 - s) ^ 2 * (l (2 * i) * (t - ↑(2 * i) / 2)) + 2 * s * (1 - s) * (l (2 * i + 1) * (t - ↑(2 * i + 1) / 2) + max (l (2 * i + 1) - l (2 * i)) (l (2 * i + 2) - l (2 * i + 1)) / 2) + s ^ 2 * (l (2 * i + 2) * (t - ↑(2 * i + 2) / 2))
  push_cast
  --> ⊢ 0 ≤ (1 - s) ^ 2 * (l (2 * i) * (t - 2 * ↑i / 2)) + 2 * s * (1 - s) * (l (2 * i + 1) * (t - (2 * ↑i + 1) / 2) + …) + s ^ 2 * (l (2 * i + 2) * (t - (2 * ↑i + 2) / 2))
  have i0 : (0 : ℝ) ≤ i := by positivity
  have im : (i : ℝ) ≤ m := by exact_mod_cast Nat.le_of_lt_succ hi
  rcases le_total t 0 with a | a
  --> a : t ≤ 0
  · obtain rfl : s = 0 := by grind
    --> ⊢ 0 ≤ (1 - 0) ^ 2 * (l (2 * i) * (t - 2 * ↑i / 2)) + 2 * 0 * (1 - 0) * … + 0 ^ 2 * …
    obtain rfl : i = 0 := by exact_mod_cast (show (i : ℝ) = 0 by grind)
    --> ⊢ 0 ≤ (1 - 0) ^ 2 * (l (2 * 0) * (t - 2 * ↑0 / 2)) + 2 * 0 * (1 - 0) * (l (2 * 0 + 1) * (t - (2 * ↑0 + 1) / 2) + max (l (2 * 0 + 1) - l (2 * 0)) (l (2 * 0 + 2) - l (2 * 0 + 1)) / 2) + 0 ^ 2 * (l (2 * 0 + 2) * (t - (2 * ↑0 + 2) / 2))
    simp; /-> ⊢ 0 ≤ l 0 * t -/ nlinarith
  --> a : 0 ≤ t
  rcases le_total t (m + 1) with b | b
  --> b : t ≤ ↑m + 1
  · rw [min_eq_right b, max_eq_right a] at e
    --> e : t = ↑i + s
    have := sub_nonneg.2 h1
    --> this : 0 ≤ 1 - s
    rw [e]
    --> ⊢ 0 ≤ (1 - s) ^ 2 * (l (2 * i) * (↑i + s - 2 * ↑i / 2)) + 2 * s * (1 - s) * (l (2 * i + 1) * (↑i + s - (2 * ↑i + 1) / 2) + …) + s ^ 2 * (l (2 * i + 2) * (↑i + s - (2 * ↑i + 2) / 2))
    linear_combination s * (1 - s) * (1 - s) * le_max_left (l (2 * i + 1) - l (2 * i)) (l (2 * i + 2) - l (2 * i + 1)) +
      s * (1 - s) * s * le_max_right (l (2 * i + 1) - l (2 * i)) (l (2 * i + 2) - l (2 * i + 1))
  --> b : ↑m + 1 ≤ t
  · rw [min_eq_left b, max_eq_right (by linarith)] at e
    --> e : ↑m + 1 = ↑i + s
    obtain rfl : s = 1 := by linarith
    --> ⊢ 0 ≤ (1 - 1) ^ 2 * (l (2 * i) * (t - 2 * ↑i / 2)) + 2 * 1 * (1 - 1) * … + 1 ^ 2 * …
    obtain rfl : i = m := by exact_mod_cast (show (i : ℝ) = m by linarith)
    nlinarith
end QM
end
end

-- Module Inner
def Inner.Facts : Prop :=
  (((0 : ℝ) < (Numerics.«ihz»)) ∧ (∀ «t» : ℕ, «t» < (3 : ℕ) → (((0 : ℝ) < (Numerics.«ihr» «t»)) ∧ (∀ «n» : ℕ, «n» < (Numerics.«un» «t») → ((|(Numerics.«uz» «t» «n»)|) < Numerics.«izmax»))))) ∧
  (∀ «n» : ℕ, «n» < (Numerics.«un» (0 : ℕ)) → ((Numerics.«ua» (0 : ℕ) «n») = (0 … (the rest restates the numerics in Lean)
section
/-! The features of one electron lie in the convex hull of some boxes. -/
noncomputable section
namespace QM
open Finset Real Numerics

def zeta (x : Space) : ℝ := 1 / ihz * (x 2 + izmax)
def lat (A : ℕ) (x : Space) : ℝ := √(0.00000001 + ((x 0 - nX A 0) ^ 2 + (x 1 - nX A 1) ^ 2))
def gI (e : ℕ) (x : Space) : ℝ := sp 0 imz (ig1 e) (zeta x) +
  ∑ A ∈ range 5, sp2 0 0 imz imr (ig2 e (uty A)) (zeta x) (1 / ihr (uty A) * lat A x)
def uJ (J : ℕ) (x : Space) : ℝ := uP (J / 2) !₂[x 0, x 1, isg J * x 2]
def ggI (e f : ℕ) (x : Space) : ℝ := ∑ k, pd (unit k) (gI e) x * pd (unit k) (gI f) x

theorem lat_sq (A x) : lat A x ^ 2 = 0.00000001 + ((x 0 - nX A 0) ^ 2 + (x 1 - nX A 1) ^ 2) := sq_sqrt (by positivity)
theorem lat_pos (A x) : 0 < lat A x := sqrt_pos.2 (by positivity)
theorem soft_zeta : Soft zeta := by unfold zeta; /-> ⊢ Soft fun x => 1 / ihz * (x.ofLp 2 + izmax) -/ exact ⟨by fun_prop, by fun_prop⟩

theorem soft_lat (A) (c : ℝ) : Soft fun x => c * lat A x :=
  ⟨(Tempered.const c).mul (Tempered.sqrt (a := 0.00000001) (by fun_prop) (by norm_num) fun _ => le_add_of_nonneg_right (by positivity)),
    (Differentiable.sqrt (by fun_prop) fun _ => by positivity).const_mul c⟩

theorem pd_lat (A x) : pd (unit 2) (lat A) x = 0 ∧ pd (unit 0) (lat A) x ^ 2 + pd (unit 1) (lat A) x ^ 2 ≤ 1 := by
  have e (k) : pd (unit k) (lat A) x = 1 / (2 * lat A x) *
      pd (unit k) (fun x : Space => 0.00000001 + ((x 0 - nX A 0) ^ 2 + (x 1 - nX A 1) ^ 2)) x :=
    pd_comp (p := Real.sqrt) (hasDerivAt_sqrt (by positivity)) (by fun_prop)
  simp (disch := fun_prop) only [e, pd_add, pd_const, pd_pow, pd_sub, pd_coord]
  have := lat_pos A x
  --> this : 0 < lat A x  ⊢ (long)
  simp
  --> ⊢ ((lat A x)⁻¹ * 2⁻¹ * (2 * (x.ofLp 0 - nX A 0))) ^ 2 + ((lat A x)⁻¹ * 2⁻¹ * (2 * (x.ofLp 1 - nX A 1))) ^ 2 ≤ 1
  field_simp
  --> ⊢ (x.ofLp 0 - nX A 0) ^ 2 + (x.ofLp 1 - nX A 1) ^ 2 ≤ lat A x ^ 2
  linarith [lat_sq A x]

theorem soft_gI (e) : Soft (gI e) :=
  ⟨(soft_sp1 _ _ soft_zeta).1.1.add (Tempered.sum _ fun A _ => (soft_sp2 _ _ _ soft_zeta (soft_lat A _)).1.1),
    (soft_sp1 _ _ soft_zeta).1.2.fun_add (Differentiable.fun_sum fun A _ => (soft_sp2 _ _ _ soft_zeta (soft_lat A _)).1.2)⟩

theorem exists_active (h : Inner.Facts) (x : Space) : ∃ A < 5, ∀ B < 5, B ≠ A → irmax (uty B) ≤ lat B x := by
  by_cases c : ∃ A < 5, lat A x < irmax (uty A)
  --> c : ∃ A < 5, lat A x < irmax (uty A)
  · obtain ⟨A, hA, l⟩ := c
    --> A : ℕ;  hA : A < 5;  l : lat A x < irmax (uty A)
    refine ⟨A, hA, fun B hB ne => not_lt.1 fun k => ?_⟩
    --> B : ℕ;  hB : B < 5;  ne : B ≠ A;  k : lat B x < irmax (uty B)  ⊢ False
    have d := (h.2.2.1 A hA B hB).resolve_left ne.symm
    --> d : (irmax (uty A) + irmax (uty B)) ^ 2 ≤ (nX A 0 - nX B 0) ^ 2 + (nX A 1 - nX B 1) ^ 2
    have a := lat_pos A x
    --> a : 0 < lat A x
    have b := lat_pos B x
    --> b : 0 < lat B x
    have cs : -((x 0 - nX A 0) * (x 0 - nX B 0) + (x 1 - nX A 1) * (x 1 - nX B 1)) ≤ lat A x * lat B x := by
      refine (le_abs_self _).trans (abs_le_of_sq_le_sq ?_ (by positivity))
      --> ⊢ (-…) ^ 2 ≤ (lat A x * lat B x) ^ 2
      rw [mul_pow, lat_sq, lat_sq]
      --> ⊢ … ≤ (1e-8 + ((x.ofLp 0 - nX A 0) ^ 2 + (x.ofLp 1 - nX A 1) ^ 2)) * (1e-8 + ((x.ofLp 0 - nX B 0) ^ 2 + (x.ofLp 1 - nX B 1) ^ 2))
      linarith [sq_nonneg ((x 0 - nX A 0) * (x 1 - nX B 1) - (x 1 - nX A 1) * (x 0 - nX B 0)), sq_nonneg (x 0 - nX A 0),
        sq_nonneg (x 1 - nX A 1), sq_nonneg (x 0 - nX B 0), sq_nonneg (x 1 - nX B 1)]
    have : (lat A x + lat B x) ^ 2 < (irmax (uty A) + irmax (uty B)) ^ 2 := by gcongr
    linarith [lat_sq A x, lat_sq B x]
  --> c : ¬∃ A < 5, lat A x < irmax (uty A)
  · exact ⟨0, by norm_num, fun B hB _ => not_lt.1 fun k => c ⟨B, hB, k⟩⟩

theorem gauss_mono {a x y : ℝ} (ha : 0 ≤ a) (h : |x| ≤ |y|) : exp (-(a * y ^ 2)) ≤ exp (-(a * x ^ 2)) :=
  exp_le_exp.2 (neg_le_neg (mul_le_mul_of_nonneg_left (sq_le_sq.2 h) ha))

theorem gauss_le1 {a : ℝ} (ha : 0 ≤ a) (x : ℝ) : exp (-(a * x ^ 2)) ≤ 1 := exp_le_one_iff.2 (neg_nonpos.2 (by positivity))

theorem u_le (h : Inner.Facts) (hU : U.Facts) {x : Space} {A i j : ℕ} {s r : ℝ} (hA : A < 5)
    (far : ∀ B < 5, B ≠ A → irmax (uty B) ≤ lat B x) (s0 : 0 ≤ s) (s1 : s ≤ 1) (r0 : 0 ≤ r) (r1 : r ≤ 1)
    (es : max 0 (min (imz + 1 : ℝ) (zeta x)) = i + s) (er : max 0 (min (imr + 1 : ℝ) (1 / ihr (uty A) * lat A x)) = j + r) (J) :
    uJ J x ≤ av s r fun a b => iuu J (uty A) (2 * i + a) (2 * j + b) := by
  obtain ⟨⟨hz, ht⟩, u0, -⟩ := h
  --> hz : 0 < ihz;  ht : ∀ t < 3, 0 < ihr t ∧ ∀ n < un t, |uz t n| < izmax;  u0 : ∀ n < un 0, ua 0 n = 0
  have hr (A) := (ht _ (uty_lt A)).1
  --> hr : ∀ (A : ℕ), 0 < ihr (uty A)
  have rp (A) : 0 < irmax (uty A) := mul_pos (by positivity) (hr A)
  have cz : -izmax + (i + s) * ihz = max (-izmax) (min izmax (x 2)) := by
    rw [← es, max_mul_of_nonneg _ _ hz.le, min_mul_of_nonneg _ _ hz.le, show zeta x * ihz = x 2 + izmax by unfold zeta; /-> ⊢ 1 / ihz * (x.ofLp 2 + izmax) * ihz = x.ofLp 2 + izmax -/ field_simp,
      show (imz + 1 : ℝ) * ihz = 2 * izmax by unfold izmax; /-> ⊢ (↑imz + 1) * ihz = 2 * ((↑imz + 1) * ihz / 2) -/ ring]
    --> ⊢ -izmax + max (0 * ihz) (min (2 * izmax) (x.ofLp 2 + izmax)) = max (-izmax) (min izmax (x.ofLp 2))
    clear es er; grind
  have cr : 0 + (j + r) * ihr (uty A) - 0 = min (irmax (uty A)) (lat A x) := by
    have := hr A
    --> this : 0 < ihr (uty A)
    rw [← er, max_mul_of_nonneg _ _ this.le, min_mul_of_nonneg _ _ this.le, ← irmax,
      show 1 / ihr (uty A) * lat A x * ihr (uty A) = lat A x by field_simp]
    --> ⊢ 0 + max (0 * ihr (uty A)) (min (irmax (uty A)) (lat A x)) - 0 = min (irmax (uty A)) (lat A x)
    simp [(rp A).le, (lat_pos A x).le]
  clear es er
  let ez (t n) := exp (-(ub t n * (x 2 - isg J * uz t n) ^ 2))
  let el (A n) := exp (-(ua (uty A) n * lat A x ^ 2))
  have ex : uJ J x = ∑ n ∈ range (un 0), uc (J / 2) 0 n * ez 0 n +
      ∑ A ∈ range 5, ∑ n ∈ range (un (uty A)), iuc J (uty A) n * (ez (uty A) n * el A n) := by
    have sg (z : ℝ) : (isg J * x 2 - z) ^ 2 = (x 2 - isg J * z) ^ 2 := by unfold isg; /-> ⊢ ((if J % 2 = 0 then 1 else -1) * x.ofLp 2 - z) ^ 2 = (x.ofLp 2 - (if J % 2 = 0 then 1 else -1) * z) ^ 2 -/ split_ifs <;> ring
    rw [uJ, uP, sum_range_succ, add_comm]
    refine congrArg₂ _ (sum_congr rfl fun n hn => ?_) (sum_congr rfl fun B hB => sum_congr rfl fun n _ => ?_)
    --> n : ℕ;  hn : n ∈ range (un 0)
    --> ⊢ uc (J / 2) (uty 5) n * ge (fun k => pick k (ua (uty 5) n) (ua (uty 5) n) (ub (uty 5) n)) (fun k => nX (uat 5) k + pick k 0 0 (uz (uty 5) n)) (co !₂[x.ofLp 0, x.ofLp 1, isg J * x.ofLp 2]) = uc (J / 2) 0 n * ez 0 n
    · simp [ge_prod, pick, co, uty, uat, nX, u0 n (mem_range.1 hn), sg, ez]
    --> B : ℕ;  hB : B ∈ range 5;  n : ℕ;  x✝ : n ∈ range (un (uty B))
    --> ⊢ uc (J / 2) (uty B) n * ge (fun k => pick k (ua (uty B) n) (ua (uty B) n) (ub (uty B) n)) (fun k => nX (uat B) k + pick k 0 0 (uz (uty B) n)) (co !₂[x.ofLp 0, x.ofLp 1, isg J * x.ofLp 2]) = iuc J (uty B) n * (ez (uty B) n * el B n)
    · rw [mem_range] at hB
      --> hB : B < 5
      have : nX B 2 = 0 := by interval_cases B <;> simp [nX, pick]
      simp only [ge_prod, iuc, ez, el, mul_assoc (uc _ _ _), ← exp_add, lat_sq, ← sg]
      congr 2
      simp [pick, co, uat, hB, this]; /-> ⊢ -(ua (uty B) n * (x.ofLp 0 - nX B 0) ^ 2) + -(ua (uty B) n * (x.ofLp 1 - nX B 1) ^ 2) + -(ub (uty B) n * (isg J * x.ofLp 2 - uz (uty B) n) ^ 2) = ua (uty B) n * 1e-8 + (-(ub (uty B) n * (isg J * x.ofLp 2 - uz (uty B) n) ^ 2) + -(ua (uty B) n * (1e-8 + ((x.ofLp 0 - nX B 0) ^ 2 + (x.ofLp 1 - nX B 1) ^ 2)))) -/ ring
  have zb {t n} (ht' : t < 3) (hn : n < un t) : ez t n ≤ exp (-(ub t n * (-izmax + (i + s) * ihz - isg J * uz t n) ^ 2)) ∧
      exp (-(ub t n * (-izmax + (i + s) * ihz - isg J * uz t n) ^ 2)) ≤ ez t n + itz t n := by
    have b0 := (hU.1 t ht' n hn).2
    --> b0 : 0 ≤ ub t n
    have z := (ht t ht').2 n hn
    --> z : |uz t n| < izmax
    have e : |uz t n| = |isg J * uz t n| := by unfold isg; /-> ⊢ |uz t n| = |(if J % 2 = 0 then 1 else -1) * uz t n| -/ split_ifs <;> simp
    simp only [cz, itz, ez, e] at z ⊢
    --> z : |isg J * uz t n| < izmax
    --> ⊢ rexp (-(ub t n * (x.ofLp 2 - isg J * uz t n) ^ 2)) ≤ rexp (-(ub t n * (max (-izmax) (min izmax (x.ofLp 2)) - isg J * uz t n) ^ 2)) ∧ rexp (-(ub t n * (max (-izmax) (min izmax (x.ofLp 2)) - isg J * uz t n) ^ 2)) ≤ rexp (-(ub t n * (x.ofLp 2 - isg J * uz t n) ^ 2)) + if 0 < ub t n then rexp (-(ub t n * (izmax - |isg J * uz t n|) ^ 2)) else 0
    generalize isg J * uz t n = p at z
    --> p : ℝ;  z : |p| < izmax
    --> ⊢ rexp (-(ub t n * (x.ofLp 2 - p) ^ 2)) ≤ rexp (-(ub t n * (max (-izmax) (min izmax (x.ofLp 2)) - p) ^ 2)) ∧ rexp (-(ub t n * (max (-izmax) (min izmax (x.ofLp 2)) - p) ^ 2)) ≤ rexp (-(ub t n * (x.ofLp 2 - p) ^ 2)) + if 0 < ub t n then rexp (-(ub t n * (izmax - |p|) ^ 2)) else 0
    refine ⟨gauss_mono b0 (by clear * - z; grind), ?_⟩
    --> ⊢ rexp (-(ub t n * (max (-izmax) (min izmax (x.ofLp 2)) - p) ^ 2)) ≤ rexp (-(ub t n * (x.ofLp 2 - p) ^ 2)) + if 0 < ub t n then rexp (-(ub t n * (izmax - |p|) ^ 2)) else 0
    split_ifs with c
    --> c : 0 < ub t n
    --> ⊢ rexp (-(ub t n * (max (-izmax) (min izmax (x.ofLp 2)) - p) ^ 2)) ≤ rexp (-(ub t n * (x.ofLp 2 - p) ^ 2)) + rexp (-(ub t n * (izmax - |p|) ^ 2))
    · by_cases e : max (-izmax) (min izmax (x 2)) = x 2
      --> e : max (-izmax) (min izmax (x.ofLp 2)) = x.ofLp 2
      · rw [e]; /-> ⊢ … ≤ rexp (-(ub t n * (x.ofLp 2 - p) ^ 2)) + … -/ exact le_add_of_nonneg_right (exp_nonneg _)
      --> e : ¬max (-izmax) (min izmax (x.ofLp 2)) = x.ofLp 2
      · exact le_add_of_nonneg_of_le (exp_nonneg _) (gauss_mono b0 (by clear * - z e; /-> ⊢ |izmax - |p|| ≤ |max (-izmax) (min izmax (x.ofLp 2)) - p| -/ grind))
    --> c : ¬0 < ub t n
    --> ⊢ rexp (-(ub t n * (max (-izmax) (min izmax (x.ofLp 2)) - p) ^ 2)) ≤ rexp (-(ub t n * (x.ofLp 2 - p) ^ 2)) + 0
    · simp [le_antisymm (not_lt.1 c) b0]
  have b1 : ∑ n ∈ range (un 0), uc (J / 2) 0 n * ez 0 n ≤ ∑ n ∈ range (un 0),
      (uc (J / 2) 0 n * av s r (fun a _ => iuz J 0 (2 * i + a) n) + max 0 (-uc (J / 2) 0 n) * itz 0 n) := by
    refine sum_le_sum fun n hn => ?_
    --> n : ℕ;  hn : n ∈ range (un 0)  ⊢ uc (J / 2) 0 n * ez 0 n ≤ … + max 0 (-uc (J / 2) 0 n) * itz 0 n
    rw [mem_range] at hn
    --> hn : n < un 0
    obtain ⟨z1, z2⟩ := zb (by norm_num) hn
    --> z1 : ez 0 n ≤ rexp (-(ub 0 n * (-izmax + (↑i + s) * ihz - isg J * uz 0 n) ^ 2))
    --> z2 : rexp (-(ub 0 n * (-izmax + (↑i + s) * ihz - isg J * uz 0 n) ^ 2)) ≤ ez 0 n + itz 0 n
    obtain ⟨-, v1, v2⟩ := bnode_le (hU.1 0 (by norm_num) n hn).2 hz.le s0 s1 (-uc (J / 2) 0 n) (isg J * uz 0 n) (-izmax) i
      (av s r fun a _ => iuz J 0 (2 * i + a) n) (by simp only [av, bz_const]; /-> ⊢ (bz s fun a => iuz J 0 (2 * i + a) n) = bz s fun b => bnode (-uc (J / 2) 0 n) (ub 0 n) (isg J * uz 0 n) (-izmax) ihz (2 * i + b) -/ rfl)
    --> v1 : -uc (J / 2) 0 n < 0 → rexp (-(ub 0 n * (-izmax + (↑i + s) * ihz - isg J * uz 0 n) ^ 2)) ≤ av s r fun a x => iuz J 0 (2 * i + a) n
    --> v2 : ¬-uc (J / 2) 0 n < 0 → (av s r fun a x => iuz J 0 (2 * i + a) n) ≤ rexp (-(ub 0 n * (-izmax + (↑i + s) * ihz - isg J * uz 0 n) ^ 2))
    by_cases c : -uc (J / 2) 0 n < 0
    --> c : -uc (J / 2) 0 n < 0
    · rw [max_eq_left c.le]; /-> ⊢ uc (J / 2) 0 n * ez 0 n ≤ (uc (J / 2) 0 n * av s r fun a x => iuz J 0 (2 * i + a) n) + 0 * itz 0 n -/ nlinarith [v1 c]
    --> c : ¬-uc (J / 2) 0 n < 0
    · rw [max_eq_right (not_lt.1 c)]; /-> ⊢ uc (J / 2) 0 n * ez 0 n ≤ … + -uc (J / 2) 0 n * itz 0 n -/ nlinarith [v2 c]
  --> b1 : ∑ n ∈ range (un 0), uc (J / 2) 0 n * ez 0 n ≤ ∑ n ∈ range (un 0), ((uc (J / 2) 0 n * av s r fun a x => iuz J 0 (2 * i + a) n) + max 0 (-uc (J / 2) 0 n) * itz 0 n)
  have b2 : ∑ n ∈ range (un (uty A)), iuc J (uty A) n * (ez (uty A) n * el A n) ≤ ∑ n ∈ range (un (uty A)),
      iuc J (uty A) n * av s r (fun a b => iuz J (uty A) (2 * i + a) n * iur J (uty A) (2 * j + b) n) + iu2 J (uty A) := by
    rw [iu2, ← sum_add_distrib]
    --> ⊢ … ≤ ∑ x ∈ range (un (uty A)), ((iuc J (uty A) x * av s r fun a b => iuz J (uty A) (2 * i + a) x * iur J (uty A) (2 * j + b) x) + max 0 (-iuc J (uty A) x) * (itz (uty A) x + itr (uty A) x))
    refine sum_le_sum fun n hn => ?_
    --> n : ℕ;  hn : n ∈ range (un (uty A))
    --> ⊢ … ≤ (iuc J (uty A) n * av s r fun a b => iuz J (uty A) (2 * i + a) n * iur J (uty A) (2 * j + b) n) + max 0 (-iuc J (uty A) n) * (itz (uty A) n + itr (uty A) n)
    rw [mem_range] at hn
    --> hn : n < un (uty A)
    obtain ⟨a0, b0⟩ := hU.1 _ (uty_lt A) n hn
    --> a0 : 0 ≤ ua (uty A) n;  b0 : 0 ≤ ub (uty A) n
    obtain ⟨z1, z2⟩ := zb (uty_lt A) hn
    --> z1 : ez (uty A) n ≤ rexp (-(ub (uty A) n * (-izmax + (↑i + s) * ihz - isg J * uz (uty A) n) ^ 2))
    --> z2 : rexp (-(ub (uty A) n * (-izmax + (↑i + s) * ihz - isg J * uz (uty A) n) ^ 2)) ≤ ez (uty A) n + itz (uty A) n
    have pr (f g : ℕ → ℝ) : av s r (fun a b => f a * g b) = bz s f * bz r g := by simp only [av, bz]; /-> ⊢ (1 - s) ^ 2 * ((1 - r) ^ 2 * (f 0 * g 0) + 2 * r * (1 - r) * (f 0 * g 1) + r ^ 2 * (f 0 * g 2)) + 2 * s * (1 - s) * ((1 - r) ^ 2 * (f 1 * g 0) + 2 * r * (1 - r) * (f 1 * g 1) + r ^ 2 * (f 1 * g 2)) + s ^ 2 * ((1 - r) ^ 2 * (f 2 * g 0) + 2 * r * (1 - r) * (f 2 * g 1) + r ^ 2 * (f 2 * g 2)) = ((1 - s) ^ 2 * f 0 + 2 * s * (1 - s) * f 1 + s ^ 2 * f 2) * ((1 - r) ^ 2 * g 0 + 2 * r * (1 - r) * g 1 + r ^ 2 * g 2) -/ ring
    obtain ⟨v0, v1, v2⟩ := bnode_le b0 hz.le s0 s1 (-uc (J / 2) (uty A) n) (isg J * uz (uty A) n) (-izmax) i
      (bz s fun a => iuz J (uty A) (2 * i + a) n) rfl
    --> v0 : 0 ≤ bz s fun a => iuz J (uty A) (2 * i + a) n
    --> v1 : -uc (J / 2) (uty A) n < 0 → rexp (-(ub (uty A) n * (-izmax + (↑i + s) * ihz - isg J * uz (uty A) n) ^ 2)) ≤ bz s fun a => iuz J (uty A) (2 * i + a) n
    --> v2 : ¬-uc (J / 2) (uty A) n < 0 → (bz s fun a => iuz J (uty A) (2 * i + a) n) ≤ rexp (-(ub (uty A) n * (-izmax + (↑i + s) * ihz - isg J * uz (uty A) n) ^ 2))
    obtain ⟨w0, w1, w2⟩ := bnode_le a0 (hr A).le r0 r1 (-uc (J / 2) (uty A) n) 0 0 j (bz r fun b => iur J (uty A) (2 * j + b) n) rfl
    --> w0 : 0 ≤ bz r fun b => iur J (uty A) (2 * j + b) n
    --> w1 : -uc (J / 2) (uty A) n < 0 → rexp (-(ua (uty A) n * (0 + (↑j + r) * ihr (uty A) - 0) ^ 2)) ≤ bz r fun b => iur J (uty A) (2 * j + b) n
    --> w2 : ¬-uc (J / 2) (uty A) n < 0 → (bz r fun b => iur J (uty A) (2 * j + b) n) ≤ rexp (-(ua (uty A) n * (0 + (↑j + r) * ihr (uty A) - 0) ^ 2))
    rw [cr] at w1 w2
    --> w1 : -uc (J / 2) (uty A) n < 0 → rexp (-(ua (uty A) n * min (irmax (uty A)) (lat A x) ^ 2)) ≤ …
    --> w2 : ¬-uc (J / 2) (uty A) n < 0 → … ≤ rexp (-(ua (uty A) n * min (irmax (uty A)) (lat A x) ^ 2))
    rw [pr]
    --> ⊢ … ≤ iuc J (uty A) n * ((bz s fun a => iuz J (uty A) (2 * i + a) n) * bz r fun b => iur J (uty A) (2 * j + b) n) + …
    by_cases c : -uc (J / 2) (uty A) n < 0
    --> c : -uc (J / 2) (uty A) n < 0
    · have : 0 ≤ iuc J (uty A) n := mul_nonneg (by linarith) (exp_nonneg _)
      rw [max_eq_left (by linarith), zero_mul, add_zero]
      --> ⊢ iuc J (uty A) n * (ez (uty A) n * el A n) ≤ iuc J (uty A) n * ((bz s fun a => iuz J (uty A) (2 * i + a) n) * bz r fun b => iur J (uty A) (2 * j + b) n)
      refine mul_le_mul_of_nonneg_left (mul_le_mul (z1.trans (v1 c)) ((gauss_mono a0 ?_).trans (w1 c)) (exp_nonneg _) v0) this
      --> ⊢ |min (irmax (uty A)) (lat A x)| ≤ |lat A x|
      exact abs_le_abs_of_nonneg (le_min (rp A).le (lat_pos A x).le) (min_le_right _ _)
    --> c : ¬-uc (J / 2) (uty A) n < 0
    · have c0 : 0 ≤ -iuc J (uty A) n := neg_nonneg.2 (mul_nonpos_of_nonpos_of_nonneg (by linarith) (exp_nonneg _))
      rw [max_eq_right c0]
      --> ⊢ … ≤ … + -iuc J (uty A) n * (itz (uty A) n + itr (uty A) n)
      have l2 : exp (-(ua (uty A) n * min (irmax (uty A)) (lat A x) ^ 2)) ≤ el A n + itr (uty A) n := by
        rcases min_choice (irmax (uty A)) (lat A x) with e | e <;> rw [e]
        --> e : min (irmax (uty A)) (lat A x) = irmax (uty A)
        --> ⊢ rexp (-(ua (uty A) n * irmax (uty A) ^ 2)) ≤ el A n + itr (uty A) n
        · exact le_add_of_nonneg_left (exp_nonneg _)
        --> e : min (irmax (uty A)) (lat A x) = lat A x
        --> ⊢ rexp (-(ua (uty A) n * lat A x ^ 2)) ≤ el A n + itr (uty A) n
        · exact le_add_of_nonneg_right (exp_nonneg _)
      have t0 : 0 ≤ itz (uty A) n := by unfold itz; /-> ⊢ 0 ≤ if 0 < ub (uty A) n then rexp (-(ub (uty A) n * (izmax - |uz (uty A) n|) ^ 2)) else 0 -/ positivity
      have t1 : 0 ≤ itr (uty A) n := exp_nonneg _
      have e0 : 0 ≤ ez (uty A) n := exp_nonneg _
      have e1 : ez (uty A) n ≤ 1 := gauss_le1 b0 _
      have k : (bz s fun a => iuz J (uty A) (2 * i + a) n) * (bz r fun b => iur J (uty A) (2 * j + b) n) ≤
          ez (uty A) n * el A n + (itz (uty A) n + itr (uty A) n) := by
        linarith [mul_le_mul_of_nonneg_right ((v2 c).trans z2) w0, mul_le_mul_of_nonneg_left ((w2 c).trans l2) e0,
          mul_le_mul_of_nonneg_left ((w2 c).trans (gauss_le1 a0 _)) t0, mul_le_mul_of_nonneg_left e1 t1]
      linarith [mul_le_mul_of_nonneg_left k c0]
  have b3 : ∑ B ∈ (range 5).erase A, ∑ n ∈ range (un (uty B)), iuc J (uty B) n * (ez (uty B) n * el B n) ≤
      ∑ B ∈ range 5, ∑ n ∈ range (un (uty B)), max 0 (iuc J (uty B) n) * itr (uty B) n := by
    refine (sum_le_sum fun B hB => sum_le_sum fun n hn => ?_).trans
      (sum_le_sum_of_subset_of_nonneg (erase_subset A _) fun _ _ _ => by unfold itr; /-> x✝¹ : x✝² ∈ range 5;  x✝ : x✝² ∉ (range 5).erase A  ⊢ 0 ≤ ∑ i ∈ range (un (uty x✝²)), max 0 (iuc J (uty x✝²) i) * rexp (-(ua (uty x✝²) i * irmax (uty x✝²) ^ 2)) -/ positivity)
    --> B : ℕ;  hB : B ∈ (range 5).erase A;  n : ℕ;  hn : n ∈ range (un (uty B))
    --> ⊢ iuc J (uty B) n * (ez (uty B) n * el B n) ≤ max 0 (iuc J (uty B) n) * itr (uty B) n
    obtain ⟨a0, b0⟩ := hU.1 _ (uty_lt B) n (mem_range.1 hn)
    --> a0 : 0 ≤ ua (uty B) n;  b0 : 0 ≤ ub (uty B) n
    rw [mem_erase, mem_range] at hB
    --> hB : B ≠ A ∧ B < 5
    exact mul_le_mul (le_max_right _ _) ((mul_le_of_le_one_left (exp_nonneg _) (gauss_le1 b0 _)).trans
      (gauss_mono a0 (abs_le_abs_of_nonneg (rp B).le (far B hB.2 hB.1)))) (by positivity) (le_max_left _ _)
  rw [ex, ← add_sum_erase _ _ (mem_range.2 hA)]
  --> ⊢ ∑ n ∈ range (un 0), uc (J / 2) 0 n * ez 0 n + (∑ n ∈ range (un (uty A)), iuc J (uty A) n * (ez (uty A) n * el A n) + ∑ x ∈ (range 5).erase A, ∑ n ∈ range (un (uty x)), iuc J (uty x) n * (ez (uty x) n * el x n)) ≤ …
  simp only [iuu, iu1, av_add, av_sum, av_const, av_mul]
  --> ⊢ … ≤ ∑ x ∈ range (un 0), ((uc (J / 2) 0 x * av s r fun a b => iuz J 0 (2 * i + a) x) + max 0 (-uc (J / 2) 0 x) * itz 0 x) + ∑ A ∈ range 5, ∑ n ∈ range (un (uty A)), max 0 (iuc J (uty A) n) * itr (uty A) n + ((∑ x ∈ range (un (uty A)), iuc J (uty A) x * av s r fun a b => iuz J (uty A) (2 * i + a) x * iur J (uty A) (2 * j + b) x) + iu2 J (uty A))
  linarith

theorem inner_le (h : Inner.Facts) (hU : U.Facts) {K : ℕ → ℝ} {B : ℝ}
    (ps : ∀ a b : ℝ, 0 ≤ K 2 * (a * a) + K 3 * (a * b) + K 4 * (b * b)) (pos : ∀ J < 2 * iJ, 0 ≤ K (7 + J))
    (le : ∀ c < inC, ∑ f ∈ range (7 + 2 * iJ), (K f * iCF c f + |K f| * iEF c f) ≤ B) (x : Space) :
    K 0 * pd (unit 2) (gI 0) x + K 1 * pd (unit 2) (gI 1) x + (K 2 * ggI 0 0 x + K 3 * ggI 0 1 x + K 4 * ggI 1 1 x) +
      K 5 * gI 0 x + K 6 * gI 1 x + ∑ J ∈ range (2 * iJ), K (7 + J) * uJ J x ≤ B := by
  obtain ⟨A, hA, far⟩ := exists_active h x
  --> A : ℕ;  hA : A < 5;  far : ∀ B < 5, B ≠ A → irmax (uty B) ≤ lat B x
  obtain ⟨i, hi, s, s0, s1, es, hs⟩ := sp_hull imz (zeta x)
  --> i : ℕ;  hi : i < imz + 1;  s : ℝ;  s0 : 0 ≤ s;  s1 : s ≤ 1
  --> es : max 0 (min (↑imz + 1) (zeta x)) = ↑i + s
  --> hs : ∀ (d : ℕ) (c : ℕ → ℝ), sp d imz c (zeta x) = bz s fun a => bp d imz c (2 * i + a)
  obtain ⟨j, hj, r, r0, r1, er, hr⟩ := sp_hull imr (1 / ihr (uty A) * lat A x)
  --> j : ℕ;  hj : j < imr + 1;  r : ℝ;  r0 : 0 ≤ r;  r1 : r ≤ 1
  --> er : max 0 (min (↑imr + 1) (1 / ihr (uty A) * lat A x)) = ↑j + r
  --> hr : ∀ (d : ℕ) (c : ℕ → ℝ), sp d imr c (1 / ihr (uty A) * lat A x) = bz r fun a => bp d imr c (2 * j + a)
  have ub := sum_le_sum (s := range (2 * iJ)) fun J hJ =>
    mul_le_mul_of_nonneg_left (u_le h hU hA far s0 s1 r0 r1 es er J) (pos J (mem_range.1 hJ))
  --> ub : ∑ i ∈ range (2 * iJ), K (7 + i) * uJ i x ≤ ∑ i_1 ∈ range (2 * iJ), K (7 + i_1) * av s r fun a b => iuu i_1 (uty A) (2 * i + a) (2 * j + b)
  have fine (p) (hp : p < 2 * imz + 3) (q) (hq : q < 2 * imr + 3) : ∑ f ∈ range (7 + 2 * iJ), K f * ifeat f (uty A) p q ≤ B := by
    obtain ⟨a0, a1, b0, b1, lt, en⟩ := (h.2.2.2.1 _ (uty_lt A) p hp q hq).resolve_left (by interval_cases A <;> simp [uty])
    --> a0 : 0 ≤ iws (uty A) p;  a1 : iws (uty A) p ≤ 1;  b0 : 0 ≤ iwr (uty A) q;  b1 : iwr (uty A) q ≤ 1
    --> lt : icell (uty A) p + jcell (uty A) q + 2 * istride + 2 < inC
    --> en : ∀ f < 7 + 2 * iJ, |ifeat f (uty A) p q - ∑ a ∈ range 3, iwz (uty A) p a * ∑ b ∈ range 3, iwq (uty A) q b * iCF (icell (uty A) p + jcell (uty A) q + a * istride + b) f| ≤ ∑ a ∈ range 3, iwz (uty A) p a * ∑ b ∈ range 3, iwq (uty A) q b * iEF (icell (uty A) p + jcell (uty A) q + a * istride + b) f
    have e (F : ℕ → ℕ → ℝ) : ∑ a ∈ range 3, iwz (uty A) p a * ∑ b ∈ range 3, iwq (uty A) q b * F a b =
      av (iws (uty A) p) (iwr (uty A) q) F := by simp only [sum3]; /-> ⊢ iwz (uty A) p 0 * (iwq (uty A) q 0 * F 0 0 + iwq (uty A) q 1 * F 0 1 + iwq (uty A) q 2 * F 0 2) + iwz (uty A) p 1 * (iwq (uty A) q 0 * F 1 0 + iwq (uty A) q 1 * F 1 1 + iwq (uty A) q 2 * F 1 2) + iwz (uty A) p 2 * (iwq (uty A) q 0 * F 2 0 + iwq (uty A) q 1 * F 2 1 + iwq (uty A) q 2 * F 2 2) = … -/ rfl
    simp only [e] at en
    --> en : ∀ f < 7 + 2 * iJ, |ifeat f (uty A) p q - av (iws (uty A) p) (iwr (uty A) q) fun a b => …| ≤ av (iws (uty A) p) (iwr (uty A) q) fun a b => …
    have := av_mono a0 a1 b0 b1 fun a ha b hb => le (icell (uty A) p + jcell (uty A) q + a * istride + b)
      (by interval_cases a <;> omega)
    --> this : (av (iws (uty A) p) (iwr (uty A) q) fun a b => ∑ f ∈ range (7 + 2 * iJ), (K f * iCF (icell (uty A) p + jcell (uty A) q + a * istride + b) f + |K f| * iEF (icell (uty A) p + jcell (uty A) q + a * istride + b) f)) ≤ av (iws (uty A) p) (iwr (uty A) q) fun a b => B
    simp only [av_const, av_sum, av_add, av_mul] at this
    --> this : ∑ x ∈ range (7 + 2 * iJ), ((K x * av (iws (uty A) p) (iwr (uty A) q) fun a b => iCF … x) + |K x| * av (iws (uty A) p) (iwr (uty A) q) fun a b => iEF … x) ≤ B
    refine (sum_le_sum fun f hf => ?_).trans this
    --> f : ℕ;  hf : f ∈ range (7 + 2 * iJ)
    --> ⊢ K f * ifeat f (uty A) p q ≤ (K f * av (iws (uty A) p) (iwr (uty A) q) fun a b => iCF (icell (uty A) p + jcell (uty A) q + a * istride + b) f) + |K f| * av (iws (uty A) p) (iwr (uty A) q) fun a b => iEF (icell (uty A) p + jcell (uty A) q + a * istride + b) f
    have k := mul_le_mul_of_nonneg_left (en f (mem_range.1 hf)) (abs_nonneg (K f))
    --> k : |K f| * |ifeat f (uty A) p q - av (iws (uty A) p) (iwr (uty A) q) fun a b => iCF (icell (uty A) p + jcell (uty A) q + a * istride + b) f| ≤ |K f| * av (iws (uty A) p) (iwr (uty A) q) fun a b => iEF (icell (uty A) p + jcell (uty A) q + a * istride + b) f
    rw [← abs_mul] at k
    --> k : |K f * (ifeat f (uty A) p q - …)| ≤ …
    linarith [(abs_le.1 k).2]
  have zero (B) (hB : B ∈ range 5) (ne : B ≠ A) (d k e) :
      sp2 d k imz imr (ig2 e (uty B)) (zeta x) (1 / ihr (uty B) * lat B x) = 0 := by
    have : (imr + 1 : ℝ) ≤ 1 / ihr (uty B) * lat B x := by
      rw [one_div_mul_eq_div, le_div_iff₀ (h.1.2 _ (uty_lt B)).1]; /-> ⊢ (↑imr + 1) * ihr (uty B) ≤ lat B x -/ exact far B (mem_range.1 hB) ne
    simp only [sp2, fun i => sp_far (c := ig2 e (uty B) i) this (if_pos rfl), sp_zero]
  have v1 (d e) : sp d imz (ig1 e) (zeta x) = av s r fun a _ => ib1 e d (2 * i + a) := by simp only [hs, av, bz_const]; /-> ⊢ (bz s fun a => bp d imz (ig1 e) (2 * i + a)) = bz s fun a => ib1 e d (2 * i + a) -/ rfl
  --> v1 : ∀ (d e : ℕ), sp d imz (ig1 e) (zeta x) = av s r fun a x => ib1 e d (2 * i + a)
  have v2 (d k e) : sp2 d k imz imr (ig2 e (uty A)) (zeta x) (1 / ihr (uty A) * lat A x) =
    av s r fun a b => ib2 e (uty A) d k (2 * i + a) (2 * j + b) := sp2_av hs hr _ _ _
  have val (e) : gI e x = (av s r fun a _ => ib1 e 0 (2 * i + a)) + av s r fun a b => ib2 e (uty A) 0 0 (2 * i + a) (2 * j + b) := by
    rw [gI, sum_eq_single_of_mem A (mem_range.2 hA) fun B a b => zero B a b _ _ _, v1, v2]
  --> val : ∀ (e : ℕ), gI e x = (av s r fun a x => ib1 e 0 (2 * i + a)) + av s r fun a b => ib2 e (uty A) 0 0 (2 * i + a) (2 * j + b)
  have der (e k) : pd (unit k) (gI e) x = (av s r fun a b => igz e (uty A) (2 * i + a) (2 * j + b)) * (if 2 = k then 1 else 0) +
      (av s r fun a b => igr e (uty A) (2 * i + a) (2 * j + b)) * pd (unit k) (lat A) x := by
    have S (B) := soft_sp2 imz imr (ig2 e (uty B)) soft_zeta (soft_lat B (1 / ihr (uty B)))
    --> S : ∀ (B : ℕ), (Soft fun x => sp2 0 0 imz imr (ig2 e (uty B)) (zeta x) (1 / ihr (uty B) * lat B x)) ∧ ∀ (v x : Space), pd v (fun x => sp2 0 0 imz imr (ig2 e (uty B)) (zeta x) (1 / ihr (uty B) * lat B x)) x = sp2 1 0 imz imr (ig2 e (uty B)) (zeta x) (1 / ihr (uty B) * lat B x) * pd v zeta x + sp2 0 1 imz imr (ig2 e (uty B)) (zeta x) (1 / ihr (uty B) * lat B x) * pd v (fun x => 1 / ihr (uty B) * lat B x) x
    have pz : pd (unit k) zeta x = 1 / ihz * if 2 = k then 1 else 0 := by
      unfold zeta; /-> ⊢ pd (unit k) (fun x => 1 / ihz * (x.ofLp 2 + izmax)) x = 1 / ihz * if 2 = k then 1 else 0 -/ simp (disch := fun_prop) only [pd_const_mul, pd_add, pd_const, pd_coord, add_zero]
    unfold gI
    --> ⊢ pd (unit k) (fun x => sp 0 imz (ig1 e) (zeta x) + ∑ A ∈ range 5, sp2 0 0 imz imr (ig2 e (uty A)) (zeta x) (1 / ihr (uty A) * lat A x)) x = …
    rw [pd_add ((soft_sp1 _ _ soft_zeta).1.2 x) (DifferentiableAt.fun_sum fun B _ => (S B).1.2 x), pd_sum _ fun B _ => (S B).1.2 x,
      sum_eq_single_of_mem A (mem_range.2 hA) fun B a b => by rw [(S B).2, zero B a b, zero B a b]; /-> le : ∀ c < inC, ∑ f ∈ range (7 + 2 * iJ), (K f * iCF c f + |K f| * iEF c f) ≤ B✝;  fine : ∀ p < 2 * imz + 3, ∀ q < 2 * imr + 3, ∑ f ∈ range (7 + 2 * iJ), K f * ifeat f (uty A) p q ≤ B✝;  B : ℕ;  a : B ∈ range 5;  b : B ≠ A  ⊢ 0 * pd (unit k) zeta x + 0 * pd (unit k) (fun x => 1 / ihr (uty B) * lat B x) x = 0 -/ ring,
      (S A).2, (soft_sp1 _ _ soft_zeta).2, v1, v2, v2, pz, pd_const_mul]
    --> ⊢ (av s r fun a x => ib1 e 1 (2 * i + a)) * (1 / ihz * if 2 = k then 1 else 0) + ((av s r fun a b => ib2 e (uty A) 1 0 (2 * i + a) (2 * j + b)) * (1 / ihz * if 2 = k then 1 else 0) + (av s r fun a b => ib2 e (uty A) 0 1 (2 * i + a) (2 * j + b)) * (1 / ihr (uty A) * pd (unit k) (lat A) x)) = …
    simp only [igz, igr, av_mul, av_add]; /-> ⊢ … = (1 / ihz * ((av s r fun a x => ib1 e 1 (2 * i + a)) + av s r fun a b => ib2 e (uty A) 1 0 (2 * i + a) (2 * j + b)) * if 2 = k then 1 else 0) + (1 / ihr (uty A) * av s r fun a b => ib2 e (uty A) 0 1 (2 * i + a) (2 * j + b)) * pd (unit k) (lat A) x -/ ring
  have tot := av_mono s0 s1 r0 r1 fun a ha b hb => fine (2 * i + a) (by omega) (2 * j + b) (by omega)
  --> tot : (av s r fun a b => ∑ f ∈ range (7 + 2 * iJ), K f * ifeat f (uty A) (2 * i + a) (2 * j + b)) ≤ av s r fun a b => B
  have fu (J t p q) : ifeat (7 + J) t p q = iuu J t p q := by simp [ifeat]
  simp only [sum_range_add, fu] at tot
  --> tot : (av s r fun a b => ∑ f ∈ range 7, … + ∑ x ∈ range (2 * iJ), K (7 + x) * iuu x (uty A) (2 * i + a) (2 * j + b)) ≤ av s r fun a b => B
  simp only [sum_range_succ, sum_range_zero, ifeat, Nat.reduceLeDiff, Nat.reduceLT, Nat.reduceEqDiff, Nat.reduceSub, if_true, if_false,
    igg, av_const, av_sum, av_add, av_mul] at tot
  have jen (f g : ℕ → ℕ → ℝ) : K 2 * (av s r f * av s r f) + K 3 * (av s r f * av s r g) + K 4 * (av s r g * av s r g) ≤
      K 2 * av s r (fun a b => f a b * f a b) + K 3 * av s r (fun a b => f a b * g a b) + K 4 * av s r (fun a b => g a b * g a b) := by
    have := av_mono (f := fun a b => (2 * K 2 * av s r f + K 3 * av s r g) * f a b + (2 * K 4 * av s r g + K 3 * av s r f) * g a b)
      (g := fun a b => K 2 * (f a b * f a b) + K 3 * (f a b * g a b) + K 4 * (g a b * g a b) +
        (K 2 * (av s r f * av s r f) + K 3 * (av s r f * av s r g) + K 4 * (av s r g * av s r g)))
      s0 s1 r0 r1 fun a _ b _ => by linarith [ps (f a b - av s r f) (g a b - av s r g)]
    --> this : (av s r fun a b => (2 * K 2 * av s r f + K 3 * av s r g) * f a b + (2 * K 4 * av s r g + K 3 * av s r f) * g a b) ≤ av s r fun a b => K 2 * (f a b * f a b) + K 3 * (f a b * g a b) + K 4 * (g a b * g a b) + (K 2 * (av s r f * av s r f) + K 3 * (av s r f * av s r g) + K 4 * (av s r g * av s r g))
    simp only [av_add, av_mul, av_const] at this
    --> this : … * av s r f + … * av s r g ≤ (((K 2 * av s r fun a b => f a b * f a b) + K 3 * av s r fun a b => f a b * g a b) + K 4 * av s r fun a b => g a b * g a b) + …
    linarith
  have j1 := jen (fun a b => igz 0 (uty A) (2 * i + a) (2 * j + b)) fun a b => igz 1 (uty A) (2 * i + a) (2 * j + b)
  have j2 := jen (fun a b => igr 0 (uty A) (2 * i + a) (2 * j + b)) fun a b => igr 1 (uty A) (2 * i + a) (2 * j + b)
  have j3 := mul_le_mul_of_nonneg_left (pd_lat A x).2 (ps (av s r fun a b => igr 0 (uty A) (2 * i + a) (2 * j + b))
    (av s r fun a b => igr 1 (uty A) (2 * i + a) (2 * j + b)))
  simp only [ggI, Fin.sum_univ_three, der, val, (pd_lat A x).1, Fin.reduceEq, if_true, if_false]
  linear_combination tot + ub + j1 + j2 + j3
end QM
end
end

-- Module Cav
section
/-! The molecule in the cavity: the lower bound 0, and a family of trial states. -/
noncomputable section
namespace QM
open Finset

variable {N up : ℕ} {nuc : List (ℝ × Space)} {ω l : ℝ} {cp : Fin 3 → ℝ}

theorem snoc_swap (x : Config N) (q : Space) (i j : Fin N) :
    (Fin.snoc (α := fun _ => Space) (x ∘ Equiv.swap i j) q) =
      (Fin.snoc (α := fun _ => Space) x q) ∘ Equiv.swap i.castSucc j.castSucc := by
  funext a
  --> a : Fin (N + 1)
  --> ⊢ Fin.snoc (x ∘ ⇑(Equiv.swap i j)) q a = (Fin.snoc x q ∘ ⇑(Equiv.swap i.castSucc j.castSucc)) a
  refine Fin.lastCases ?_ (fun b => ?_) a
  --> ⊢ Fin.snoc (x ∘ ⇑(Equiv.swap i j)) q (Fin.last N) = … (Fin.last N)
  · simp [Equiv.swap_apply_of_ne_of_ne (Fin.castSucc_ne_last i).symm (Fin.castSucc_ne_last j).symm]
  --> b : Fin N  ⊢ Fin.snoc (x ∘ ⇑(Equiv.swap i j)) q b.castSucc = … b.castSucc
  · simp [(Fin.castSucc_injective N).swap_apply]

def cavLabel (N up : ℕ) : Fin (N + 1) → ℕ := Fin.snoc (α := fun _ => ℕ) (fun i => if i.val < up then 0 else 1) 2

theorem cav_allowed : ((molecule N up nuc).inCavity ω cp).Allowed = fun ψ : Config (N + 1) → ℝ =>
    ∀ i j, i ≠ j → cavLabel N up i = cavLabel N up j →
      ∀ x, ψ (x ∘ Equiv.swap i j) = if cavLabel N up i ∈ ([] : List ℕ) then ψ x else -ψ x := by
  funext ψ
  --> ψ : (Fin (N + 1) → Space) → ℝ
  --> ⊢ ((molecule N up nuc).inCavity ω cp).Allowed ψ = ∀ (i j : Fin (N + 1)), i ≠ j → cavLabel N up i = cavLabel N up j → ∀ (x : Fin (N + 1) → Space), ψ (x ∘ ⇑(Equiv.swap i j)) = if cavLabel N up i ∈ [] then ψ x else -ψ x
  apply propext
  --> ⊢ ((molecule N up nuc).inCavity ω cp).Allowed ψ ↔ ∀ (i j : Fin (N + 1)), i ≠ j → cavLabel N up i = cavLabel N up j → ∀ (x : Fin (N + 1) → Space), ψ (x ∘ ⇑(Equiv.swap i j)) = if cavLabel N up i ∈ [] then ψ x else -ψ x
  simp only [List.not_mem_nil, if_false]
  --> ⊢ … ↔ ∀ (i j : Fin (N + 1)), i ≠ j → cavLabel N up i = cavLabel N up j → ∀ (x : Fin (N + 1) → Space), ψ (x ∘ ⇑(Equiv.swap i j)) = -ψ x
  constructor
  --> ⊢ ((molecule N up nuc).inCavity ω cp).Allowed ψ → ∀ (i j : Fin (N + 1)), i ≠ j → cavLabel N up i = cavLabel N up j → ∀ (x : Fin (N + 1) → Space), ψ (x ∘ ⇑(Equiv.swap i j)) = -ψ x
  · intro h i j
    --> h : ((molecule N up nuc).inCavity ω cp).Allowed ψ;  i j : Fin (N + 1)
    refine Fin.lastCases ?_ (fun a => ?_) i <;> refine Fin.lastCases ?_ (fun b => ?_) j <;>
      simp only [cavLabel, Fin.snoc_last, Fin.snoc_castSucc]
    --> ⊢ Fin.last N ≠ Fin.last N → True → ∀ (x : Fin (N + 1) → Space), ψ (x ∘ ⇑(Equiv.swap (Fin.last N) (Fin.last N))) = -ψ x
    · simp
    --> b : Fin N
    --> ⊢ Fin.last N ≠ b.castSucc → (2 = if ↑b < up then 0 else 1) → ∀ (x : Fin (N + 1) → Space), ψ (x ∘ ⇑(Equiv.swap (Fin.last N) b.castSucc)) = -ψ x
    · intro _ h; /-> a✝ : Fin.last N ≠ b.castSucc;  h : 2 = if ↑b < up then 0 else 1 -/ split_ifs at h <;> omega
    --> a : Fin N
    --> ⊢ a.castSucc ≠ Fin.last N → (if ↑a < up then 0 else 1) = 2 → ∀ (x : Fin (N + 1) → Space), ψ (x ∘ ⇑(Equiv.swap a.castSucc (Fin.last N))) = -ψ x
    · intro _ h; /-> a✝ : a.castSucc ≠ Fin.last N;  h : (if ↑a < up then 0 else 1) = 2 -/ split_ifs at h <;> omega
    --> a b : Fin N
    --> ⊢ a.castSucc ≠ b.castSucc → ((if ↑a < up then 0 else 1) = if ↑b < up then 0 else 1) → ∀ (x : Fin (N + 1) → Space), ψ (x ∘ ⇑(Equiv.swap a.castSucc b.castSucc)) = -ψ x
    · intro hab hl x
      --> hab : a.castSucc ≠ b.castSucc;  hl : (if ↑a < up then 0 else 1) = if ↑b < up then 0 else 1
      --> x : Fin (N + 1) → Space
      have := h (x (Fin.last N)) a b (by simpa using hab) (by split_ifs at hl <;> simp_all <;> omega) (Fin.init x)
      --> this : (fun x_1 => ψ (Fin.snoc x_1 (x (Fin.last N)))) (Fin.init x ∘ ⇑(Equiv.swap a b)) = -(fun x_1 => ψ (Fin.snoc x_1 (x (Fin.last N)))) (Fin.init x)
      simpa only [snoc_swap, Fin.snoc_init_self] using this
  --> ⊢ (∀ (i j : Fin (N + 1)), …) → ((molecule N up nuc).inCavity ω cp).Allowed ψ
  · intro h q a b hab hl x
    --> h : ∀ (i j : Fin (N + 1)), i ≠ j → cavLabel N up i = cavLabel N up j → ∀ (x : Fin (N + 1) → Space), ψ (x ∘ ⇑(Equiv.swap i j)) = -ψ x
    --> q : Space;  a b : Fin N;  hab : a ≠ b;  hl : ↑a < up ↔ ↑b < up;  x : Fin N → Space
    --> ⊢ (fun x => ψ (Fin.snoc x q)) (x ∘ ⇑(Equiv.swap a b)) = -(fun x => ψ (Fin.snoc x q)) x
    simp only [snoc_swap]
    --> ⊢ ψ (Fin.snoc x q ∘ ⇑(Equiv.swap a.castSucc b.castSucc)) = -ψ (Fin.snoc x q)
    exact h _ _ (by simpa using hab) (by simp [cavLabel, hl]) _

theorem cav_mass (i) : ((molecule N up nuc).inCavity ω cp).mass i = 1 := by
  refine Fin.lastCases ?_ (fun a => ?_) i <;> simp [Particles.inCavity, molecule]

theorem weight_init : Weight fun x : Config (N + 1) => (molecule N up nuc).potential (Fin.init x) := by
  have : Mild fun x : Config (N + 1) => (molecule N up nuc).potential (Fin.init x) := by
    simp only [molecule, coulomb, Fin.init]
    fun_prop
  exact this.weight

theorem cav_weight : Weight ((molecule N up nuc).inCavity ω cp).potential := by
  have h : Tempered fun x : Config (N + 1) =>
      ∑ k, ((ω * x (Fin.last N) k - cp k * ∑ i : Fin N, x i.castSucc k) ^ 2 - ω) / 2 := by fun_prop
  exact Weight.add (weight_init (N := N) (up := up) (nuc := nuc)) (by fun_prop)

theorem osc_nonneg {Ψ E : Config N → ℝ} (hΨ : Test Ψ) (hE : Tempered E) (hd : Differentiable ℝ E)
    (v : Config N) (h : ∀ x, pd v E x = ω) : 0 ≤ ∫ x, (pd v Ψ x ^ 2 / 2 + (E x ^ 2 - ω) / 2 * Ψ x ^ 2) := by
  have dΨ : Differentiable ℝ Ψ := hΨ.smooth.differentiable (by simp)
  have t : Trial fun x => (-1 / 2) * (E x * (Ψ x * Ψ x)) := by fun_prop
  rw [← integral_pd t v]
  --> ⊢ ∫ (x : Config N), pd v (fun x => -1 / 2 * (E x * (Ψ x * Ψ x))) x ≤ …
  refine integral_mono (by fun_prop) (by fun_prop) fun x => ?_
  --> x : Config N
  --> ⊢ pd v (fun x => -1 / 2 * (E x * (Ψ x * Ψ x))) x ≤ pd v Ψ x ^ 2 / 2 + (E x ^ 2 - ω) / 2 * Ψ x ^ 2
  simp (disch := fun_prop) only [pd_mul, pd_const, h]
  --> ⊢ 0 * (E x * (Ψ x * Ψ x)) + -1 / 2 * (ω * (Ψ x * Ψ x) + E x * (pd v Ψ x * Ψ x + Ψ x * pd v Ψ x)) ≤ …
  nlinarith [sq_nonneg (pd v Ψ x + E x * Ψ x)]

theorem cav_atLeast : AtLeast ((molecule N up nuc).inCavity ω cp) (molecule N up nuc).groundEnergy := …  -- left out, as it's proved elsewhere

theorem cav_regular : Regular ((molecule N up nuc).inCavity ω cp) :=
  ⟨cav_weight, by rw [cav_allowed]; exact sector_labels _ _, _, cav_atLeast⟩

theorem cav_lower : (molecule N up nuc).groundEnergy ≤ ((molecule N up nuc).inCavity ω cp).groundEnergy :=
  cav_regular.le_groundEnergy_iff.2 cav_atLeast

theorem exists_gam {Ω : Fin 3 → ℝ} (h : ∀ k, 0 < Ω k) : ∃ γ : Space → ℝ, Trial γ ∧ Differentiable ℝ γ ∧
    (∀ k q, pd (unit k) γ q = -(Ω k * q k) * γ q) ∧ 0 < ∫ q, γ q ^ 2 := by
  have t : Trial fun q : Space => Real.exp (∑ k, (-Ω k / 2) * q k ^ 2) := by
    obtain ⟨m, -, hm⟩ := exists_min_image univ Ω univ_nonempty
    --> m : Fin 3;  hm : ∀ x' ∈ univ, Ω m ≤ Ω x'
    refine Trial.exp_of_sq (a := Ω m / 2) (by fun_prop) (by linarith [h m]) 0 fun q => ?_
    --> q : Space  ⊢ ∑ k, -Ω k / 2 * q.ofLp k ^ 2 ≤ 0 - Ω m / 2 * ‖q‖ ^ 2
    rw [EuclideanSpace.real_norm_sq_eq, zero_sub, mul_sum, ← sum_neg_distrib]
    --> ⊢ ∑ k, -Ω k / 2 * q.ofLp k ^ 2 ≤ ∑ x, -(Ω m / 2 * q.ofLp x ^ 2)
    exact sum_le_sum fun k hk => by nlinarith [hm k hk, sq_nonneg (q k)]
  refine ⟨_, t, by fun_prop, fun k q => ?_, ?_⟩
  --> k : Fin 3;  q : Space
  --> ⊢ pd (unit k) (fun q => Real.exp (∑ k, -Ω k / 2 * q.ofLp k ^ 2)) q = -(Ω k * q.ofLp k) * Real.exp (∑ k, -Ω k / 2 * q.ofLp k ^ 2)
  · simp (disch := fun_prop) only [pd_exp, pd_sum, pd_const_mul, pd_pow, pd_coord]
    --> ⊢ Real.exp (∑ x, -Ω x / 2 * q.ofLp x ^ 2) * ∑ x, -Ω x / 2 * (↑2 * q.ofLp x ^ (2 - 1) * if x = k then 1 else 0) = -(Ω k * q.ofLp k) * Real.exp (∑ x, -Ω x / 2 * q.ofLp x ^ 2)
    simp
    --> ⊢ … * (-Ω k / 2 * (2 * q.ofLp k)) = -(Ω k * q.ofLp k * …)
    ring
  --> ⊢ 0 < ∫ (q : Space), Real.exp (∑ k, -Ω k / 2 * q.ofLp k ^ 2) ^ 2
  · have i : Integrable fun q : Space => Real.exp (∑ k, (-Ω k / 2) * q k ^ 2) ^ 2 := by
      simp only [sq (Real.exp _)]
      --> ⊢ Integrable (fun q => Real.exp (∑ x, -Ω x / 2 * q.ofLp x ^ 2) * Real.exp (∑ x, -Ω x / 2 * q.ofLp x ^ 2)) volume
      exact (t.mul_tempered t.tempered).rapid.integrable
    simp only [← Real.exp_nat_mul] at i ⊢
    --> i : Integrable (fun q => Real.exp (↑2 * ∑ x, -Ω x / 2 * q.ofLp x ^ 2)) volume
    --> ⊢ 0 < ∫ (q : Space), Real.exp (↑2 * ∑ x, -Ω x / 2 * q.ofLp x ^ 2)
    exact integral_exp_pos i

theorem gam_moment {Ω : Fin 3 → ℝ} {γ : Space → ℝ} (h : ∀ k, 0 < Ω k) (t : Trial γ) (d : Differentiable ℝ γ)
    (e : ∀ k q, pd (unit k) γ q = -(Ω k * q k) * γ q) (A : ℝ) (B C : Fin 3 → ℝ) :
    ∫ q : Space, (A + ∑ k, (B k * q k + C k * q k ^ 2)) * γ q ^ 2 = (A + ∑ k, C k / (2 * Ω k)) * ∫ q, γ q ^ 2 := by
  have one (k) : ∫ q : Space, (B k * q k + C k * q k ^ 2) * γ q ^ 2 = C k / (2 * Ω k) * ∫ q, γ q ^ 2 := by
    have t' : Trial fun q : Space => (-1 / (2 * Ω k)) * ((B k + C k * q k) * (γ q * γ q)) := by fun_prop
    rw [← integral_const_mul, ← sub_eq_zero, ← integral_sub (by fun_prop) (by fun_prop), ← integral_pd t' (unit k)]
    --> ⊢ ∫ (a : Space), (B k * a.ofLp k + C k * a.ofLp k ^ 2) * γ a ^ 2 - C k / (2 * Ω k) * γ a ^ 2 = ∫ (x : Space), pd (unit k) (fun q => -1 / (2 * Ω k) * ((B k + C k * q.ofLp k) * (γ q * γ q))) x
    congr with q
    --> q : Space
    --> ⊢ (B k * q.ofLp k + C k * q.ofLp k ^ 2) * γ q ^ 2 - C k / (2 * Ω k) * γ q ^ 2 = pd (unit k) … q
    simp (disch := fun_prop) only [pd_mul, pd_const, pd_add, pd_coord, e, if_true]
    --> ⊢ … = 0 * … + -1 / (2 * Ω k) * ((0 + (0 * q.ofLp k + C k * 1)) * (γ q * γ q) + (B k + C k * q.ofLp k) * (-(Ω k * q.ofLp k) * γ q * γ q + γ q * (-(Ω k * q.ofLp k) * γ q)))
    have := h k
    --> this : 0 < Ω k
    field_simp
    --> ⊢ γ q ^ 2 * (q.ofLp k * (B k + q.ofLp k * C k) * 2 * Ω k - C k) = γ q ^ 2 * ((B k + q.ofLp k * C k) * 2 * Ω k * 0 + -(0 + (q.ofLp k * 0 + C k) + q.ofLp k * (B k + q.ofLp k * C k) * Ω k * (-1 + -1)))
    ring
  simp only [add_mul A, sum_mul]
  --> ⊢ ∫ (q : Space), A * γ q ^ 2 + ∑ i, (B i * q.ofLp i + C i * q.ofLp i ^ 2) * γ q ^ 2 = (A * ∫ (q : Space), γ q ^ 2) + ∑ i, C i / (2 * Ω i) * ∫ (q : Space), γ q ^ 2
  rw [integral_add (by fun_prop) (by fun_prop), integral_finsetSum _ (by intros; /-> i✝ : Fin 3;  a✝ : i✝ ∈ univ  ⊢ Integrable (fun a => (B i✝ * a.ofLp i✝ + C i✝ * a.ofLp i✝ ^ 2) * γ a ^ 2) volume -/ fun_prop)]
  --> ⊢ (∫ (a : Space), A * γ a ^ 2) + ∑ i, ∫ (a : Space), (B i * a.ofLp i + C i * a.ofLp i ^ 2) * γ a ^ 2 = …
  simp only [one, integral_const_mul]

/-- The whole squared gradient. -/
def gsq (f : Config N → ℝ) (x : Config N) : ℝ := ∑ i, ∑ k, pd (unitOf i k) f x ^ 2

theorem cav_upper {ψ s : Config N → ℝ} {Ω K : ℝ} (hω : 0 < ω) (hΩ : 0 < Ω)
    (hψ : (molecule N up nuc).IsState ψ) (hs : Tempered s) (ds : Differentiable ℝ s)
    (hK : ∀ z, |s z| ≤ K * (1 + ‖z‖)) (sy : ∀ z (σ : Equiv.Perm (Fin N)), s (z ∘ σ) = s z) :
    ((molecule N up nuc).inCavity ω ![0, 0, l]).groundEnergy ≤ (molecule N up nuc).energy ψ +
      ∫ z, (Ω / 4 * gsq s z + (ω * s z - l * ∑ i, z i 2) ^ 2 / 2 + (Ω / 4 + ω ^ 2 / (4 * Ω) - ω / 2)) * ψ z ^ 2 := by
  have hO : ∀ k, 0 < ![ω, ω, Ω] k := by intro k; /-> k : Fin (Nat.succ 0).succ.succ -/ fin_cases k <;> simpa
  obtain ⟨γ, tγ, dγ, eγ, pγ⟩ := exists_gam hO
  --> γ : Space → ℝ;  tγ : Trial γ;  dγ : Differentiable ℝ γ
  --> eγ : ∀ (k : Fin 3) (q : Space), pd (unit k) γ q = -(![ω, ω, Ω] k * q.ofLp k) * γ q
  --> pγ : 0 < ∫ (q : Space), γ q ^ 2
  have tψ := Energy.test hψ
  --> tψ : Test ψ
  have dψ : Differentiable ℝ ψ := tψ.smooth.differentiable (by simp)
  have wV := (regular_molecule N up nuc).weight
  --> wV : Weight (molecule N up nuc).potential
  let I : Config (N + 1) →L[ℝ] Config N := .pi fun a => .proj a.castSucc
  have K0 : 0 ≤ K := by simpa using (abs_nonneg _).trans (hK 0)
  have pr : Proper fun x : Config (N + 1) => (I x, x (Fin.last N) - s (I x) • unit 2) := by
    refine ⟨by fun_prop, K + 1, fun x => ?_⟩
    --> x : Config (N + 1)  ⊢ ‖x‖ ≤ (K + 1) * (1 + ‖(I x, x (Fin.last N) - s (I x) • unit 2)‖)
    have a := norm_fst_le (I x, x (Fin.last N) - s (I x) • unit 2)
    --> a : ‖(I x, x (Fin.last N) - s (I x) • unit 2).1‖ ≤ ‖(I x, x (Fin.last N) - s (I x) • unit 2)‖
    have b := norm_snd_le (I x, x (Fin.last N) - s (I x) • unit 2)
    --> b : ‖(I x, x (Fin.last N) - s (I x) • unit 2).2‖ ≤ ‖(I x, x (Fin.last N) - s (I x) • unit 2)‖
    dsimp only at a b
    --> a : ‖I x‖ ≤ ‖(I x, x (Fin.last N) - s (I x) • unit 2)‖
    --> b : ‖x (Fin.last N) - s (I x) • unit 2‖ ≤ ‖(I x, x (Fin.last N) - s (I x) • unit 2)‖
    have c := norm_nonneg (I x)
    --> c : 0 ≤ ‖I x‖
    refine (pi_norm_le_iff_of_nonneg (by positivity)).2 fun i => Fin.lastCases ?_ (fun j => ?_) i
    --> i : Fin (N + 1)  ⊢ ‖x (Fin.last N)‖ ≤ (K + 1) * (1 + ‖(I x, x (Fin.last N) - s (I x) • unit 2)‖)
    · have h := norm_sub_norm_le (x (Fin.last N)) (s (I x) • unit 2)
      --> h : ‖x (Fin.last N)‖ - ‖s (I x) • unit 2‖ ≤ ‖x (Fin.last N) - s (I x) • unit 2‖
      have h' : ‖s (I x) • unit 2‖ = |s (I x)| := by simp [norm_smul, unit]
      nlinarith [hK (I x)]
    --> i : Fin (N + 1);  j : Fin N
    --> ⊢ ‖x j.castSucc‖ ≤ (K + 1) * (1 + ‖(I x, x (Fin.last N) - s (I x) • unit 2)‖)
    · have : ‖x j.castSucc‖ ≤ ‖I x‖ := norm_le_pi_norm (I x) j
      nlinarith
  set Ψ : Config (N + 1) → ℝ := fun x => ψ (I x) * γ (x (Fin.last N) - s (I x) • unit 2) with hΨ
  have tΨ : Trial Ψ := (tψ.trial.tensor tγ).comp pr
  have Is (z : Config N) (y : Space) : I (Fin.snoc (α := fun _ => Space) z y) = z := by
    funext a; /-> a : Fin N  ⊢ I (Fin.snoc z y) a = z a -/ simp [I]
  have val (z : Config N) (y : Space) : Ψ (Fin.snoc (α := fun _ => Space) z (y + s z • unit 2)) = ψ z * γ y := by
    simp [hΨ, Is]
  have der (v) (z : Config N) (y : Space) : pd v Ψ (Fin.snoc (α := fun _ => Space) z (y + s z • unit 2)) =
      pd (I v) ψ z * γ y + ψ z * (pd (v (Fin.last N)) γ y - pd (I v) s z * pd (unit 2) γ y) := by
    generalize hx : Fin.snoc (α := fun _ => Space) z (y + s z • unit 2) = x
    --> x : Fin (N + 1) → Space;  hx : Fin.snoc z (y + s z • unit 2) = x
    --> ⊢ pd v Ψ x = pd (I v) ψ z * γ y + ψ z * (pd (v (Fin.last N)) γ y - pd (I v) s z * pd (unit 2) γ y)
    have h1 := (dψ (I x)).hasFDerivAt.comp x I.hasFDerivAt
    --> h1 : HasFDerivAt (ψ ∘ ⇑I) (fderiv ℝ ψ (I x) ∘SL I) x
    have h2 := (hasFDerivAt_apply (𝕜 := ℝ) (Fin.last N) x).fun_sub
      (((ds (I x)).hasFDerivAt.comp x I.hasFDerivAt).smul_const (unit 2))
    --> h2 : HasFDerivAt (fun i => i (Fin.last N) - (s ∘ ⇑I) i • unit 2) (ContinuousLinearMap.proj (Fin.last N) - (fderiv ℝ s (I x) ∘SL I).smulRight (unit 2)) x
    have h3 := h1.fun_mul ((dγ _).hasFDerivAt.comp x h2)
    --> h3 : HasFDerivAt (fun i => (ψ ∘ ⇑I) i * (γ ∘ fun i => i (Fin.last N) - (s ∘ ⇑I) i • unit 2) i) ((ψ ∘ ⇑I) x • fderiv ℝ γ (x (Fin.last N) - (s ∘ ⇑I) x • unit 2) ∘SL (ContinuousLinearMap.proj (Fin.last N) - (fderiv ℝ s (I x) ∘SL I).smulRight (unit 2)) + (γ ∘ fun i => i (Fin.last N) - (s ∘ ⇑I) i • unit 2) x • fderiv ℝ ψ (I x) ∘SL I) x
    refine (pd_of_hasFDerivAt h3).trans ?_
    --> ⊢ ((ψ ∘ ⇑I) x • fderiv ℝ γ (x (Fin.last N) - (s ∘ ⇑I) x • unit 2) ∘SL (ContinuousLinearMap.proj (Fin.last N) - (fderiv ℝ s (I x) ∘SL I).smulRight (unit 2)) + (γ ∘ fun i => i (Fin.last N) - (s ∘ ⇑I) i • unit 2) x • fderiv ℝ ψ (I x) ∘SL I) v = …
    subst hx
    --> h1 : HasFDerivAt (ψ ∘ ⇑I) (fderiv ℝ ψ (I (Fin.snoc z (y + s z • unit 2))) ∘SL I) (Fin.snoc z (y + s z • unit 2))
    --> h2 : HasFDerivAt … (… - (fderiv ℝ s (I (Fin.snoc z (y + s z • unit 2))) ∘SL I).smulRight (unit 2)) (Fin.snoc z (y + s z • unit 2))
    --> h3 : HasFDerivAt … ((ψ ∘ ⇑I) (Fin.snoc z (y + s z • unit 2)) • fderiv ℝ γ (Fin.snoc z (y + s z • unit 2) (Fin.last N) - (s ∘ ⇑I) (Fin.snoc z (y + s z • unit 2)) • unit 2) ∘SL (… - (fderiv ℝ s (I (Fin.snoc z (y + s z • unit 2))) ∘SL I).smulRight (unit 2)) + … (Fin.snoc z (y + s z • unit 2)) • fderiv ℝ ψ (I (Fin.snoc z (y + s z • unit 2))) ∘SL I) (Fin.snoc z (y + s z • unit 2))
    --> ⊢ ((ψ ∘ ⇑I) (Fin.snoc z (y + s z • unit 2)) • fderiv ℝ γ (Fin.snoc z (y + s z • unit 2) (Fin.last N) - (s ∘ ⇑I) (Fin.snoc z (y + s z • unit 2)) • unit 2) ∘SL (… - (fderiv ℝ s (I (Fin.snoc z (y + s z • unit 2))) ∘SL I).smulRight (unit 2)) + … (Fin.snoc z (y + s z • unit 2)) • fderiv ℝ ψ (I (Fin.snoc z (y + s z • unit 2))) ∘SL I) v = …
    simp [Is, pd]
    --> ⊢ ψ z * ((fderiv ℝ γ y) (v (Fin.last N)) - (fderiv ℝ s z) (I v) * (fderiv ℝ γ y) (unit 2)) + γ y * (fderiv ℝ ψ z) (I v) = (fderiv ℝ ψ z) (I v) * γ y + ψ z * ((fderiv ℝ γ y) (v (Fin.last N)) - (fderiv ℝ s z) (I v) * (fderiv ℝ γ y) (unit 2))
    ring
  have fub {F : Config (N + 1) → ℝ} (hF : Integrable F) :
      ∫ x, F x = ∫ z : Config N, ∫ y : Space, F (Fin.snoc (α := fun _ => Space) z (y + s z • unit 2)) := by
    rw [integral_insertNth hF (Fin.last N)]
    --> ⊢ ∫ (z : Config N) (y : Space), F ((Fin.last N).insertNth y z) = …
    congr with z
    --> z : Config N
    --> ⊢ ∫ (y : Space), F ((Fin.last N).insertNth y z) = ∫ (y : Space), F (Fin.snoc z (y + s z • unit 2))
    rw [← integral_add_right_eq_self _ (s z • unit 2)]
    --> ⊢ ∫ (x : Space), F ((Fin.last N).insertNth (x + s z • unit 2) z) ∂volume = …
    simp only [Fin.insertNth_last']
  have nrm : ∫ x, Ψ x ^ 2 = ∫ q, γ q ^ 2 := by
    clear_value Ψ
    rw [fub (by fun_prop)]
    --> ⊢ ∫ (z : Config N) (y : Space), Ψ (Fin.snoc z (y + s z • unit 2)) ^ 2 = ∫ (q : Space), γ q ^ 2
    simp only [val, mul_pow, integral_const_mul, integral_mul_const, hψ.2.2.2, one_mul]
  have adm : Admits ((molecule N up nuc).inCavity ω ![0, 0, l]).Allowed Ψ := by
    refine Smoothable.admits (by rw [cav_allowed]; exact smoothable_labels _ _) tΨ fun q i j hij h z => ?_
    --> q : Space;  i j : Fin N;  hij : i ≠ j;  h : ↑i < up ↔ ↑j < up;  z : Fin N → Space
    --> ⊢ (fun x => Ψ (Fin.snoc x q)) (z ∘ ⇑(Equiv.swap i j)) = -(fun x => Ψ (Fin.snoc x q)) z
    simp [hΨ, Is, sy, hψ.2.2.1 i j hij h z]
  clear_value Ψ
  refine cav_regular.groundEnergy_le adm (nrm ▸ pγ) (le_of_eq ?_)
  --> ⊢ ….energy Ψ = ((molecule N up nuc).energy ψ + …) * ∫ (x : Config (N + 1)), Ψ x ^ 2
  have wC := cav_weight (N := N) (up := up) (nuc := nuc) (ω := ω) (cp := ![0, 0, l])
  --> wC : Weight ((molecule N up nuc).inCavity ω ![0, 0, l]).potential
  have fd {n} (f : Config n → ℝ) (x i k) :
    fderiv ℝ f x (Pi.single i (EuclideanSpace.single k 1)) = pd (unitOf i k) f x := rfl
  unfold Particles.energy kinetic gsq
  simp only [fd]
  rw [nrm, fub (by fun_prop), ← integral_add (by fun_prop) (by fun_prop), ← integral_mul_const]
  congr with z
  --> z : Config N  ⊢ (long)
  have u1 (i : Fin N) (k) : I (unitOf i.castSucc k) = unitOf i k := by
    funext a; /-> a : Fin N  ⊢ I (unitOf i.castSucc k) a = unitOf i k a -/ simp [I, unitOf, Pi.single_apply]
  have u2 (k) : I (unitOf (Fin.last N) k) = 0 := by funext a; /-> a : Fin N  ⊢ I (unitOf (Fin.last N) k) a = 0 a -/ simp [I, unitOf]
  have u3 (i : Fin N) (k) : unitOf i.castSucc k (Fin.last N) = 0 := by simp [unitOf]
  have u4 (k) : unitOf (Fin.last N) k (Fin.last N) = unit k := by simp [unitOf]
  have p1 (y) : pd 0 γ y = 0 := by simp [pd]
  have p2 (f : Config N → ℝ) : pd 0 f z = 0 := by simp [pd]
  have m1 (i) : (molecule N up nuc).mass i = 1 := rfl
  have key := gam_moment hO tγ dγ eγ
    (∑ i, ∑ k, pd (unitOf i k) ψ z ^ 2 / 2 +
      ((molecule N up nuc).potential z + (ω * s z - l * ∑ i, z i 2) ^ 2 / 2 - 3 * ω / 2) * ψ z ^ 2)
    ![0, 0, Ω * ψ z * (∑ i, ∑ k, pd (unitOf i k) ψ z * pd (unitOf i k) s z) + ω * (ω * s z - l * ∑ i, z i 2) * ψ z ^ 2]
    ![ω ^ 2 * ψ z ^ 2, ω ^ 2 * ψ z ^ 2, (Ω ^ 2 * (∑ i, ∑ k, pd (unitOf i k) s z ^ 2) + Ω ^ 2 + ω ^ 2) / 2 * ψ z ^ 2]
  simp only [cav_mass, m1, mul_one]
  refine Eq.trans ?_ (key.trans ?_)
  · congr with y
    --> y : Space  ⊢ (long)
    have ex : ∑ i, ∑ k, (pd (unitOf i k) ψ z * γ y + ψ z * (0 - pd (unitOf i k) s z * pd (unit 2) γ y)) ^ 2 / 2 =
        γ y ^ 2 * (∑ i, ∑ k, pd (unitOf i k) ψ z ^ 2 / 2) -
        γ y * ψ z * pd (unit 2) γ y * (∑ i, ∑ k, pd (unitOf i k) ψ z * pd (unitOf i k) s z) +
        (ψ z * pd (unit 2) γ y) ^ 2 / 2 * (∑ i, ∑ k, pd (unitOf i k) s z ^ 2) := by
      simp only [mul_sum, ← sum_sub_distrib, ← sum_add_distrib]
      --> ⊢ … = ∑ x, ∑ x_1, (γ y ^ 2 * (pd (unitOf x x_1) ψ z ^ 2 / 2) - γ y * ψ z * pd (unit 2) γ y * (pd (unitOf x x_1) ψ z * pd (unitOf x x_1) s z) + (ψ z * pd (unit 2) γ y) ^ 2 / 2 * pd (unitOf x x_1) s z ^ 2)
      congr! 2; /-> x✝¹ : Fin N;  a✝¹ : x✝¹ ∈ univ;  x✝ : Fin 3;  a✝ : x✝ ∈ univ  ⊢ (pd (unitOf x✝¹ x✝) ψ z * γ y + ψ z * (0 - pd (unitOf x✝¹ x✝) s z * pd (unit 2) γ y)) ^ 2 / 2 = γ y ^ 2 * (pd (unitOf x✝¹ x✝) ψ z ^ 2 / 2) - γ y * ψ z * pd (unit 2) γ y * (pd (unitOf x✝¹ x✝) ψ z * pd (unitOf x✝¹ x✝) s z) + (ψ z * pd (unit 2) γ y) ^ 2 / 2 * pd (unitOf x✝¹ x✝) s z ^ 2 -/ ring
    rw [Fin.sum_univ_castSucc]
    simp only [der, val, u1, u2, u3, u4, p1, p2, ex]
    generalize (∑ i, ∑ k, pd (unitOf i k) ψ z ^ 2 / 2) = A
    --> A : ℝ  ⊢ (long)
    generalize (∑ i, ∑ k, pd (unitOf i k) ψ z * pd (unitOf i k) s z) = B
    --> B : ℝ  ⊢ (long)
    generalize (∑ i, ∑ k, pd (unitOf i k) s z ^ 2) = C
    --> C : ℝ  ⊢ (long)
    simp only [eγ, Particles.inCavity, Fin.init_snoc, Fin.snoc_last, Fin.snoc_castSucc, Fin.sum_univ_three]
    simp [unit]
    ring
  · congr 1
    generalize (∑ i, ∑ k, pd (unitOf i k) ψ z ^ 2 / 2) = A
    --> A : ℝ
    --> ⊢ A + ((molecule N up nuc).potential z + … - 3 * ω / 2) * ψ z ^ 2 + ∑ k, ![ω ^ 2 * ψ z ^ 2, ω ^ 2 * ψ z ^ 2, (Ω ^ 2 * ∑ i, ∑ k, pd (unitOf i k) s z ^ 2 + Ω ^ 2 + ω ^ 2) / 2 * ψ z ^ 2] k / (2 * ![ω, ω, Ω] k) = A + (molecule N up nuc).potential z * ψ z ^ 2 + (Ω / 4 * ∑ i, ∑ k, pd (unitOf i k) s z ^ 2 + (ω * s z - l * ∑ x, (z x).ofLp 2) ^ 2 / 2 + (Ω / 4 + ω ^ 2 / (4 * Ω) - ω / 2)) * ψ z ^ 2
    generalize (∑ i, ∑ k, pd (unitOf i k) s z ^ 2) = C
    --> C : ℝ
    --> ⊢ … + ∑ k, ![ω ^ 2 * ψ z ^ 2, ω ^ 2 * ψ z ^ 2, (Ω ^ 2 * C + Ω ^ 2 + ω ^ 2) / 2 * ψ z ^ 2] k / (2 * ![ω, ω, Ω] k) = … + (Ω / 4 * C + … + (Ω / 4 + ω ^ 2 / (4 * Ω) - ω / 2)) * ψ z ^ 2
    simp [Fin.sum_univ_three]
    --> ⊢ A + ((molecule N up nuc).potential z + … - 3 * ω / 2) * ψ z ^ 2 + (ω ^ 2 * ψ z ^ 2 / (2 * ω) + ω ^ 2 * ψ z ^ 2 / (2 * ω) + (Ω ^ 2 * C + Ω ^ 2 + ω ^ 2) / 2 * ψ z ^ 2 / (2 * Ω)) = A + (molecule N up nuc).potential z * ψ z ^ 2 + (Ω / 4 * C + (ω * s z - l * ∑ x, (z x).ofLp 2) ^ 2 / 2 + (Ω / 4 + ω ^ 2 / (4 * Ω) - ω / 2)) * ψ z ^ 2
    field_simp
    --> ⊢ (2 * (A * 2 + ((molecule N up nuc).potential z * 2 + … - ω * 3) * ψ z ^ 2) * Ω + ψ z ^ 2 * (ω * 2 * (1 + 1) * Ω + (Ω ^ 2 * (C + 1) + ω ^ 2))) * 4 = 2 * (2 * Ω * (A + …) * 4 + ψ z ^ 2 * (Ω * (2 * Ω * C + … * 4) + (2 * (Ω ^ 2 + ω ^ 2) - ω * Ω * 4)))
    ring
end QM
end
end

-- Module Agmon
section
/-! Localisation of almost-ground states, and the mirror symmetry. -/
noncomputable section
namespace QM
open Finset

variable {N up : ℕ} {nuc : List (ℝ × Space)} {ω l : ℝ} {ψ : Config N → ℝ}

/-- Adding the potential `U` doesn't lower the energy. -/
def Plane (S : Particles N) (U : Config N → ℝ) : Prop := AtLeast (S.perturb U) S.groundEnergy

theorem gsq_nonneg (f : Config N → ℝ) (x) : 0 ≤ gsq f x := by unfold gsq; positivity

theorem kin_sqrt {F : Config N → ℝ} (dF : Differentiable ℝ F) (a b : ℝ) (x) (h : 0 < a + b * F x) :
    kinetic (molecule N up nuc).mass (fun x => √(a + b * F x)) x = b ^ 2 / (8 * (a + b * F x)) * gsq F x := by
  rw [kinetic_eq]
  --> ⊢ ∑ i, gradSqOf i (fun x => √(a + b * F x)) x / (2 * (molecule N up nuc).mass i) = …
  simp only [gradSqOf, gsq, mul_sum, sum_div, molecule]
  --> ⊢ ∑ i, ∑ i_1, pd (unitOf i i_1) (fun x => √(a + b * F x)) x ^ 2 / (2 * 1) = ∑ x_1, ∑ i, b ^ 2 / (8 * (a + b * F x)) * pd (unitOf x_1 i) F x ^ 2
  congr! 2
  --> x✝¹ : Fin N;  a✝¹ : x✝¹ ∈ univ;  x✝ : Fin 3;  a✝ : x✝ ∈ univ
  --> ⊢ pd (unitOf x✝¹ x✝) (fun x => √(a + b * F x)) x ^ 2 / (2 * 1) = b ^ 2 / (8 * (a + b * F x)) * pd (unitOf x✝¹ x✝) F x ^ 2
  rw [pd_comp (p := Real.sqrt) (f := fun x => a + b * F x) (Real.hasDerivAt_sqrt h.ne') (by fun_prop)]
  --> ⊢ (1 / (2 * √(a + b * F x)) * pd (unitOf x✝¹ x✝) (fun x => a + b * F x) x) ^ 2 / (2 * 1) = …
  simp (disch := fun_prop) only [pd_add, pd_const, pd_const_mul, mul_pow, div_pow]
  --> ⊢ 1 ^ 2 / (2 ^ 2 * √(a + b * F x) ^ 2) * (0 + b * pd (unitOf x✝¹ x✝) F x) ^ 2 / (2 * 1) = …
  rw [Real.sq_sqrt h.le]
  --> ⊢ 1 ^ 2 / (2 ^ 2 * (a + b * F x)) * … / (2 * 1) = …
  field_simp
  --> ⊢ (0 + b * pd (unitOf x✝¹ x✝) F x) ^ 2 * 8 = 2 ^ 3 * b ^ 2 * pd (unitOf x✝¹ x✝) F x ^ 2
  ring

theorem agmon {U F : Config N → ℝ} {m L : ℝ} (hU : Tempered U) (pl : Plane (molecule N up nuc) U)
    (hψ : (molecule N up nuc).IsState ψ) (tF : Tempered F) (dF : Differentiable ℝ F) (hm : 0 < m)
    (lo : ∀ x, m ≤ F x) (hi : ∀ x, 100001 * F x ≤ L) (sy : ∀ z (σ : Equiv.Perm (Fin N)), F (z ∘ σ) = F z) :
    0 ≤ L * ((molecule N up nuc).energy ψ - (molecule N up nuc).groundEnergy) +
      ∫ x, (F x * U x + 0.12500125 * gsq F x * (F x)⁻¹) * ψ x ^ 2 := by
  have reg := regular_molecule N up nuc
  --> reg : Regular (molecule N up nuc)
  have tψ := Energy.test hψ
  --> tψ : Test ψ
  have pF (x) : 0 < F x := hm.trans_le (lo x)
  have hL : 0 < L := by linarith [hi 0, pF 0]
  have hLi := inv_pos.2 hL
  --> hLi : 0 < L⁻¹
  have b1 (x) : L⁻¹ * m ≤ 0 + L⁻¹ * F x := by nlinarith [lo x]
  have b0 (x) : L⁻¹ * F x ≤ 1 / 100001 := by rw [inv_mul_le_iff₀ hL]; /-> ⊢ F x ≤ L * (1 / 100001) -/ linarith [hi x]
  have b2 (x) : 1 / 2 ≤ 1 + -L⁻¹ * F x := by linarith [b0 x]
  have p1 (x) : 0 < 0 + L⁻¹ * F x := (mul_pos hLi hm).trans_le (b1 x)
  have p2 (x) : 0 < 1 + -L⁻¹ * F x := by linarith [b2 x]
  have t1 := Tempered.sqrt (f := fun x => 0 + L⁻¹ * F x) (by fun_prop) (mul_pos hLi hm) b1
  --> t1 : Tempered fun x => √(0 + L⁻¹ * F x)
  have t2 := Tempered.sqrt (f := fun x => 1 + -L⁻¹ * F x) (by fun_prop) (by norm_num) b2
  --> t2 : Tempered fun x => √(1 + -L⁻¹ * F x)
  have ti := Tempered.inv tF hm lo
  --> ti : Tempered fun x => (F x)⁻¹
  have k1 (x) := kin_sqrt (up := up) (nuc := nuc) dF _ _ x (p1 x)
  --> k1 : ∀ (x : Config N), kinetic (molecule N up nuc).mass (fun x => √(0 + L⁻¹ * F x)) x = L⁻¹ ^ 2 / (8 * (0 + L⁻¹ * F x)) * gsq F x
  have k2 (x) := kin_sqrt (up := up) (nuc := nuc) dF _ _ x (p2 x)
  --> k2 : ∀ (x : Config N), kinetic (molecule N up nuc).mass (fun x => √(1 + -L⁻¹ * F x)) x = (-L⁻¹) ^ 2 / (8 * (1 + -L⁻¹ * F x)) * gsq F x
  have s1 (x) := Real.sq_sqrt (p1 x).le
  --> s1 : ∀ (x : Config N), √(0 + L⁻¹ * F x) ^ 2 = 0 + L⁻¹ * F x
  have s2 (x) := Real.sq_sqrt (p2 x).le
  --> s2 : ∀ (x : Config N), √(1 + -L⁻¹ * F x) ^ 2 = 1 + -L⁻¹ * F x
  have pa (a b : ℝ) : Pauli up fun x => √(a + b * F x) * ψ x := fun i j hij h z => by
    --> a b : ℝ;  i j : Fin N;  hij : i ≠ j;  h : ↑i < up ↔ ↑j < up;  z : Fin N → Space
    --> ⊢ (fun x => √(a + b * F x) * ψ x) (z ∘ ⇑(Equiv.swap i j)) = -(fun x => √(a + b * F x) * ψ x) z
    simp [sy, hψ.2.2.1 i j hij h z]
  have a1 := (smoothable_pauli up).admits (tψ.trial.tempered_mul t1) (pa _ _)
  --> a1 : Admits (Pauli up) fun x => √(0 + L⁻¹ * F x) * ψ x
  have a2 := (smoothable_pauli up).admits (tψ.trial.tempered_mul t2) (pa _ _)
  --> a2 : Admits (Pauli up) fun x => √(1 + -L⁻¹ * F x) * ψ x
  obtain ⟨f, hf⟩ : ∃ f : Config N → ℝ, ∀ x, √(0 + L⁻¹ * F x) = f x := ⟨_, fun _ => rfl⟩
  obtain ⟨g, hg⟩ : ∃ g : Config N → ℝ, ∀ x, √(1 + -L⁻¹ * F x) = g x := ⟨_, fun _ => rfl⟩
  obtain ⟨r, hr⟩ : ∃ r : Config N → ℝ, ∀ x, (F x)⁻¹ = r x := ⟨_, fun _ => rfl⟩
  simp only [hf, hg, hr] at t1 t2 ti k1 k2 s1 s2 a1 a2 ⊢
  --> t1 : Tempered fun x => f x;  t2 : Tempered fun x => g x;  ti : Tempered fun x => r x
  --> k1 : ∀ (x : Config N), kinetic (molecule N up nuc).mass (fun x => f x) x = …
  --> k2 : ∀ (x : Config N), kinetic (molecule N up nuc).mass (fun x => g x) x = …
  --> s1 : ∀ (x : Config N), f x ^ 2 = 0 + L⁻¹ * F x;  s2 : ∀ (x : Config N), g x ^ 2 = 1 + -L⁻¹ * F x
  --> a1 : Admits (Pauli up) fun x => f x * ψ x;  a2 : Admits (Pauli up) fun x => g x * ψ x
  --> ⊢ 0 ≤ … + ∫ (x : Config N), (F x * U x + 0.12500125 * gsq F x * r x) * ψ x ^ 2
  have wU : Weight U := by fun_prop
  have e1 := AtLeast.admits pl (reg.weight.add wU) a1
  --> e1 : (molecule N up nuc).groundEnergy * ∫ (x : Config N), (f x * ψ x) ^ 2 ≤ ((molecule N up nuc).perturb U).energy fun x => f x * ψ x
  have e2 := reg.atLeast.admits reg.weight a2
  --> e2 : (molecule N up nuc).groundEnergy * ∫ (x : Config N), (g x * ψ x) ^ 2 ≤ (molecule N up nuc).energy fun x => g x * ψ x
  have ims := ims_energy reg.weight (univ : Finset (Fin 2)) (χ := ![f, g]) (ψ := ψ)
    (by simp [Fin.forall_fin_two, t1, t2]) (by intro x; simp [s1, s2]) tψ.trial
  --> ims : (∑ a, (molecule N up nuc).energy fun x => ![f, g] a x * ψ x) = ((molecule N up nuc).perturb fun x => ∑ a, kinetic (molecule N up nuc).mass (![f, g] a) x).energy ψ
  simp only [Fin.sum_univ_two, Matrix.cons_val_zero, Matrix.cons_val_one] at ims
  --> ims : (((molecule N up nuc).energy fun x => f x * ψ x) + (molecule N up nuc).energy fun x => g x * ψ x) = ((molecule N up nuc).perturb fun x => kinetic (molecule N up nuc).mass f x + kinetic (molecule N up nuc).mass g x).energy ψ
  have wk : Weight fun x => kinetic (molecule N up nuc).mass f x + kinetic (molecule N up nuc).mass g x := by
    simp only [kinetic_eq, gradSqOf]; /-> ⊢ Weight fun x => ∑ i, (∑ k, pd (unitOf i k) f x ^ 2) / (2 * (molecule N up nuc).mass i) + ∑ i, (∑ k, pd (unitOf i k) g x ^ 2) / (2 * (molecule N up nuc).mass i) -/ fun_prop
  rw [energy_perturb reg.weight wk tψ.trial] at ims
  --> ims : … = (molecule N up nuc).energy ψ + mean (fun x => …) ψ
  rw [energy_perturb reg.weight wU (by fun_prop)] at e1
  --> e1 : … ≤ ((molecule N up nuc).energy fun x => f x * ψ x) + mean U fun x => f x * ψ x
  have n : (∫ x, (f x * ψ x) ^ 2) + ∫ x, (g x * ψ x) ^ 2 = 1 := by
    rw [← integral_add (by fun_prop) (by fun_prop), ← hψ.2.2.2]
    --> ⊢ ∫ (a : Config N), (f a * ψ a) ^ 2 + (g a * ψ a) ^ 2 = ∫ (x : Fin N → Space), ψ x ^ 2
    congr with x
    --> x : Config N  ⊢ (f x * ψ x) ^ 2 + (g x * ψ x) ^ 2 = ψ x ^ 2
    rw [mul_pow, mul_pow, s1, s2]; /-> ⊢ (0 + L⁻¹ * F x) * ψ x ^ 2 + (1 + -L⁻¹ * F x) * ψ x ^ 2 = ψ x ^ 2 -/ ring
  have le : L * (mean U (fun x => f x * ψ x) +
      mean (fun x => kinetic (molecule N up nuc).mass f x + kinetic (molecule N up nuc).mass g x) ψ) ≤
      ∫ x, (F x * U x + 0.12500125 * gsq F x * r x) * ψ x ^ 2 := by
    unfold mean
    --> ⊢ L * ((∫ (x : Fin N → Space), U x * (fun x => f x * ψ x) x ^ 2) + ∫ (x : Fin N → Space), … x * ψ x ^ 2) ≤ …
    have i1 : Integrable fun x => U x * (f x * ψ x) ^ 2 := by fun_prop
    have i2 := Energy.integrable wk tψ.trial
    --> i2 : Integrable (fun x => (kinetic (molecule N up nuc).mass f x + kinetic (molecule N up nuc).mass g x) * ψ x ^ 2) volume
    rw [← integral_add i1 i2, ← integral_const_mul]
    --> ⊢ ∫ (a : Config N), L * (U a * (f a * ψ a) ^ 2 + (kinetic (molecule N up nuc).mass f a + kinetic (molecule N up nuc).mass g a) * ψ a ^ 2) ≤ …
    refine integral_mono ((i1.add i2).const_mul L) (by unfold gsq; fun_prop) fun x => ?_
    --> x : Config N
    --> ⊢ L * (U x * (f x * ψ x) ^ 2 + (kinetic (molecule N up nuc).mass f x + kinetic (molecule N up nuc).mass g x) * ψ x ^ 2) ≤ …
    simp only [k1, k2, mul_pow, s1, ← hr]
    --> ⊢ L * (U x * ((0 + L⁻¹ * F x) * ψ x ^ 2) + (L⁻¹ ^ 2 / (8 * (0 + L⁻¹ * F x)) * gsq F x + (-L⁻¹) ^ 2 / (8 * (1 + -L⁻¹ * F x)) * gsq F x) * ψ x ^ 2) ≤ (F x * U x + 0.12500125 * gsq F x * (F x)⁻¹) * ψ x ^ 2
    have := pF x
    --> this : 0 < F x
    have q : L * ((-L⁻¹) ^ 2 / (8 * (1 + -L⁻¹ * F x))) ≤ 0.00000125 * (F x)⁻¹ := by
      rw [← mul_div_assoc, div_le_iff₀ (by linarith [p2 x])]
      --> ⊢ L * (-L⁻¹) ^ 2 ≤ 125e-8 * (F x)⁻¹ * (8 * (1 + -L⁻¹ * F x))
      field_simp
      --> ⊢ F x ≤ 125e-8 * 8 * (L + -F x)
      linarith [hi x]
    have q' := mul_le_mul_of_nonneg_right q (mul_nonneg (gsq_nonneg F x) (sq_nonneg (ψ x)))
    --> q' : L * ((-L⁻¹) ^ 2 / (8 * (1 + -L⁻¹ * F x))) * (gsq F x * ψ x ^ 2) ≤ 125e-8 * (F x)⁻¹ * (gsq F x * ψ x ^ 2)
    have q1 : L * (L⁻¹ ^ 2 / (8 * (0 + L⁻¹ * F x))) = 1 / 8 * (F x)⁻¹ := by rw [zero_add]; /-> ⊢ L * (L⁻¹ ^ 2 / (8 * (L⁻¹ * F x))) = 1 / 8 * (F x)⁻¹ -/ field_simp
    have q2 := mul_inv_cancel₀ hL.ne'
    --> q2 : L * L⁻¹ = 1
    linear_combination q' + gsq F x * ψ x ^ 2 * q1 + U x * F x * ψ x ^ 2 * q2
  have tot := mul_le_mul_of_nonneg_left (add_le_add e1 e2) hL.le
  --> tot : L * (((molecule N up nuc).groundEnergy * ∫ (x : Config N), (f x * ψ x) ^ 2) + (molecule N up nuc).groundEnergy * ∫ (x : Config N), (g x * ψ x) ^ 2) ≤ L * ((((molecule N up nuc).energy fun x => f x * ψ x) + mean U fun x => f x * ψ x) + (molecule N up nuc).energy fun x => g x * ψ x)
  linear_combination le + tot + L * ims - L * (molecule N up nuc).groundEnergy * n

/-- The mirror in the plane `z = 0`. -/
def mir : Space ≃ₗᵢ[ℝ] Space :=
  LinearIsometryEquiv.piLpCongrRight 2 fun k : Fin 3 => if k = 2 then .neg ℝ else .refl ℝ ℝ

theorem mir_apply (y : Space) (k) : mir y k = (if k = 2 then -1 else 1) * y k := by
  by_cases h : k = 2 <;> simp [mir, h]

theorem mir_mir (y : Space) : mir (mir y) = y := by
  ext k; simp only [mir_apply]; split_ifs <;> ring

theorem mir_vec (a b c : ℝ) : mir !₂[a, b, c] = !₂[a, b, -c] := by
  ext k; rw [mir_apply]; fin_cases k <;> simp

theorem coulomb_mir (x : Config N) : coulomb nuclei (fun i => mir (x i)) = coulomb nuclei x := by
  have h (y R : Space) : ‖mir y - R‖ = ‖y - mir R‖ := by rw [← mir.norm_map (mir y - R), map_sub, mir_mir]
  unfold coulomb
  --> ⊢ ∑ i, (∑ j < i, 1 / ‖(fun i => mir (x i)) i - (fun i => mir (x i)) j‖ - (List.map (fun n => n.1 / ‖(fun i => mir (x i)) i - n.2‖) nuclei).sum) = ∑ i, (∑ j < i, 1 / ‖x i - x j‖ - (List.map (fun n => n.1 / ‖x i - n.2‖) nuclei).sum)
  simp only [h, mir_mir]
  --> ⊢ ∑ x_1, (∑ x_2 < x_1, 1 / ‖x x_1 - x x_2‖ - (List.map (fun n => n.1 / ‖x x_1 - mir n.2‖) nuclei).sum) = …
  congr! 2
  --> x✝ : Fin N;  a✝ : x✝ ∈ univ
  --> ⊢ (List.map (fun n => n.1 / ‖x x✝ - mir n.2‖) nuclei).sum = (List.map (fun n => n.1 / ‖x x✝ - n.2‖) nuclei).sum
  simp only [nuclei, List.map_cons, List.map_nil, List.sum_cons, List.sum_nil, mir_vec, neg_zero, neg_neg]
  ac_rfl

theorem Plane.mirror {u : Space → ℝ} (h : Plane (molecule N up nuclei) fun x => ∑ i, u (x i)) :
    Plane (molecule N up nuclei) fun x => ∑ i, u (mir (x i)) := by
  intro ψ hψ hP
  --> ψ : (Fin N → Space) → ℝ;  hψ : Test ψ
  --> hP : ((molecule N up nuclei).perturb fun x => ∑ i, u (mir (x i))).Allowed ψ
  --> ⊢ (molecule N up nuclei).groundEnergy * ∫ (x : Fin N → Space), ψ x ^ 2 ≤ ((molecule N up nuclei).perturb fun x => ∑ i, u (mir (x i))).energy ψ
  let T : Config N ≃L[ℝ] Config N := .piCongrRight fun _ => mir.toContinuousLinearEquiv
  have hT (x : Config N) : T x = fun i => mir (x i) := rfl
  have mp : MeasurePreserving T := volume_preserving_pi fun _ => mir.measurePreserving
  have ch (F : Config N → ℝ) : ∫ x, F (T x) = ∫ x, F x := mp.integral_comp T.toHomeomorph.measurableEmbedding F
  have t : Test fun x => ψ (T x) := ⟨hψ.smooth.comp T.contDiff, hψ.compact.comp_homeomorph T.toHomeomorph⟩
  have := h _ t fun i j hij hs x => hP i j hij hs (T x)
  --> this : (molecule N up nuclei).groundEnergy * ∫ (x : Fin N → Space), ψ (T x) ^ 2 ≤ ((molecule N up nuclei).perturb fun x => ∑ i, u (x i)).energy fun x => ψ (T x)
  rw [ch fun x => ψ x ^ 2] at this
  --> this : (molecule N up nuclei).groundEnergy * ∫ (x : Config N), ψ x ^ 2 ≤ …
  refine this.trans_eq ?_
  --> ⊢ (((molecule N up nuclei).perturb fun x => ∑ i, u (x i)).energy fun x => ψ (T x)) = …
  unfold Particles.energy
  --> ⊢ ∫ (x : Fin N → Space), kinetic ….mass (fun x => ψ (T x)) x + ((molecule N up nuclei).perturb fun x => ∑ i, u (x i)).potential x * (fun x => ψ (T x)) x ^ 2 = ∫ (x : Fin N → Space), kinetic ….mass ψ x + ((molecule N up nuclei).perturb fun x => ∑ i, u (mir (x i))).potential x * ψ x ^ 2
  conv_rhs => rw [← ch]
  --> ⊢ … = ∫ (x : Config N), kinetic … ψ (T x) + … (T x) * ψ (T x) ^ 2
  congr with x
  --> x : Fin N → Space
  --> ⊢ kinetic ((molecule N up nuclei).perturb fun x => ∑ i, u (x i)).mass (fun x => ψ (T x)) x + ((molecule N up nuclei).perturb fun x => ∑ i, u (x i)).potential x * (fun x => ψ (T x)) x ^ 2 = kinetic ((molecule N up nuclei).perturb fun x => ∑ i, u (mir (x i))).mass ψ (T x) + ((molecule N up nuclei).perturb fun x => ∑ i, u (mir (x i))).potential (T x) * ψ (T x) ^ 2
  congr 1
  --> ⊢ kinetic ((molecule N up nuclei).perturb fun x => ∑ i, u (x i)).mass (fun x => ψ (T x)) x = kinetic ((molecule N up nuclei).perturb fun x => ∑ i, u (mir (x i))).mass ψ (T x)
  · unfold kinetic
    --> ⊢ ∑ i, ∑ k, (fderiv ℝ (fun x => ψ (T x)) x) (Pi.single i (EuclideanSpace.single k 1)) ^ 2 / (2 * … i) = ∑ i, ∑ k, (fderiv ℝ ψ (T x)) (Pi.single i (EuclideanSpace.single k 1)) ^ 2 / (2 * … i)
    refine sum_congr rfl fun i _ => sum_congr rfl fun k _ => ?_
    --> i : Fin N;  x✝¹ : i ∈ univ;  k : Fin 3;  x✝ : k ∈ univ
    --> ⊢ (fderiv ℝ (fun x => ψ (T x)) x) (Pi.single i (EuclideanSpace.single k 1)) ^ 2 / (2 * ((molecule N up nuclei).perturb fun x => ∑ i, u (x i)).mass i) = (fderiv ℝ ψ (T x)) (Pi.single i (EuclideanSpace.single k 1)) ^ 2 / (2 * ((molecule N up nuclei).perturb fun x => ∑ i, u (mir (x i))).mass i)
    have e : T (Pi.single i (EuclideanSpace.single k 1)) =
        (if k = 2 then -1 else 1 : ℝ) • Pi.single i (EuclideanSpace.single k 1) := by
      ext j m
      --> j : Fin N;  m : Fin 3  ⊢ (T … j).ofLp m = (((if k = 2 then -1 else 1) • …) j).ofLp m
      rw [hT]
      --> ⊢ ((fun i_1 => mir (Pi.single i (EuclideanSpace.single k 1) i_1)) j).ofLp m = …
      simp only [mir_apply, Pi.smul_apply, PiLp.smul_apply, smul_eq_mul]
      --> ⊢ (if m = 2 then -1 else 1) * (Pi.single i (EuclideanSpace.single k 1) j).ofLp m = (if k = 2 then -1 else 1) * (Pi.single i (EuclideanSpace.single k 1) j).ofLp m
      by_cases h1 : j = i <;> by_cases h2 : m = k <;> simp [h1, h2]
    have d : fderiv ℝ (fun x => ψ (T x)) x = _ := T.comp_right_fderiv (f := ψ) (x := x)
    --> d : fderiv ℝ (fun x => ψ (T x)) x = fderiv ℝ ψ (T x) ∘SL ↑T
    rw [d]
    --> ⊢ (fderiv ℝ ψ (T x) ∘SL ↑T) … ^ 2 / … = …
    simp only [ContinuousLinearMap.comp_apply, ContinuousLinearEquiv.coe_coe, e, map_smul, smul_eq_mul]
    --> ⊢ ((if k = 2 then -1 else 1) * …) ^ 2 / (2 * ((molecule N up nuclei).perturb fun x => ∑ i, u (x i)).mass i) = (fderiv ℝ ψ (T x)) (Pi.single i (EuclideanSpace.single k 1)) ^ 2 / …
    congr 1
    --> ⊢ ((if k = 2 then -1 else 1) * (fderiv ℝ ψ (T x)) (Pi.single i (EuclideanSpace.single k 1))) ^ 2 = (fderiv ℝ ψ (T x)) (Pi.single i (EuclideanSpace.single k 1)) ^ 2
    split_ifs <;> ring
  --> ⊢ ((molecule N up nuclei).perturb fun x => ∑ i, u (x i)).potential x * (fun x => ψ (T x)) x ^ 2 = ((molecule N up nuclei).perturb fun x => ∑ i, u (mir (x i))).potential (T x) * ψ (T x) ^ 2
  · congr 1
    --> ⊢ ((molecule N up nuclei).perturb fun x => ∑ i, u (x i)).potential x = ((molecule N up nuclei).perturb fun x => ∑ i, u (mir (x i))).potential (T x)
    simp only [Particles.perturb, molecule, hT, coulomb_mir, mir_mir]

/-- Bounded, symmetric and with a continuous slope. -/
structure Nice (F : Config N → ℝ) : Prop where
  t : Tempered F
  d : Differentiable ℝ F
  b : ∃ C, ∀ x, |F x| ≤ C
  sy : ∀ z (σ : Equiv.Perm (Fin N)), F (z ∘ σ) = F z

theorem agmon_sum {n : ℕ} {U F : ℕ → Config N → ℝ} {m : ℝ} (hU : ∀ j < n, Tempered (U j))
    (p : ∀ j < n, Plane (molecule N up nuc) (U j)) (nF : ∀ j < n, Nice (F j)) (hm : 0 < m) (lo : ∀ j < n, ∀ x, m ≤ F j x) :
    ∃ L, 0 ≤ L ∧ ∀ ψ, (molecule N up nuc).IsState ψ →
      Integrable (fun x => (∑ j ∈ range n, (F j x * U j x + 0.12500125 * gsq (F j) x * (F j x)⁻¹)) * ψ x ^ 2) ∧
      0 ≤ L * ((molecule N up nuc).energy ψ - (molecule N up nuc).groundEnergy) +
        ∫ x, (∑ j ∈ range n, (F j x * U j x + 0.12500125 * gsq (F j) x * (F j x)⁻¹)) * ψ x ^ 2 := by
  induction n with
  --> hU : ∀ j < 0, Tempered (U j);  p : ∀ j < 0, Plane (molecule N up nuc) (U j);  nF : ∀ j < 0, Nice (F j)
  --> lo : ∀ j < 0, ∀ (x : Config N), m ≤ F j x
  --> ⊢ ∃ L, 0 ≤ L ∧ ∀ (ψ : (Fin N → Space) → ℝ), (molecule N up nuc).IsState ψ → Integrable (fun x => (∑ j ∈ range 0, …) * ψ x ^ 2) volume ∧ 0 ≤ … + ∫ (x : Config N), (∑ j ∈ range 0, …) * ψ x ^ 2
  | zero => exact ⟨0, le_rfl, by simp⟩
  | succ n ih =>
    --> hU : ∀ j < n + 1, Tempered (U j);  p : ∀ j < n + 1, Plane (molecule N up nuc) (U j)
    --> nF : ∀ j < n + 1, Nice (F j);  lo : ∀ j < n + 1, ∀ (x : Config N), m ≤ F j x
    --> ⊢ ∃ L, 0 ≤ L ∧ ∀ (ψ : (Fin N → Space) → ℝ), (molecule N up nuc).IsState ψ → Integrable (fun x => (∑ j ∈ range (n + 1), …) * ψ x ^ 2) volume ∧ 0 ≤ … + ∫ (x : Config N), (∑ j ∈ range (n + 1), …) * ψ x ^ 2
    obtain ⟨L, L0, hL⟩ := ih (fun j h => hU j (by omega)) (fun j h => p j (by omega)) (fun j h => nF j (by omega))
      fun j h => lo j (by omega)
    --> L : ℝ;  L0 : 0 ≤ L
    --> hL : ∀ (ψ : (Fin N → Space) → ℝ), (molecule N up nuc).IsState ψ → Integrable (fun x => (∑ j ∈ range n, (F j x * U j x + 0.12500125 * gsq (F j) x * (F j x)⁻¹)) * ψ x ^ 2) volume ∧ 0 ≤ L * ((molecule N up nuc).energy ψ - (molecule N up nuc).groundEnergy) + ∫ (x : Config N), (∑ j ∈ range n, (F j x * U j x + 0.12500125 * gsq (F j) x * (F j x)⁻¹)) * ψ x ^ 2
    have hn := n.lt_succ_self
    --> hn : n < n.succ
    obtain ⟨t, d, ⟨B, b⟩, s⟩ := nF n hn
    --> t : Tempered (F n);  d : Differentiable ℝ (F n)
    --> s : ∀ (z : Fin N → Space) (σ : Equiv.Perm (Fin N)), F n (z ∘ ⇑σ) = F n z;  B : ℝ
    --> b : ∀ (x : Config N), |F n x| ≤ B
    have := (abs_nonneg _).trans (b 0)
    --> this : 0 ≤ B
    refine ⟨L + 100001 * B, by positivity, fun ψ hψ => ?_⟩
    --> ψ : (Fin N → Space) → ℝ;  hψ : (molecule N up nuc).IsState ψ  ⊢ … ∧ 0 ≤ (L + 100001 * B) * … + …
    have a := agmon (L := 100001 * B) (hU n hn) (p n hn) hψ t d hm (lo n hn) (fun x => by linarith [(abs_le.1 (b x)).2]) s
    --> a : 0 ≤ 100001 * B * ((molecule N up nuc).energy ψ - (molecule N up nuc).groundEnergy) + ∫ (x : Config N), (F n x * U n x + 0.12500125 * gsq (F n) x * (F n x)⁻¹) * ψ x ^ 2
    have i {F U r : Config N → ℝ} (t : Tempered F) (u : Tempered U) (v : Tempered r) :
        Integrable fun x => (F x * U x + 0.12500125 * gsq F x * r x) * ψ x ^ 2 := by
      have := Energy.test hψ
      --> this : Test ψ
      unfold gsq; /-> ⊢ Integrable (fun x => (F x * U x + (0.12500125 * ∑ i, ∑ k, pd (unitOf i k) F x ^ 2) * r x) * ψ x ^ 2) volume -/ fun_prop
    have i := i t (hU n hn) (Tempered.inv t hm (lo n hn))
    --> i : Integrable (fun x => (F n x * U n x + 0.12500125 * gsq (F n) x * (F n x)⁻¹) * ψ x ^ 2) volume
    simp only [sum_range_succ, add_mul (∑ _ ∈ range n, _)]
    --> ⊢ Integrable (fun x => (∑ j ∈ range n, …) * ψ x ^ 2 + (F n x * U n x + 0.12500125 * gsq (F n) x * (F n x)⁻¹) * ψ x ^ 2) volume ∧ 0 ≤ … + ∫ (x : Config N), (∑ j ∈ range n, …) * ψ x ^ 2 + (F n x * U n x + 0.12500125 * gsq (F n) x * (F n x)⁻¹) * ψ x ^ 2
    refine ⟨(hL ψ hψ).1.add i, ?_⟩
    --> ⊢ 0 ≤ (L + 100001 * B) * ((molecule N up nuc).energy ψ - (molecule N up nuc).groundEnergy) + ∫ (x : Config N), (∑ j ∈ range n, (F j x * U j x + 0.12500125 * gsq (F j) x * (F j x)⁻¹)) * ψ x ^ 2 + (F n x * U n x + 0.12500125 * gsq (F n) x * (F n x)⁻¹) * ψ x ^ 2
    rw [integral_add (hL ψ hψ).1 i]
    --> ⊢ 0 ≤ … + (∫ (a : Config N), (∑ j ∈ range n, (F j a * U j a + 0.12500125 * gsq (F j) a * (F j a)⁻¹)) * ψ a ^ 2 ∂volume + ∫ (a : Config N), (F n a * U n a + 0.12500125 * gsq (F n) a * (F n a)⁻¹) * ψ a ^ 2 ∂volume)
    linarith [(hL ψ hψ).2]

theorem shift_le {n : ℕ} {U F : ℕ → Config N → ℝ} {G : Config N → ℝ} {m O C : ℝ} (hω : 0 < ω) (hO : 0 < O)
    (hU : ∀ j < n, Tempered (U j)) (p : ∀ j < n, Plane (molecule N up nuc) (U j)) (nF : ∀ j < n, Nice (F j))
    (nG : Nice G) (hm : 0 < m) (lo : ∀ j < n, ∀ x, m ≤ F j x)
    (h : ∀ x, gsq (fun x => ∑ i, x i 2 - G x) x + 2 * O * G x ^ 2 +
      ∑ j ∈ range n, (F j x * U j x + 0.12500125 * gsq (F j) x * (F j x)⁻¹) ≤ C) :
    ((molecule N up nuc).inCavity ω ![0, 0, l]).groundEnergy - (molecule N up nuc).groundEnergy ≤
      O / 4 + ω ^ 2 / (4 * O) - ω / 2 + l ^ 2 / (4 * O) * C := by
  obtain ⟨L, L0, hL⟩ := agmon_sum hU p nF hm lo
  --> L : ℝ;  L0 : 0 ≤ L
  --> hL : ∀ (ψ : (Fin N → Space) → ℝ), (molecule N up nuc).IsState ψ → Integrable (fun x => (∑ j ∈ range n, (F j x * U j x + 0.12500125 * gsq (F j) x * (F j x)⁻¹)) * ψ x ^ 2) volume ∧ 0 ≤ L * ((molecule N up nuc).energy ψ - (molecule N up nuc).groundEnergy) + ∫ (x : Config N), (∑ j ∈ range n, (F j x * U j x + 0.12500125 * gsq (F j) x * (F j x)⁻¹)) * ψ x ^ 2
  obtain ⟨W, eW⟩ : ∃ W : Config N → ℝ, ∀ x,
    ∑ j ∈ range n, (F j x * U j x + 0.12500125 * gsq (F j) x * (F j x)⁻¹) = W x := ⟨_, fun _ => rfl⟩
  simp only [eW] at h hL
  --> h : ∀ (x : Config N), gsq (fun x => ∑ x_1, (x x_1).ofLp 2 - G x) x + 2 * O * G x ^ 2 + W x ≤ C
  --> hL : ∀ (ψ : (Fin N → Space) → ℝ), (molecule N up nuc).IsState ψ → Integrable (fun x => W x * ψ x ^ 2) volume ∧ 0 ≤ … + ∫ (x : Config N), W x * ψ x ^ 2
  clear eW
  obtain ⟨tG, dG, ⟨B, b⟩, sG⟩ := nG
  --> tG : Tempered G;  dG : Differentiable ℝ G
  --> sG : ∀ (z : Fin N → Space) (σ : Equiv.Perm (Fin N)), G (z ∘ ⇑σ) = G z;  B : ℝ
  --> b : ∀ (x : Config N), |G x| ≤ B
  have B0 := (abs_nonneg _).trans (b 0)
  --> B0 : 0 ≤ B
  set D := O / 4 + ω ^ 2 / (4 * O) - ω / 2 + l ^ 2 / (4 * O) * C with hD
  --> ⊢ ((molecule N up nuc).inCavity ω ![0, 0, l]).groundEnergy - (molecule N up nuc).groundEnergy ≤ D
  have k0 : 0 ≤ l ^ 2 / (4 * O) := by positivity
  have Lp : 0 < 1 + l ^ 2 / (4 * O) * L := by positivity
  suffices (molecule N up nuc).groundEnergy + (((molecule N up nuc).inCavity ω ![0, 0, l]).groundEnergy -
      (molecule N up nuc).groundEnergy - D) / (1 + l ^ 2 / (4 * O) * L) ≤ (molecule N up nuc).groundEnergy by
    --> this : (molecule N up nuc).groundEnergy + (((molecule N up nuc).inCavity ω ![0, 0, l]).groundEnergy - (molecule N up nuc).groundEnergy - D) / (1 + l ^ 2 / (4 * O) * L) ≤ (molecule N up nuc).groundEnergy
    rw [add_le_iff_nonpos_right, div_le_iff₀ Lp] at this
    --> this : … - D ≤ 0 * (1 + l ^ 2 / (4 * O) * L)
    linarith
  refine (regular_molecule N up nuc).le_groundEnergy_iff_states.2 fun ψ hψ => ?_
  --> ψ : (Fin N → Space) → ℝ;  hψ : (molecule N up nuc).IsState ψ  ⊢ … ≤ (molecule N up nuc).energy ψ
  have tψ := Energy.test hψ
  --> tψ : Test ψ
  obtain ⟨iW, a⟩ := hL ψ hψ
  --> iW : Integrable (fun x => W x * ψ x ^ 2) volume
  --> a : 0 ≤ L * ((molecule N up nuc).energy ψ - (molecule N up nuc).groundEnergy) + ∫ (x : Config N), W x * ψ x ^ 2
  have up := cav_upper (l := l) (s := fun x => l / ω * (∑ i, x i 2 - G x)) (Ω := ω ^ 2 / O) (K := |l / ω| * (N + B))
    hω (by positivity) hψ (by fun_prop) (by fun_prop) (fun z => by
      --> z : Config N  ⊢ |l / ω * (∑ i, (z i).ofLp 2 - G z)| ≤ |l / ω| * (↑N + B) * (1 + ‖z‖)
      rw [abs_mul, mul_assoc]
      --> ⊢ |l / ω| * |∑ i, (z i).ofLp 2 - G z| ≤ |l / ω| * ((↑N + B) * (1 + ‖z‖))
      gcongr
      --> ⊢ |∑ i, (z i).ofLp 2 - G z| ≤ (↑N + B) * (1 + ‖z‖)
      have h1 : |∑ i, z i 2| ≤ N * ‖z‖ := (abs_sum_le_sum_abs _ _).trans <|
        (sum_le_sum fun i _ => (PiLp.norm_apply_le (z i) 2).trans (norm_le_pi_norm z i)).trans (by simp)
      have : (0 : ℝ) ≤ N := by positivity
      nlinarith [abs_sub (∑ i, z i 2) (G z), b z, norm_nonneg z])
    (fun z σ => by simp only [sG, Function.comp_apply, Equiv.sum_comp σ fun i => z i 2])
  --> p : ∀ j < n, Plane (molecule N up✝ nuc) (U j)
  --> hL : ∀ (ψ : (Fin N → Space) → ℝ), (molecule N up✝ nuc).IsState ψ → … ∧ 0 ≤ L * ((molecule N up✝ nuc).energy ψ - (molecule N up✝ nuc).groundEnergy) + ∫ (x : Config N), W x * ψ x ^ 2
  --> hψ : (molecule N up✝ nuc).IsState ψ
  --> a : 0 ≤ L * ((molecule N up✝ nuc).energy ψ - (molecule N up✝ nuc).groundEnergy) + ∫ (x : Config N), W x * ψ x ^ 2
  --> up : ((molecule N up✝ nuc).inCavity ω ![0, 0, l]).groundEnergy ≤ (molecule N up✝ nuc).energy ψ + ∫ (z : Config N), (ω ^ 2 / O / 4 * gsq (fun x => l / ω * (∑ i, (x i).ofLp 2 - G x)) z + (ω * (l / ω * (∑ i, (z i).ofLp 2 - G z)) - l * ∑ i, (z i).ofLp 2) ^ 2 / 2 + (ω ^ 2 / O / 4 + ω ^ 2 / (4 * (ω ^ 2 / O)) - ω / 2)) * ψ z ^ 2
  --> ⊢ (molecule N up✝ nuc).groundEnergy + (((molecule N up✝ nuc).inCavity ω ![0, 0, l]).groundEnergy - (molecule N up✝ nuc).groundEnergy - D) / (1 + l ^ 2 / (4 * O) * L) ≤ (molecule N up✝ nuc).energy ψ
  have gs (z) : gsq (fun x : Config N => l / ω * (∑ i, x i 2 - G x)) z =
      (l / ω) ^ 2 * gsq (fun x => ∑ i, x i 2 - G x) z := by
    simp only [gsq, pd_const_mul, mul_pow, mul_sum]
  have tX : Tempered fun x : Config N => ∑ i, x i 2 - G x := by fun_prop
  simp only [gs] at up
  --> up : … ≤ (molecule N up✝ nuc).energy ψ + ∫ (z : Config N), (ω ^ 2 / O / 4 * ((l / ω) ^ 2 * gsq (fun x => ∑ x_1, (x x_1).ofLp 2 - G x) z) + (ω * (l / ω * (∑ x, (z x).ofLp 2 - G z)) - l * ∑ x, (z x).ofLp 2) ^ 2 / 2 + …) * ψ z ^ 2
  generalize (fun x : Config N => ∑ i, x i 2 - G x) = X at tX up h
  --> X : Config N → (fun x => ℝ) 2;  tX : Tempered X
  --> up : … ≤ (molecule N up✝ nuc).energy ψ + ∫ (z : Config N), (ω ^ 2 / O / 4 * ((l / ω) ^ 2 * gsq X z) + … + …) * ψ z ^ 2
  --> h : ∀ (x : Config N), gsq X x + 2 * O * G x ^ 2 + W x ≤ C
  have tot : (∫ z, (ω ^ 2 / O / 4 * ((l / ω) ^ 2 * gsq X z) + (ω * (l / ω * (∑ i, z i 2 - G z)) - l * ∑ i, z i 2) ^ 2 / 2 +
      (ω ^ 2 / O / 4 + ω ^ 2 / (4 * (ω ^ 2 / O)) - ω / 2)) * ψ z ^ 2) + l ^ 2 / (4 * O) *
      ∫ x, W x * ψ x ^ 2 ≤ ∫ x, D * ψ x ^ 2 := by
    rw [← integral_const_mul, ← integral_add (by unfold gsq; fun_prop) (iW.const_mul _)]
    --> ⊢ ∫ (a : Config N), (ω ^ 2 / O / 4 * ((l / ω) ^ 2 * gsq X a) + (ω * (l / ω * (∑ i, (a i).ofLp 2 - G a)) - l * ∑ i, (a i).ofLp 2) ^ 2 / 2 + …) * ψ a ^ 2 + l ^ 2 / (4 * O) * (W a * ψ a ^ 2) ∂volume ≤ ∫ (x : Fin N → Space), D * ψ x ^ 2
    refine integral_mono (Integrable.fun_add (by unfold gsq; fun_prop) (iW.const_mul _)) (by fun_prop) fun x => ?_
    --> x : Config N
    --> ⊢ (ω ^ 2 / O / 4 * ((l / ω) ^ 2 * gsq X x) + (ω * (l / ω * (∑ i, (x i).ofLp 2 - G x)) - l * ∑ i, (x i).ofLp 2) ^ 2 / 2 + …) * ψ x ^ 2 + l ^ 2 / (4 * O) * (W x * ψ x ^ 2) ≤ D * ψ x ^ 2
    have := mul_nonneg (mul_nonneg k0 (sq_nonneg (ψ x))) (sub_nonneg.2 (h x))
    --> this : 0 ≤ l ^ 2 / (4 * O) * ψ x ^ 2 * (C - (gsq X x + 2 * O * G x ^ 2 + W x))
    refine sub_nonneg.1 (this.trans_eq ?_)
    --> ⊢ l ^ 2 / (4 * O) * ψ x ^ 2 * (C - (gsq X x + 2 * O * G x ^ 2 + W x)) = D * ψ x ^ 2 - (… + l ^ 2 / (4 * O) * (W x * ψ x ^ 2))
    simp only [hD]
    --> ⊢ … = (O / 4 + ω ^ 2 / (4 * O) - ω / 2 + l ^ 2 / (4 * O) * C) * ψ x ^ 2 - ((… + (ω * (l / ω * (∑ x_1, (x x_1).ofLp 2 - G x)) - l * ∑ x_1, (x x_1).ofLp 2) ^ 2 / 2 + …) * ψ x ^ 2 + l ^ 2 / (4 * O) * (W x * ψ x ^ 2))
    field_simp
    --> ⊢ l ^ 2 * ψ x ^ 2 * 2 * (C - (gsq X x + O * 2 * G x ^ 2 + W x)) = ψ x ^ 2 * (2 * (O ^ 2 + ω ^ 2) - 4 * O * ω + l ^ 2 * C * 2 - (l ^ 2 * (gsq X x * 2 + 4 * O * (∑ x_1, (x x_1).ofLp 2 - G x - ∑ x_1, (x x_1).ofLp 2) ^ 2) + (2 * (ω ^ 2 + O ^ 2) - 4 * O * ω) + l ^ 2 * 2 * W x))
    ring
  rw [integral_const_mul, hψ.2.2.2] at tot
  --> tot : (∫ (z : Config N), (ω ^ 2 / O / 4 * ((l / ω) ^ 2 * gsq X z) + (ω * (l / ω * (∑ i, (z i).ofLp 2 - G z)) - l * ∑ i, (z i).ofLp 2) ^ 2 / 2 + (ω ^ 2 / O / 4 + ω ^ 2 / (4 * (ω ^ 2 / O)) - ω / 2)) * ψ z ^ 2) + l ^ 2 / (4 * O) * ∫ (x : Config N), W x * ψ x ^ 2 ≤ D * 1
  rw [← le_sub_iff_add_le', div_le_iff₀ Lp]
  --> ⊢ … - D ≤ ((molecule N up✝ nuc).energy ψ - (molecule N up✝ nuc).groundEnergy) * (1 + l ^ 2 / (4 * O) * L)
  linear_combination up + tot + mul_nonneg k0 a
end QM
end
end

-- Module Outer
def Outer.Facts : Prop :=
  (((0 : ℝ) < (Numerics.«oO»)) ∧ (((((((Numerics.«oO») / (4 : ℝ)) + (((0.11 : ℝ) ^ (2 : ℕ)) / ((4 : ℝ) * (Numerics.«oO»)))) - ((0.11 : ℝ) / (2 : ℝ))) + ((((0.024 : ℝ) ^ (2 : ℕ)) / ((4 : ℝ) * (Numerics.«oO»))) * (Numerics.«oC»)))) < (0.034 : ℝ))) ∧
  (∀ «J» : ℕ, «J» < ((2 : … (the rest restates the numerics in Lean)
section
/-! The trial state in the cavity, and its cost at each configuration. -/
noncomputable section
namespace QM
open Finset Real Numerics

def yO (e : ℕ) (x : Config 34) : ℝ := ∑ i, gI e (x i)
def fO (d k J : ℕ) (x : Config 34) : ℝ := sp2 d k om Numerics.on (oc J) (yO 0 x) (yO 1 x)

theorem soft_yO (e) : Soft (yO e) := by
  obtain ⟨t, d⟩ := soft_gI e
  --> t : Tempered (gI e);  d : Differentiable ℝ (gI e)
  unfold yO
  --> ⊢ Soft fun x => ∑ i, gI e (x i)
  generalize gI e = g at t d
  --> g : Space → ℝ;  t : Tempered g;  d : Differentiable ℝ g  ⊢ Soft fun x => ∑ i, g (x i)
  exact ⟨by fun_prop, by fun_prop⟩

theorem pd_fO (J i k x) : pd (unitOf i k) (fO 0 0 J) x =
    fO 1 0 J x * pd (unit k) (gI 0) (x i) + fO 0 1 J x * pd (unit k) (gI 1) (x i) := by
  have e (e) : pd (unitOf i k) (yO e) x = pd (unit k) (gI e) (x i) := by
    have d := (soft_gI e).2
    --> d : Differentiable ℝ (gI e)
    unfold yO
    --> ⊢ pd (unitOf i k) (fun x => ∑ i, gI e (x i)) x = pd (unit k) (gI e) (x i)
    generalize gI e = g at d
    --> g : Space → ℝ;  d : Differentiable ℝ g
    --> ⊢ pd (unitOf i k) (fun x => ∑ i, g (x i)) x = pd (unit k) g (x i)
    rw [pd_sum _ fun _ _ => by fun_prop]
    --> ⊢ ∑ i_1, pd (unitOf i k) (fun x => g (x i_1)) x = pd (unit k) g (x i)
    simp [fun j => pd_particle (x := x) i j k (d _)]
  rw [← e, ← e]
  --> ⊢ pd (unitOf i k) (fO 0 0 J) x = fO 1 0 J x * pd (unitOf i k) (yO 0) x + fO 0 1 J x * pd (unitOf i k) (yO 1) x
  exact (soft_sp2 _ _ _ (soft_yO 0) (soft_yO 1)).2 _ _

theorem sp_ge {m : ℕ} {c : ℕ → ℝ} {a s : ℝ} (h : ∀ i < m + 1, a ≤ s * c i) : (∀ p, a ≤ s * bp 0 m c p) ∧ ∀ t, a ≤ s * sp 0 m c t := by
  have b (p) : a ≤ s * bp 0 m c p := by
    rw [bp, if_pos rfl]; /-> ⊢ a ≤ s * ((c (min ((p - 1) / 2) m) + c (min (p / 2) m)) / 2) -/ linarith [h (min ((p - 1) / 2) m) (by omega), h (min (p / 2) m) (by omega)]
  refine ⟨b, fun t => ?_⟩
  --> t : ℝ
  obtain ⟨i, -, r, r0, r1, -, e⟩ := sp_hull m t
  --> i : ℕ;  r : ℝ;  r0 : 0 ≤ r;  r1 : r ≤ 1
  --> e : ∀ (d : ℕ) (c : ℕ → ℝ), sp d m c t = bz r fun a => bp d m c (2 * i + a)
  have := bz_mono r0 r1 fun a _ => b (2 * i + a)
  --> this : (bz r fun a_1 => a) ≤ bz r fun a => s * bp 0 m c (2 * i + a)
  rw [e]; simp only [bz] at this ⊢; /-> this : (1 - r) ^ 2 * a + 2 * r * (1 - r) * a + r ^ 2 * a ≤ (1 - r) ^ 2 * (s * bp 0 m c (2 * i + 0)) + 2 * r * (1 - r) * (s * bp 0 m c (2 * i + 1)) + r ^ 2 * (s * bp 0 m c (2 * i + 2))  ⊢ a ≤ s * ((1 - r) ^ 2 * bp 0 m c (2 * i + 0) + 2 * r * (1 - r) * bp 0 m c (2 * i + 1) + r ^ 2 * bp 0 m c (2 * i + 2)) -/ linarith

theorem nice_fO (J) : Nice (fO 0 0 J) := by
  have s := (soft_sp2 om Numerics.on (oc J) (soft_yO 0) (soft_yO 1)).1
  --> s : Soft fun x => sp2 0 0 om on (oc J) (yO 0 x) (yO 1 x)
  obtain ⟨C, hC⟩ := ((range (om + 1) ×ˢ range (Numerics.on + 1)).image fun p => |oc J p.1 p.2|).exists_le
  --> C : ℝ;  hC : ∀ i ∈ image (fun p => |oc J p.1 p.2|) (range (om + 1) ×ˢ range (on + 1)), i ≤ C
  have b (i) (hi : i < om + 1) (j) (hj : j < Numerics.on + 1) := abs_le.1 (hC |oc J i j|
    (mem_image.2 ⟨(i, j), mem_product.2 ⟨mem_range.2 hi, mem_range.2 hj⟩, rfl⟩))
  --> b : ∀ i < om + 1, ∀ j < on + 1, -C ≤ oc J i j ∧ oc J i j ≤ C
  refine ⟨s.1, s.2, ⟨C, fun x => ?_⟩, fun z σ => ?_⟩
  --> x : Config 34  ⊢ |fO 0 0 J x| ≤ C
  · have l : -C ≤ 1 * fO 0 0 J x := (sp_ge fun i hi => (sp_ge fun j hj => by linarith [(b i hi j hj).1]).2 _).2 _
    have u : -C ≤ -1 * fO 0 0 J x := (sp_ge fun i hi => (sp_ge fun j hj => by linarith [(b i hi j hj).2]).2 _).2 _
    rw [abs_le]; /-> ⊢ -C ≤ fO 0 0 J x ∧ fO 0 0 J x ≤ C -/ constructor <;> linarith
  --> z : Fin 34 → Space;  σ : Equiv.Perm (Fin 34)  ⊢ fO 0 0 J (z ∘ ⇑σ) = fO 0 0 J z
  · have e (e) : yO e (z ∘ σ) = yO e z := Equiv.sum_comp σ fun i => gI e (z i)
    simp only [fO, e]

theorem fO_ge (h : Outer.Facts) (J) (hJ : J < 2 * iJ) (x) : 0.000000001 ≤ fO 0 0 J x := by
  rw [← one_mul (fO _ _ _ _)]
  --> ⊢ 1e-9 ≤ 1 * fO 0 0 J x
  exact (sp_ge fun i hi => (sp_ge fun j hj => by linarith [h.2.1 J hJ i hi j hj]).2 _).2 _

theorem cost_le (h : Outer.Facts) (hI : Inner.Facts) (hU : U.Facts) (x : Config 34) :
    gsq (fun x => ∑ i, x i 2 - fO 0 0 (2 * iJ) x) x + 2 * oO * fO 0 0 (2 * iJ) x ^ 2 +
      ∑ J ∈ range (2 * iJ), (fO 0 0 J x * ∑ i, uJ J (x i) + 0.12500125 * gsq (fO 0 0 J) x * (fO 0 0 J x)⁻¹) ≤ oC := by
  have Fp (J hJ) : 0 < fO 0 0 J x := lt_of_lt_of_le (by norm_num) (fO_ge h J hJ x)
  obtain ⟨⟨hO, -⟩, pos, l0, l1, chk, mp, -⟩ := h
  --> hO : 0 < oO;  pos : ∀ J < 2 * iJ, ∀ i < om + 1, ∀ j < on + 1, 1e-9 ≤ oc J i j
  --> l0 : ∀ q < 2 * on + 3, ol 0 0 q ≤ 0 ∧ 0 ≤ ol 0 (2 * om + 2) q
  --> l1 : ∀ p < 2 * om + 3, ol 1 p 0 ≤ 0 ∧ 0 ≤ ol 1 p (2 * on + 2)
  --> chk : ∀ p < 2 * om + 3, ∀ q < 2 * on + 3, ∀ c < inD, ∑ f ∈ range (7 + 2 * iJ), (oK p q f * iCD c f + oA p q f * iED c f) ≤ oB p q
  --> mp : ∀ c < inC, imap c < inD
  have bpos (J) (hJ : J < 2 * iJ) (p q) : 0 < ob J 0 0 p q := by
    have : 0.000000001 ≤ 1 * ob J 0 0 p q :=
      (sp_ge (m := om) fun i hi => (sp_ge (m := Numerics.on) (c := oc J i) fun j hj => by linarith [pos J hJ i hi j hj]).1 q).1 p
    linarith
  let Q (a b : ℝ) := a * a * ∑ i, ggI 0 0 (x i) + 2 * (a * b) * ∑ i, ggI 0 1 (x i) + b * b * ∑ i, ggI 1 1 (x i)
  have eQ (a b) : ∑ i, ∑ k, (a * pd (unit k) (gI 0) (x i) + b * pd (unit k) (gI 1) (x i)) ^ 2 = Q a b := by
    simp only [Q, ggI, mul_sum, ← sum_add_distrib]
    --> ⊢ … = ∑ x_1, ∑ x_2, (a * a * (pd (unit x_2) (gI 0) (x x_1) * pd (unit x_2) (gI 0) (x x_1)) + 2 * (a * b) * (pd (unit x_2) (gI 0) (x x_1) * pd (unit x_2) (gI 1) (x x_1)) + b * b * (pd (unit x_2) (gI 1) (x x_1) * pd (unit x_2) (gI 1) (x x_1)))
    exact sum_congr rfl fun _ _ => sum_congr rfl fun _ _ => by ring
  have Q0 (a b) : 0 ≤ Q a b := by rw [← eQ]; /-> ⊢ 0 ≤ ∑ i, ∑ k, (a * pd (unit k) (gI 0) (x i) + b * pd (unit k) (gI 1) (x i)) ^ 2 -/ positivity
  have g1 (J) : gsq (fO 0 0 J) x = Q (fO 1 0 J x) (fO 0 1 J x) := by simp only [gsq, pd_fO, eQ]
  have g2 (J) : gsq (fun x => ∑ i, x i 2 - fO 0 0 J x) x = 34 + -2 * (∑ i, pd (unit 2) (gI 0) (x i)) * fO 1 0 J x +
      -2 * (∑ i, pd (unit 2) (gI 1) (x i)) * fO 0 1 J x + Q (fO 1 0 J x) (fO 0 1 J x) := by
    rw [← eQ, show (34 : ℝ) = ∑ _i : Fin 34, 1 by simp]
    --> ⊢ … = ∑ _i, 1 + … + … + ∑ i, ∑ k, (fO 1 0 J x * pd (unit k) (gI 0) (x i) + fO 0 1 J x * pd (unit k) (gI 1) (x i)) ^ 2
    simp only [mul_sum, sum_mul, ← sum_add_distrib]
    --> ⊢ gsq (fun x => ∑ x_1, (x x_1).ofLp 2 - fO 0 0 J x) x = ∑ x_1, (1 + -2 * pd (unit 2) (gI 0) (x x_1) * fO 1 0 J x + -2 * pd (unit 2) (gI 1) (x x_1) * fO 0 1 J x + ∑ k, (fO 1 0 J x * pd (unit k) (gI 0) (x x_1) + fO 0 1 J x * pd (unit k) (gI 1) (x x_1)) ^ 2)
    refine sum_congr rfl fun i _ => ?_
    --> i : Fin 34;  x✝ : i ∈ univ
    --> ⊢ ∑ k, pd (unitOf i k) … x ^ 2 = 1 + -2 * pd (unit 2) (gI 0) (x i) * fO 1 0 J x + -2 * pd (unit 2) (gI 1) (x i) * fO 0 1 J x + ∑ k, (fO 1 0 J x * pd (unit k) (gI 0) (x i) + fO 0 1 J x * pd (unit k) (gI 1) (x i)) ^ 2
    have e (k) : pd (unitOf i k) (fun x => ∑ i, x i 2 - fO 0 0 J x) x = (if 2 = k then 1 else 0) - pd (unitOf i k) (fO 0 0 J) x := by
      rw [pd_sub (by fun_prop) ((nice_fO J).d x), pd_sum _ fun _ _ => by fun_prop]
      --> ⊢ ∑ i_1, pd (unitOf i k) (fun x => (x i_1).ofLp 2) x - pd (unitOf i k) (fO 0 0 J) x = …
      simp [pd_coordOf, ite_and]
    simp only [e, pd_fO, Fin.sum_univ_three, Fin.reduceEq, if_true, if_false]; ring
  have pt (p) (hp : p < 2 * om + 3) (q) (hq : q < 2 * Numerics.on + 3) :
      34 + -2 * (∑ i, pd (unit 2) (gI 0) (x i)) * ob (2 * iJ) 1 0 p q + -2 * (∑ i, pd (unit 2) (gI 1) (x i)) * ob (2 * iJ) 0 1 p q +
      Q (ob (2 * iJ) 1 0 p q) (ob (2 * iJ) 0 1 p q) + 2 * oO * ob (2 * iJ) 0 0 p q ^ 2 +
      ∑ J ∈ range (2 * iJ), ((∑ i, uJ J (x i)) * ob J 0 0 p q + 0.12500125 * (Q (ob J 1 0 p q) (ob J 0 1 p q) / ob J 0 0 p q)) +
      (ol 0 p q * (yO 0 x - p / 2) + penF (ol 0 · q) p) + (ol 1 p q * (yO 1 x - q / 2) + penF (ol 1 p) q) ≤ oC := by
    have k7 (J) : oK p q (7 + J) = ob J 0 0 p q := by simp [oK]
    have kq (a b c : ℝ) : oK p q 2 * a + oK p q 3 * b + oK p q 4 * c =
        ob (2 * iJ) 1 0 p q * ob (2 * iJ) 1 0 p q * a + 2 * (ob (2 * iJ) 1 0 p q * ob (2 * iJ) 0 1 p q) * b +
        ob (2 * iJ) 0 1 p q * ob (2 * iJ) 0 1 p q * c + ∑ J ∈ range (2 * iJ), 0.12500125 *
          ((ob J 1 0 p q * ob J 1 0 p q * a + 2 * (ob J 1 0 p q * ob J 0 1 p q) * b + ob J 0 1 p q * ob J 0 1 p q * c) / ob J 0 0 p q) := by
      change oQ 1 0 1 0 p q * a + 2 * oQ 1 0 0 1 p q * b + oQ 0 1 0 1 p q * c = _
      --> ⊢ oQ 1 0 1 0 p q * a + 2 * oQ 1 0 0 1 p q * b + oQ 0 1 0 1 p q * c = …
      have e (u v w : ℝ) : 0.12500125 * ((u * u * a + 2 * (u * v) * b + v * v * c) / w) =
        a * (0.12500125 / w * (u * u)) + 2 * b * (0.12500125 / w * (u * v)) + c * (0.12500125 / w * (v * v)) := by ring
      simp only [e, sum_add_distrib, ← mul_sum, oQ]; ring
    have := sum_le_sum (s := univ) fun i _ => inner_le (K := oK p q) hI hU (fun a b => by
      --> i : Fin 34;  x✝ : i ∈ univ;  a b : ℝ
      --> ⊢ 0 ≤ oK p q 2 * (a * a) + oK p q 3 * (a * b) + oK p q 4 * (b * b)
      rw [kq]
      --> ⊢ 0 ≤ ob (2 * iJ) 1 0 p q * ob (2 * iJ) 1 0 p q * (a * a) + 2 * (ob (2 * iJ) 1 0 p q * ob (2 * iJ) 0 1 p q) * (a * b) + ob (2 * iJ) 0 1 p q * ob (2 * iJ) 0 1 p q * (b * b) + ∑ J ∈ range (2 * iJ), 0.12500125 * ((ob J 1 0 p q * ob J 1 0 p q * (a * a) + 2 * (ob J 1 0 p q * ob J 0 1 p q) * (a * b) + ob J 0 1 p q * ob J 0 1 p q * (b * b)) / ob J 0 0 p q)
      have e (u v : ℝ) : 0 ≤ u * u * (a * a) + 2 * (u * v) * (a * b) + v * v * (b * b) := by linarith [sq_nonneg (u * a + v * b)]
      exact add_nonneg (e _ _) (sum_nonneg fun J hJ => mul_nonneg (by norm_num) (div_nonneg (e _ _) (bpos J (mem_range.1 hJ) p q).le)))
      (fun J hJ => k7 J ▸ (bpos J hJ p q).le) (fun c hc => chk p hp q hq _ (mp c hc)) (x i)
    --> this : ∑ i, (oK p q 0 * pd (unit 2) (gI 0) (x i) + oK p q 1 * pd (unit 2) (gI 1) (x i) + (oK p q 2 * ggI 0 0 (x i) + oK p q 3 * ggI 0 1 (x i) + oK p q 4 * ggI 1 1 (x i)) + oK p q 5 * gI 0 (x i) + oK p q 6 * gI 1 (x i) + ∑ J ∈ range (2 * iJ), oK p q (7 + J) * uJ J (x i)) ≤ ∑ i, oB p q
    simp only [sum_add_distrib, ← mul_sum, sum_const, card_univ, Fintype.card_fin, nsmul_eq_mul] at this
    --> this : oK p q 0 * ∑ i, pd (unit 2) (gI 0) (x i) + oK p q 1 * ∑ i, pd (unit 2) (gI 1) (x i) + (oK p q 2 * ∑ i, ggI 0 0 (x i) + oK p q 3 * ∑ i, ggI 0 1 (x i) + oK p q 4 * ∑ i, ggI 1 1 (x i)) + oK p q 5 * ∑ i, gI 0 (x i) + oK p q 6 * ∑ i, gI 1 (x i) + ∑ x_1, ∑ J ∈ range (2 * iJ), oK p q (7 + J) * uJ J (x x_1) ≤ ↑34 * oB p q
    rw [sum_comm, kq] at this
    simp only [← mul_sum (s := univ), k7, mul_comm (ob _ 0 0 p q), show oK p q 0 = -2 * ob (2 * iJ) 1 0 p q from rfl,
      show oK p q 1 = -2 * ob (2 * iJ) 0 1 p q from rfl, show oK p q 5 = ol 0 p q from rfl, show oK p q 6 = ol 1 p q from rfl, oB] at this
    simp only [← sum_mul] at this
    simp only [Q, penF, sum_add_distrib, yO]
    push_cast at this
    linear_combination this
  obtain ⟨i, hi, s, s0, s1, es, hs⟩ := sp_hull om (yO 0 x)
  --> i : ℕ;  hi : i < om + 1;  s : ℝ;  s0 : 0 ≤ s;  s1 : s ≤ 1
  --> es : max 0 (min (↑om + 1) (yO 0 x)) = ↑i + s
  --> hs : ∀ (d : ℕ) (c : ℕ → ℝ), sp d om c (yO 0 x) = bz s fun a => bp d om c (2 * i + a)
  obtain ⟨j, hj, r, r0, r1, er, hr⟩ := sp_hull Numerics.on (yO 1 x)
  --> j : ℕ;  hj : j < on + 1;  r : ℝ;  r0 : 0 ≤ r;  r1 : r ≤ 1
  --> er : max 0 (min (↑on + 1) (yO 1 x)) = ↑j + r
  --> hr : ∀ (d : ℕ) (c : ℕ → ℝ), sp d on c (yO 1 x) = bz r fun a => bp d on c (2 * j + a)
  have v (d k J) : (av s r fun a b => ob J d k (2 * i + a) (2 * j + b)) = fO d k J x := (sp2_av hs hr d k (oc J)).symm
  have tot := av_mono s0 s1 r0 r1 fun a ha b hb => pt (2 * i + a) (by omega) (2 * j + b) (by omega)
  rw [av_add, av_add] at tot
  have c1 : 0 ≤ av s r fun a b => ol 0 (2 * i + a) (2 * j + b) * (yO 0 x - (2 * i + a : ℕ) / 2) + penF (ol 0 · (2 * j + b)) (2 * i + a) := by
    rw [av_swap]
    --> ⊢ 0 ≤ av r s fun b a => …
    exact bz_const.ge.trans (bz_mono r0 r1 fun b hb => pen_le (l := (ol 0 · (2 * j + b))) hi s0 s1 es (l0 _ (by omega)).1 (l0 _ (by omega)).2)
  have c2 : 0 ≤ av s r fun a b => ol 1 (2 * i + a) (2 * j + b) * (yO 1 x - (2 * j + b : ℕ) / 2) + penF (ol 1 (2 * i + a)) (2 * j + b) :=
    bz_const.ge.trans (bz_mono s0 s1 fun a ha => pen_le hj r0 r1 er (l1 _ (by omega)).1 (l1 _ (by omega)).2)
  have tot := (le_add_of_le_of_nonneg (le_add_of_nonneg_right c1) c2).trans tot
  have jen (f g w : ℕ → ℕ → ℝ) (hw : ∀ a b, 0 < w a b) (hW : 0 < av s r w) :
      Q (av s r f) (av s r g) / av s r w ≤ av s r fun a b => Q (f a b) (g a b) / w a b := by
    obtain ⟨α, ea⟩ : ∃ α, av s r f = α * av s r w := ⟨_, (div_mul_cancel₀ _ hW.ne').symm⟩
    obtain ⟨β, eb⟩ : ∃ α, av s r g = α * av s r w := ⟨_, (div_mul_cancel₀ _ hW.ne').symm⟩
    refine le_of_eq_of_le ?_ (av_mono (f := fun a b => (Q (α + 1) β - Q (α - 1) β) / 2 * f a b +
      (Q α (β + 1) - Q α (β - 1)) / 2 * g a b - Q α β * w a b) s0 s1 r0 r1 fun a _ b _ => ?_)
    --> ⊢ Q (av s r f) (av s r g) / av s r w = av s r fun a b => (Q (α + 1) β - Q (α - 1) β) / 2 * f a b + (Q α (β + 1) - Q α (β - 1)) / 2 * g a b - Q α β * w a b
    · rw [av_sub, av_add, av_mul, av_mul, av_mul, ea, eb, div_eq_iff hW.ne']; simp only [Q]; ring
    --> a : ℕ;  x✝¹ : a < 3;  b : ℕ;  x✝ : b < 3
    --> ⊢ (Q (α + 1) β - Q (α - 1) β) / 2 * f a b + (Q α (β + 1) - Q α (β - 1)) / 2 * g a b - Q α β * w a b ≤ Q (f a b) (g a b) / w a b
    · rw [le_div_iff₀ (hw a b)]
      --> ⊢ (… - Q α β * w a b) * w a b ≤ Q (f a b) (g a b)
      have := Q0 (f a b - α * w a b) (g a b - β * w a b)
      --> this : 0 ≤ Q (f a b - α * w a b) (g a b - β * w a b)
      simp only [Q] at this ⊢; /-> this : 0 ≤ (f a b - α * w a b) * (f a b - α * w a b) * ∑ i, ggI 0 0 (x i) + 2 * ((f a b - α * w a b) * (g a b - β * w a b)) * ∑ i, ggI 0 1 (x i) + (g a b - β * w a b) * (g a b - β * w a b) * ∑ i, ggI 1 1 (x i)  ⊢ (long) -/ linear_combination this
  clear pt
  clear_value Q
  simp only [av_add, av_mul, av_const, av_sum, v] at tot
  have j1 := jen (fun a b => ob (2 * iJ) 1 0 (2 * i + a) (2 * j + b)) (fun a b => ob (2 * iJ) 0 1 (2 * i + a) (2 * j + b))
    (fun _ _ => 1) (by simp) (by simp [av_const])
  --> j1 : (Q (av s r fun a b => ob (2 * iJ) 1 0 (2 * i + a) (2 * j + b)) (av s r fun a b => ob (2 * iJ) 0 1 (2 * i + a) (2 * j + b)) / av s r fun x x_1 => 1) ≤ av s r fun a b => Q (ob (2 * iJ) 1 0 (2 * i + a) (2 * j + b)) (ob (2 * iJ) 0 1 (2 * i + a) (2 * j + b)) / 1
  simp only [v, av_const, div_one] at j1
  --> j1 : Q (fO 1 0 (2 * iJ) x) (fO 0 1 (2 * iJ) x) ≤ av s r fun a b => …
  have j2 := av_mono s0 s1 r0 r1 fun a _ b _ => two_mul_le_add_sq (fO 0 0 (2 * iJ) x) (ob (2 * iJ) 0 0 (2 * i + a) (2 * j + b))
  --> j2 : (av s r fun a b => 2 * fO 0 0 (2 * iJ) x * ob (2 * iJ) 0 0 (2 * i + a) (2 * j + b)) ≤ av s r fun a b => fO 0 0 (2 * iJ) x ^ 2 + ob (2 * iJ) 0 0 (2 * i + a) (2 * j + b) ^ 2
  simp only [av_add, av_mul, av_const, v] at j2
  --> j2 : 2 * fO 0 0 (2 * iJ) x * fO 0 0 (2 * iJ) x ≤ fO 0 0 (2 * iJ) x ^ 2 + av s r fun a b => …
  refine le_trans (add_le_add ?_ (sum_le_sum fun J hJ => ?_)) tot
  --> ⊢ … ≤ (34 + (-2 * ∑ i, pd (unit 2) (gI 0) (x i)) * fO 1 0 (2 * iJ) x + (-2 * ∑ i, pd (unit 2) (gI 1) (x i)) * fO 0 1 (2 * iJ) x + av s r fun a b => Q (ob (2 * iJ) 1 0 (2 * i + a) (2 * j + b)) (ob (2 * iJ) 0 1 (2 * i + a) (2 * j + b))) + 2 * oO * av s r fun a b => ob (2 * iJ) 0 0 (2 * i + a) (2 * j + b) ^ 2
  · rw [g2]; /-> ⊢ … + Q (fO 1 0 (2 * iJ) x) (fO 0 1 (2 * iJ) x) + 2 * oO * fO 0 0 (2 * iJ) x ^ 2 ≤ (34 + (-2 * ∑ i, pd (unit 2) (gI 0) (x i)) * fO 1 0 (2 * iJ) x + (-2 * ∑ i, pd (unit 2) (gI 1) (x i)) * fO 0 1 (2 * iJ) x + …) + … -/ linear_combination j1 + 2 * oO * j2
  --> J : ℕ;  hJ : J ∈ range (2 * iJ)
  --> ⊢ fO 0 0 J x * ∑ i, uJ J (x i) + … ≤ (∑ i, uJ J (x i)) * fO 0 0 J x + 0.12500125 * av s r fun a b => Q (ob J 1 0 (2 * i + a) (2 * j + b)) (ob J 0 1 (2 * i + a) (2 * j + b)) / ob J 0 0 (2 * i + a) (2 * j + b)
  · rw [mem_range] at hJ
    --> hJ : J < 2 * iJ
    have := jen (fun a b => ob J 1 0 (2 * i + a) (2 * j + b)) (fun a b => ob J 0 1 (2 * i + a) (2 * j + b))
      (fun a b => ob J 0 0 (2 * i + a) (2 * j + b)) (fun _ _ => bpos J hJ _ _) (by rw [v]; /-> ⊢ 0 < fO 0 0 J x -/ exact Fp J hJ)
    --> this : (Q (av s r fun a b => ob J 1 0 (2 * i + a) (2 * j + b)) (av s r fun a b => ob J 0 1 (2 * i + a) (2 * j + b)) / av s r fun a b => ob J 0 0 (2 * i + a) (2 * j + b)) ≤ av s r fun a b => Q (ob J 1 0 (2 * i + a) (2 * j + b)) (ob J 0 1 (2 * i + a) (2 * j + b)) / ob J 0 0 (2 * i + a) (2 * j + b)
    simp only [v] at this
    --> this : Q (fO 1 0 J x) (fO 0 1 J x) / fO 0 0 J x ≤ …
    rw [g1]; /-> ⊢ fO 0 0 J x * ∑ i, uJ J (x i) + 0.12500125 * Q (fO 1 0 J x) (fO 0 1 J x) * (fO 0 0 J x)⁻¹ ≤ … -/ linear_combination 0.12500125 * this

theorem quantity_le (h : Outer.Facts) (hI : Inner.Facts) (hU : U.Facts)
    (pl : ∀ P < iJ, Plane (molecule 34 17 nuclei) fun x => ∑ i, uP P (x i)) :
    quantity ≤ oO / 4 + 0.11 ^ 2 / (4 * oO) - 0.11 / 2 + 0.024 ^ 2 / (4 * oO) * oC := by
  have e (J) : uJ J = uP (J / 2) ∨ uJ J = fun y => uP (J / 2) (mir y) := by
    unfold uJ isg
    --> ⊢ (fun x => uP (J / 2) !₂[x.ofLp 0, x.ofLp 1, (if J % 2 = 0 then 1 else -1) * x.ofLp 2]) = uP (J / 2) ∨ (fun x => uP (J / 2) !₂[x.ofLp 0, x.ofLp 1, (if J % 2 = 0 then 1 else -1) * x.ofLp 2]) = fun y => uP (J / 2) (mir y)
    split_ifs
    --> h✝ : J % 2 = 0
    --> ⊢ (fun x => uP (J / 2) !₂[x.ofLp 0, x.ofLp 1, 1 * x.ofLp 2]) = uP (J / 2) ∨ (fun x => uP (J / 2) !₂[x.ofLp 0, x.ofLp 1, 1 * x.ofLp 2]) = fun y => uP (J / 2) (mir y)
    · left; funext y; congr 1; ext k; /-> y : Space;  k : Fin 3  ⊢ !₂[y.ofLp 0, y.ofLp 1, 1 * y.ofLp 2].ofLp k = y.ofLp k -/ fin_cases k <;> simp
    --> h✝ : ¬J % 2 = 0
    --> ⊢ (fun x => uP (J / 2) !₂[x.ofLp 0, x.ofLp 1, -1 * x.ofLp 2]) = uP (J / 2) ∨ (fun x => uP (J / 2) !₂[x.ofLp 0, x.ofLp 1, -1 * x.ofLp 2]) = fun y => uP (J / 2) (mir y)
    · right; funext y; congr 1; ext k; rw [mir_apply]; /-> y : Space;  k : Fin 3  ⊢ !₂[y.ofLp 0, y.ofLp 1, -1 * y.ofLp 2].ofLp k = (if k = 2 then -1 else 1) * y.ofLp k -/ fin_cases k <;> simp
  refine shift_le (U := fun J x => ∑ i, uJ J (x i)) (by norm_num) h.1.1 (fun J _ => ?_) (fun J hJ => ?_) (fun J _ => nice_fO J)
    (nice_fO _) (by norm_num) (fO_ge h) (cost_le h hI hU)
  --> J : ℕ;  x✝ : J < 2 * iJ  ⊢ Tempered fun x => ∑ i, uJ J (x i)
  · have : Tempered (uJ J) := by
      rcases e J with e | e <;> rw [e]
      --> e : uJ J = uP (J / 2)  ⊢ Tempered (uP (J / 2))
      · exact tempered_uP hU _
      --> e : uJ J = fun y => uP (J / 2) (mir y)  ⊢ Tempered fun y => uP (J / 2) (mir y)
      · exact (tempered_uP hU _).comp (.of_lipschitz mir.lipschitz)
    exact Tempered.sum _ fun i _ => this.comp (.apply i)
  --> J : ℕ;  hJ : J < 2 * iJ  ⊢ Plane (molecule 34 17 nuclei) fun x => ∑ i, uJ J (x i)
  · rcases e J with e | e <;> simp only [e]
    --> e : uJ J = uP (J / 2)  ⊢ Plane (molecule 34 17 nuclei) fun x => ∑ x_1, uP (J / 2) (x x_1)
    · exact pl _ (by omega)
    --> e : uJ J = fun y => uP (J / 2) (mir y)
    --> ⊢ Plane (molecule 34 17 nuclei) fun x => ∑ x_1, uP (J / 2) (mir (x x_1))
    · exact (pl _ (by omega)).mirror
end QM
end
end

-- Module Dual
section
/-! The norm dual to the kinetic energy is the Coulomb energy. -/
noncomputable section
namespace QM
open Real Set

variable {u ρ : Space → ℝ}

theorem fundamental0 (hu : Test u) : ∫ x, lap u x / ‖x‖ = -(4 * π) * u 0 := …  -- left out, as it's proved elsewhere

theorem fundamental (hu : Test u) (y : Space) : ∫ x, lap u x / ‖y - x‖ = -(4 * π) * u y := by
  have t : Test fun x => u (x - -y) :=
    ⟨hu.smooth.comp (by fun_prop), hu.compact.comp_homeomorph (Homeomorph.subRight (-y))⟩
  have p (f : Space → ℝ) (v) : pd v (fun x => f (x - -y)) = fun x => pd v f (x - -y) := funext fun _ => pd_translate _
  have := fundamental0 t
  simp only [lap, p] at this
  rw [← integral_add_right_eq_self _ y]
  simpa [lap] using this

theorem kf_self (hu : Trial u) : kf u u = ∫ x, gradSq u x := by
  unfold kf gradSq
  rw [integral_finsetSum _ (by intros; fun_prop)]; simp only [sq]

theorem dual_le (hρ : Rapid ρ) (hu : Trial u) :
    2 * ip ρ u - (∫ x, ∫ y, ρ x * ρ y / ‖x - y‖) / (4 * π) ≤ kf u u := by
  have test (u) (hu : Test u) : 2 * ip ρ u - (∫ x, ∫ y, ρ x * ρ y / ‖x - y‖) / (4 * π) ≤ ∫ x, gradSq u x := by
    have h := coulomb_tangent_le (g := fun x => -lap u x) hρ (by unfold lap; /-> ⊢ Rapid fun x => -∑ k, pd (unit k) (pd (unit k) u) x -/ fun_prop)
    --> h : (2 * ∫ (x : Space) (y : Space), ρ x * -lap u y / ‖x - y‖) - ∫ (x : Space) (y : Space), -lap u x * -lap u y / ‖x - y‖ ≤ ∫ (x : Space) (y : Space), ρ x * ρ y / ‖x - y‖
    have e (f : Space → ℝ) : ∫ x, ∫ y, f x * -lap u y / ‖x - y‖ = 4 * π * ip f u := by
      simp only [mul_div_assoc, neg_div, integral_const_mul, integral_neg, fundamental hu]
      --> ⊢ ∫ (x : Space), f x * -(-(4 * π) * u x) = 4 * π * ip f u
      rw [ip, ← integral_const_mul]; congr with x; /-> x : Space  ⊢ f x * -(-(4 * π) * u x) = 4 * π * (f x * u x) -/ ring
    have k : ip (fun x => -lap u x) u = ∫ x, gradSq u x := by
      rw [← kf_self hu.trial, ip_comm]
      --> ⊢ (ip u fun x => -lap u x) = kf u u
      simp only [ip, lap, kf, mul_neg, integral_neg, Finset.mul_sum]
      --> ⊢ -∫ (a : Space), ∑ i, u a * pd (unit i) (pd (unit i) u) a = ∑ k, ∫ (x : Space), pd (unit k) u x * pd (unit k) u x
      rw [integral_finsetSum _ (by intros; fun_prop), ← Finset.sum_neg_distrib]
      --> ⊢ ∑ x, -∫ (a : Space), u a * pd (unit x) (pd (unit x) u) a = …
      exact Finset.sum_congr rfl fun k _ => by rw [by_parts (by fun_prop) (by fun_prop), neg_neg]
    rw [e ρ, e fun x => -lap u x, k] at h
    --> h : 2 * (4 * π * ip ρ u) - 4 * π * ∫ (x : Space), gradSq u x ≤ ∫ (x : Space) (y : Space), ρ x * ρ y / ‖x - y‖
    rw [sub_le_comm, le_div_iff₀ (by positivity)]
    --> ⊢ (2 * ip ρ u - ∫ (x : Space), gradSq u x) * (4 * π) ≤ ∫ (x : Space) (y : Space), ρ x * ρ y / ‖x - y‖
    linarith
  obtain ⟨F, hF⟩ := hu.exists_approximates
  --> F : ℕ → Space → ℝ;  hF : Approximates F u
  rw [kf_self hu]
  --> ⊢ 2 * ip ρ u - (∫ (x : Space) (y : Space), ρ x * ρ y / ‖x - y‖) / (4 * π) ≤ ∫ (x : Space), gradSq u x
  exact le_of_tendsto_of_tendsto' (((hF.value.integral_mul (V := ρ) (by fun_prop)).const_mul 2).sub_const _)
    hF.gradSq.integral fun n => test _ (hF.test n)
end QM
end
end

-- Module One
section
/-! Tools for a lower bound on a one-particle operator. -/
noncomputable section
namespace QM
open Finset Real
open Numerics (psd)

def dot (n : ℕ) (a b : ℕ → ℝ) : ℝ := ∑ p ∈ range n, a p * b p
def bil (n : ℕ) (A : ℕ → ℕ → ℝ) (x y : ℕ → ℝ) : ℝ := ∑ p ∈ range n, ∑ q ∈ range n, x p * A p q * y q
def comb (n : ℕ) (χ : ℕ → Space → ℝ) (c : ℕ → ℝ) (x : Space) : ℝ := ∑ p ∈ range n, c p * χ p x
def push (n : ℕ) (ix : ℕ → ℕ) (d : ℕ → ℝ) (j : ℕ) : ℝ := ∑ k ∈ range n, if ix k = j then d k else 0
def lowT (A : ℕ → ℕ → ℝ) (p q : ℕ) : ℝ := if p < q then 0 else Numerics.fold p q * A p q

variable {n M : ℕ} {a b c x y : ℕ → ℝ} {A B X : ℕ → ℕ → ℝ} {χ f : ℕ → Space → ℝ} {u w F G : Space → ℝ} {r s : ℝ}

theorem quad_bil : quad n A x = bil n A x x := rfl
theorem dot_add : dot n (fun p => a p + b p) x = dot n a x + dot n b x := by simp only [dot, add_mul, sum_add_distrib]
theorem dot_sub : dot n (fun p => a p - b p) x = dot n a x - dot n b x := by simp only [dot, sub_mul, sum_sub_distrib]
theorem dot_mul : dot n (fun p => r * a p) x = r * dot n a x := by simp only [dot, mul_assoc, mul_sum]
theorem dot_sum : dot n (fun p => ∑ k ∈ range M, A k p) x = ∑ k ∈ range M, dot n (A k) x := by
  simp only [dot, sum_mul]; exact sum_comm
theorem dot_one {j : ℕ} (h : j < n) : dot n (fun p => if j = p then r else 0) x = r * x j := by simp [dot, h]
theorem dot_push {ix : ℕ → ℕ} (h : ∀ k < M, ix k < n) : dot n (push M ix a) x = ∑ k ∈ range M, a k * x (ix k) := by
  unfold push; rw [dot_sum]; /-> ⊢ ∑ k ∈ range M, dot n (fun j => if ix k = j then a k else 0) x = ∑ k ∈ range M, a k * x (ix k) -/ exact sum_congr rfl fun k hk => dot_one (h k (mem_range.1 hk))
theorem bil_add : bil n (fun p q => A p q + B p q) x y = bil n A x y + bil n B x y := by
  simp only [bil, mul_add, add_mul, sum_add_distrib]
theorem bil_sub : bil n (fun p q => A p q - B p q) x y = bil n A x y - bil n B x y := by
  simp only [bil, mul_sub, sub_mul, sum_sub_distrib]
theorem bil_mul : bil n (fun p q => r * A p q) x y = r * bil n A x y := by
  simp only [bil, mul_sum]; congr! 2; ring
theorem bil_sum {C : ℕ → ℕ → ℕ → ℝ} : bil n (fun p q => ∑ k ∈ range M, C k p q) x y = ∑ k ∈ range M, bil n (C k) x y := by
  simp only [bil, mul_sum, sum_mul]; rw [sum_comm (s := range M)]; exact sum_congr rfl fun _ _ => sum_comm
theorem bil_outer : bil n (fun p q => a p * b q) x y = dot n a x * dot n b y := by
  simp only [bil, dot, sum_mul_sum]; congr! 2; ring

theorem bil_lowT (h : ∀ p < n, ∀ q < n, A p q = A q p) : bil n (lowT A) x x = bil n A x x := by
  have e : quad n (fun p q => lowT A p q + lowT A q p) x = quad n (fun p q => A p q + A p q) x :=
    quad_congr (fun p hp q hq => by
      --> p : ℕ;  hp : p < n;  q : ℕ;  hq : q < n  ⊢ lowT A p q + lowT A q p = A p q + A p q
      simp only [lowT, Numerics.fold, h q hq p hp]
      --> ⊢ ((if p < q then 0 else ↑(if q < p then 2 else if p = q then 1 else 0) * A p q) + if q < p then 0 else ↑(if p < q then 2 else if q = p then 1 else 0) * A p q) = A p q + A p q
      split_ifs <;> first | omega | (push_cast; ring)) x
  rw [quad_add, quad_add, quad_transpose (A := lowT A)] at e
  --> e : quad n (lowT A) x + quad n (lowT A) x = quad n A x + quad n A x
  simp only [quad_bil] at e
  --> e : bil n (lowT A) x x + bil n (lowT A) x x = bil n A x x + bil n A x x
  linarith

theorem bil_gram : bil n (lowT fun p q => ∑ i ∈ range M, A p i * A q i) x x = ∑ i ∈ range M, dot n (A · i) x ^ 2 := by
  rw [bil_lowT (by simp [mul_comm]), bil_sum]; /-> ⊢ ∑ k ∈ range M, bil n (fun p q => A p k * A q k) x x = ∑ i ∈ range M, dot n (fun x => A x i) x ^ 2 -/ simp only [bil_outer, sq]

/-- Row `i` of a triangular matrix. -/
def tri (X : ℕ → ℕ → ℝ) (i p : ℕ) : ℝ := if p ≤ i then X i p else 0

theorem sum_tri (i) : ∑ p ∈ range (min (i + 1) n), X i p * b p = dot n (tri X i) b := by
  simp only [dot, tri, ite_mul, zero_mul, ← sum_filter]
  --> ⊢ ∑ p ∈ range (min (i + 1) n), X i p * b p = ∑ p ∈ range n with p ≤ i, X i p * b p
  congr 1; ext p; simp; /-> p : ℕ  ⊢ p ≤ i ∧ p < n ↔ p < n ∧ p ≤ i -/ omega

theorem dot_comm : dot n a b = dot n b a := by simp only [dot, mul_comm]
theorem dot_dot : dot M (fun q => dot n a (A q)) c = dot n a fun p => dot M (A · p) c := by
  simp only [dot, sum_mul, mul_sum, mul_assoc]; /-> ⊢ ∑ p ∈ range M, ∑ x ∈ range n, a x * (A p x * c p) = ∑ x ∈ range n, ∑ i ∈ range M, a x * (A i x * c i) -/ exact sum_comm
theorem dot_congr (h : ∀ p < n, b p = c p) : dot n a b = dot n a c :=
  sum_congr rfl fun p hp => by rw [h p (mem_range.1 hp)]

/-- The rows of `X` are at most orthonormal for `A`. -/
def Frame (n : ℕ) (X A : ℕ → ℕ → ℝ) : Prop := psd n fun i j => (if i = j then 1 else 0) -
  lowT (fun i j => ∑ p ∈ range (min (j + 1) n), X j p * ∑ q ∈ range (min (i + 1) n), X i q * A p q) i j

theorem Frame.le (h : Frame n X A) (sy : ∀ p < n, ∀ q < n, A p q = A q p) (b : ℕ → ℝ) : ∃ ξ : ℕ → ℝ,
    (∀ y, dot n ξ y = ∑ i ∈ range n, dot n (tri X i) b * dot n (tri X i) y) ∧
    ∑ i ∈ range n, dot n (tri X i) b ^ 2 ≤ 2 * dot n ξ b - bil n A ξ ξ := by
  have e (y) : dot n (fun p => ∑ i ∈ range n, dot n (tri X i) b * tri X i p) y =
    ∑ i ∈ range n, dot n (tri X i) b * dot n (tri X i) y := by simp only [dot_sum, dot_mul]
  refine ⟨_, e, ?_⟩
  --> ⊢ … ≤ 2 * dot n (fun p => ∑ i ∈ range n, dot n (tri X i) b * tri X i p) b - bil n A (fun p => ∑ i ∈ range n, dot n (tri X i) b * tri X i p) fun p => ∑ i ∈ range n, dot n (tri X i) b * tri X i p
  have s (x y) : bil n A x y = bil n A y x := sum_comm.trans <| sum_congr rfl fun p hp => sum_congr rfl fun q hq => by
    --> x y : ℕ → ℝ;  p : ℕ;  hp : p ∈ range n;  q : ℕ;  hq : q ∈ range n
    --> ⊢ x q * A q p * y p = y p * A p q * x q
    rw [sy p (mem_range.1 hp) q (mem_range.1 hq)]; /-> ⊢ x q * A q p * y p = y p * A q p * x q -/ ring
  have t (x y) : dot n y (fun p => dot n x (A p)) = bil n A x y := by
    rw [s]; simp only [dot, bil, mul_sum]; congr! 2; /-> a✝¹ : x✝¹ ∈ range n;  a✝ : x✝ ∈ range n  ⊢ y x✝¹ * (x x✝ * A x✝¹ x✝) = y x✝¹ * A x✝¹ x✝ * x x✝ -/ ring
  have := quad_le h fun i => dot n (tri X i) b
  --> this : (quad n (lowT fun i j => ∑ p ∈ range (min (j + 1) n), X j p * ∑ q ∈ range (min (i + 1) n), X i q * A p q) fun i => dot n (tri X i) b) ≤ quad n (fun i j => if i = j then 1 else 0) fun i => dot n (tri X i) b
  simp only [sum_tri, t] at this
  --> this : (quad n (lowT fun i j => bil n A (tri X i) (tri X j)) fun i => dot n (tri X i) b) ≤ …
  rw [quad_diagonal, quad_bil, bil_lowT fun _ _ _ _ => s _ _] at this
  --> this : (bil n (fun x x_1 => bil n A (tri X x) (tri X x_1)) (fun i => dot n (tri X i) b) fun i => dot n (tri X i) b) ≤ ∑ i ∈ range n, 1 * dot n (tri X i) b ^ 2
  rw [e, ← quad_bil, quad_conj]
  --> ⊢ … ≤ 2 * ∑ i ∈ range n, dot n (tri X i) b * dot n (tri X i) b - ∑ a ∈ range n, ∑ b_1 ∈ range n, (dot n (tri X a) b * ∑ i ∈ range n, ∑ j ∈ range n, tri X a i * A i j * tri X b_1 j) * dot n (tri X b_1) b
  simp only [one_mul, bil, ← sq] at this ⊢
  --> this : ∑ p ∈ range n, ∑ q ∈ range n, (dot n (tri X p) b * ∑ p_1 ∈ range n, ∑ q_1 ∈ range n, tri X p p_1 * A p_1 q_1 * tri X q q_1) * dot n (tri X q) b ≤ ∑ x ∈ range n, dot n (tri X x) b ^ 2
  --> ⊢ … ≤ 2 * ∑ i ∈ range n, dot n (tri X i) b ^ 2 - …
  linarith

def HasI (F : Space → ℝ) (r : ℝ) : Prop := Integrable F ∧ ∫ x, F x = r
theorem hasI (h : Integrable F) : HasI F (∫ x, F x) := ⟨h, rfl⟩
theorem HasI.add (h : HasI F r) (k : HasI G s) : HasI (fun x => F x + G x) (r + s) :=
  ⟨h.1.add k.1, by rw [integral_add h.1 k.1, h.2, k.2]⟩
theorem HasI.mul (h : HasI F r) (s : ℝ) : HasI (fun x => s * F x) (s * r) :=
  ⟨h.1.const_mul s, by rw [integral_const_mul, h.2]⟩
theorem HasI.sum (h : ∀ p < n, HasI (f p) (a p)) : HasI (fun x => ∑ p ∈ range n, f p x) (∑ p ∈ range n, a p) := by
  simp only [← mem_range] at h
  --> h : ∀ p ∈ range n, HasI (f p) (a p)
  exact ⟨integrable_finsetSum _ fun p hp => (h p hp).1,
    (integral_finsetSum _ fun p hp => (h p hp).1).trans (sum_congr rfl fun p hp => (h p hp).2)⟩
theorem HasI.cg (h : HasI F r) (e : ∀ x, F x = G x) : HasI G r := funext e ▸ h
theorem HasI.le (h : HasI F r) (k : HasI G s) (e : ∀ x, F x ≤ G x) : r ≤ s := h.2 ▸ k.2 ▸ integral_mono h.1 k.1 e

theorem hasI_comb (h : ∀ p < M, ∀ q < n, HasI (fun x => F x * (χ p x * f q x)) (A p q)) (a b : ℕ → ℝ) :
    HasI (fun x => F x * (comb M χ a x * comb n f b x)) (∑ p ∈ range M, ∑ q ∈ range n, a p * A p q * b q) := by
  simp only [mul_right_comm _ (A _ _)]
  --> ⊢ HasI (fun x => F x * (comb M χ a x * comb n f b x)) (∑ x ∈ range M, ∑ x_1 ∈ range n, a x * b x_1 * A x x_1)
  refine (HasI.sum fun p hp => HasI.sum fun q hq => (h p hp q hq).mul (a p * b q)).cg fun x => ?_
  --> x : Space
  --> ⊢ ∑ p ∈ range M, ∑ p_1 ∈ range n, a p * b p_1 * (F x * (χ p x * f p_1 x)) = F x * (comb M χ a x * comb n f b x)
  rw [comb, comb, sum_mul_sum]
  --> ⊢ … = F x * ∑ i ∈ range M, ∑ j ∈ range n, a i * χ i x * (b j * f j x)
  simp only [mul_sum]; congr! 2; /-> a✝¹ : x✝¹ ∈ range M;  a✝ : x✝ ∈ range n  ⊢ a x✝¹ * b x✝ * (F x * (χ x✝¹ x * f x✝ x)) = F x * (a x✝¹ * χ x✝¹ x * (b x✝ * f x✝ x)) -/ ring

theorem hasI_symm (h : ∀ p < n, ∀ q < n, HasI (fun x => F x * (χ p x * χ q x)) (A p q)) :
    ∀ p < n, ∀ q < n, A p q = A q p := fun p hp q hq => by
  --> ⊢ A p q = A q p
  rw [← (h p hp q hq).2, ← (h q hq p hp).2]; /-> ⊢ ∫ (x : Space), (fun x => F x * (χ p x * χ q x)) x = ∫ (x : Space), (fun x => F x * (χ q x * χ p x)) x -/ simp only [mul_comm]

theorem trial_comb (h : ∀ p < n, Trial (χ p)) (c) : Trial (comb n χ c) :=
  Trial.sum _ fun p hp => (h p (mem_range.1 hp)).const_mul _

theorem ip_comb (h : ∀ p < n, Trial (χ p)) (hu : Rapid u) (c) : ip (comb n χ c) u = dot n c fun p => ip (χ p) u := by
  refine ((HasI.sum fun p hp => (hasI (F := fun x => χ p x * u x) ?_).mul (c p)).cg fun x => ?_).2
  --> p : ℕ;  hp : p < n  ⊢ Integrable (fun x => χ p x * u x) volume
  · have := h p hp; /-> this : Trial (χ p) -/ fun_prop
  --> x : Space  ⊢ ∑ p ∈ range n, c p * (χ p x * u x) = comb n χ c x * u x
  · simp only [comb, sum_mul, mul_assoc]

theorem kf_form : kf u w = 2 * form₁ (fun _ => 0) u w ∨ ¬(Trial u ∧ Trial w) := by
  by_cases h : Trial u ∧ Trial w
  --> h : Trial u ∧ Trial w
  · left; rw [form₁_eq (by fun_prop) h.1 h.2, ← sum_div, kf]; simp; /-> ⊢ ∑ k, ∫ (x : Space), pd (unit k) u x * pd (unit k) w x = 2 * ((∑ i, ∫ (x : Space), pd (unit i) u x * pd (unit i) w x) / 2) -/ ring
  --> h : ¬(Trial u ∧ Trial w)
  · exact .inr h

theorem kf_comm : kf u w = kf w u := by simp only [kf, mul_comm]

theorem kf_lin (hF : Trial F) (hG : Trial G) (hu : Trial u) (t : ℝ) :
    kf (fun x => F x + t * G x) u = kf F u + t * kf G u := by
  have e {F} (h : Trial F) := (kf_form (u := F) (w := u)).resolve_right (not_not.2 ⟨h, hu⟩)
  --> e : ∀ {F : Space → ℝ}, Trial F → kf F u = 2 * form₁ (fun x => 0) F u
  rw [e (by fun_prop), e hF, e hG, form₁_add (by fun_prop) hF (hG.const_mul t) hu, form₁_const_mul]; /-> ⊢ 2 * (form₁ (fun x => 0) F u + t * form₁ (fun x => 0) G u) = 2 * form₁ (fun x => 0) F u + t * (2 * form₁ (fun x => 0) G u) -/ ring

theorem kf_nonneg : 0 ≤ kf u u := sum_nonneg fun _ _ => integral_nonneg fun _ => mul_self_nonneg _

/-- A symmetric form on `Trial` functions. -/
structure Bi (Q : (Space → ℝ) → (Space → ℝ) → ℝ) : Prop where
  comm : ∀ {F G}, Trial F → Trial G → Q F G = Q G F
  lin : ∀ {F G u}, Trial F → Trial G → Trial u → ∀ t : ℝ, Q (fun x => F x + t * G x) u = Q F u + t * Q G u

def cD (f g : Space → ℝ) : ℝ := (∫ x, ∫ y, f x * g y / ‖x - y‖) / (4 * π)

theorem bi_kf : Bi kf := ⟨fun _ _ => kf_comm, kf_lin⟩

theorem bi_ip : Bi ip := ⟨fun _ _ => ip_comm _ _, fun {F G u} a b c t => by
  --> ⊢ ip (fun x => F x + t * G x) u = ip F u + t * ip G u
  simp only [ip, add_mul, mul_assoc]
  --> ⊢ ∫ (y : Space), F y * u y + t * (G y * u y) = (∫ (y : Space), F y * u y) + t * ∫ (y : Space), G y * u y
  rw [integral_add (by fun_prop) (by fun_prop), integral_const_mul]⟩

theorem bi_cD : Bi cD := by
  have i {F G : Space → ℝ} (a : Trial F) (b : Trial G) := Electrostatics.integrable a.rapid b.rapid
  --> i : ∀ {F G : Space → ℝ}, Trial F → Trial G → Integrable (fun p => F p.1 * G p.2 / ‖p.1 - p.2‖) volume
  refine ⟨fun a b => ?_, fun {F G u} a b c t => ?_⟩
  --> F✝ G✝ : Space → ℝ;  a : Trial F✝;  b : Trial G✝  ⊢ cD F✝ G✝ = cD G✝ F✝
  · rw [cD, cD, integral_integral_swap (i a b)]
    --> ⊢ (∫ (y : Space) (x : Space), F✝ x * G✝ y / ‖x - y‖) / (4 * π) = (∫ (x : Space) (y : Space), G✝ x * F✝ y / ‖x - y‖) / (4 * π)
    simp only [mul_comm, norm_sub_rev]
  --> F G u : Space → ℝ;  a : Trial F;  b : Trial G;  c : Trial u;  t : ℝ
  --> ⊢ cD (fun x => F x + t * G x) u = cD F u + t * cD G u
  · rw [cD, cD, cD, ← integral_prod _ (i a c), ← integral_prod _ (i b c), ← integral_prod _ (i (a.add (b.const_mul t)) c),
      ← mul_div_assoc, ← add_div, ← integral_const_mul]
    --> ⊢ (∫ (z : Space × Space), (F z.1 + t * G z.1) * u z.2 / ‖z.1 - z.2‖ ∂volume.prod volume) / (4 * π) = (∫ (z : Space × Space), F z.1 * u z.2 / ‖z.1 - z.2‖ ∂volume.prod volume + ∫ (a : Space × Space), t * (G a.1 * u a.2 / ‖a.1 - a.2‖) ∂volume.prod volume) / (4 * π)
    refine congrArg (· / (4 * π)) (Eq.trans ?_ (integral_add (i a c) ((i b c).const_mul t)))
    --> ⊢ ∫ (z : Space × Space), … ∂volume.prod volume = ∫ (a : Space × Space), F a.1 * u a.2 / ‖a.1 - a.2‖ + t * (G a.1 * u a.2 / ‖a.1 - a.2‖) ∂volume.prod volume
    congr with p; /-> p : Space × Space  ⊢ (F p.1 + t * G p.1) * u p.2 / ‖p.1 - p.2‖ = F p.1 * u p.2 / ‖p.1 - p.2‖ + t * (G p.1 * u p.2 / ‖p.1 - p.2‖) -/ ring

variable {Q : (Space → ℝ) → (Space → ℝ) → ℝ}

theorem Bi.left (b : Bi Q) (h : ∀ p < n, Trial (χ p)) (hu : Trial u) (c) : Q (comb n χ c) u = dot n c fun p => Q (χ p) u := by
  induction n with
  | zero =>
    --> h : ∀ p < 0, Trial (χ p)  ⊢ Q (comb 0 χ c) u = dot 0 c fun p => Q (χ p) u
    have := b.lin hu hu hu (-1)
    --> this : Q (fun x => u x + -1 * u x) u = Q u u + -1 * Q u u
    unfold comb; /-> ⊢ Q (fun x => ∑ p ∈ range 0, c p * χ p x) u = dot 0 c fun p => Q (χ p) u -/ simpa [dot] using this
  | succ n ih =>
    --> ih : (∀ p < n, Trial (χ p)) → Q (comb n χ c) u = dot n c fun p => Q (χ p) u
    --> h : ∀ p < n + 1, Trial (χ p)  ⊢ Q (comb (n + 1) χ c) u = dot (n + 1) c fun p => Q (χ p) u
    have h' : ∀ p < n, Trial (χ p) := fun p hp => h p (by omega)
    rw [dot, sum_range_succ, ← dot, ← ih h', ← b.lin (trial_comb h' c) (h n (by omega)) hu]
    --> ⊢ Q (comb (n + 1) χ c) u = Q (fun x => comb n χ c x + c n * χ n x) u
    congr 1; funext x; /-> x : Space  ⊢ comb (n + 1) χ c x = comb n χ c x + c n * χ n x -/ exact sum_range_succ _ _

theorem Bi.right (b : Bi Q) (h : ∀ p < n, Trial (χ p)) (hu : Trial u) (c) : Q u (comb n χ c) = dot n c fun p => Q u (χ p) := by
  rw [b.comm hu (trial_comb h c), b.left h hu]; /-> ⊢ (dot n c fun p => Q (χ p) u) = dot n c fun p => Q u (χ p) -/ exact dot_congr fun p hp => b.comm (h p hp) hu

theorem Bi.both (b : Bi Q) (h : ∀ p < M, Trial (χ p)) (hf : ∀ j < n, Trial (f j)) (c d) :
    Q (comb M χ c) (comb n f d) = ∑ p ∈ range M, ∑ q ∈ range n, c p * Q (χ p) (f q) * d q := by
  rw [b.left h (trial_comb hf d), dot_congr fun p hp => b.right hf (h p hp) d]
  --> ⊢ (dot M c fun p => dot n d fun p_1 => Q (χ p) (f p_1)) = …
  simp only [dot, mul_sum]; congr! 2; /-> a✝¹ : x✝¹ ∈ range M;  a✝ : x✝ ∈ range n  ⊢ c x✝¹ * (d x✝ * Q (χ x✝¹) (f x✝)) = c x✝¹ * Q (χ x✝¹) (f x✝) * d x✝ -/ ring

theorem Bi.square (b : Bi Q) (hF : Trial F) (hG : Trial G) (t : ℝ) :
    Q (fun x => F x + t * G x) (fun x => F x + t * G x) = Q F F + 2 * t * Q G F + t ^ 2 * Q G G := by
  have s := hF.add (hG.const_mul t)
  --> s : Trial fun x => F x + t * G x
  rw [b.lin hF hG s, b.comm hF s, b.lin hF hG hF, b.comm hG s, b.lin hF hG hG, b.comm hF hG]; /-> ⊢ Q F F + t * Q G F + t * (Q G F + t * Q G G) = Q F F + 2 * t * Q G F + t ^ 2 * Q G G -/ ring

theorem Bi.proj (b : Bi Q) (pos : ∀ u, 0 ≤ Q u u) (h : ∀ p < n, Trial (χ p)) (hu : Trial u) :
    ∃ c w, Trial w ∧ (∀ p < n, Q (χ p) w = 0) ∧ ∀ x, u x = w x + 1 * comb n χ c x := by
  induction n generalizing u with
  --> h : ∀ p < 0, Trial (χ p)
  --> ⊢ ∃ c w, Trial w ∧ (∀ p < 0, Q (χ p) w = 0) ∧ ∀ (x : Space), u x = w x + 1 * comb 0 χ c x
  | zero => exact ⟨0, u, hu, by simp, by simp [comb]⟩
  | succ n ih =>
    --> ih : ∀ {u : Space → ℝ}, (∀ p < n, Trial (χ p)) → Trial u → ∃ c w, Trial w ∧ (∀ p < n, Q (χ p) w = 0) ∧ ∀ (x : Space), u x = w x + 1 * comb n χ c x
    --> h : ∀ p < n + 1, Trial (χ p)
    --> ⊢ ∃ c w, Trial w ∧ (∀ p < n + 1, Q (χ p) w = 0) ∧ ∀ (x : Space), u x = w x + 1 * comb (n + 1) χ c x
    have h' : ∀ p < n, Trial (χ p) := fun p hp => h p (by omega)
    obtain ⟨c, w, tw, ow, ew⟩ := ih h' hu
    --> c : ℕ → ℝ;  w : Space → ℝ;  tw : Trial w;  ow : ∀ p < n, Q (χ p) w = 0
    --> ew : ∀ (x : Space), u x = w x + 1 * comb n χ c x
    obtain ⟨d, v, tv, ov, ev⟩ := ih h' (h n (by omega))
    --> d : ℕ → ℝ;  v : Space → ℝ;  tv : Trial v;  ov : ∀ p < n, Q (χ p) v = 0
    --> ev : ∀ (x : Space), χ n x = v x + 1 * comb n χ d x
    obtain ⟨t, ht⟩ : ∃ t, Q v w + t * Q v v = 0 := by
      by_cases z : Q v v = 0
      --> z : Q v v = 0
      · refine ⟨0, by_contra fun ne => ?_⟩
        --> ne : ¬Q v w + 0 * Q v v = 0  ⊢ False
        have := (pos _).trans_eq (b.square tw tv (-(Q w w + 1) / (2 * Q v w)))
        --> this : 0 ≤ Q w w + 2 * (-(Q w w + 1) / (2 * Q v w)) * Q v w + (-(Q w w + 1) / (2 * Q v w)) ^ 2 * Q v v
        have ne : Q v w ≠ 0 := by simpa using ne
        have e : 2 * (-(Q w w + 1) / (2 * Q v w)) * Q v w = -(Q w w + 1) := by field_simp
        rw [z, e] at this
        --> this : 0 ≤ Q w w + -(Q w w + 1) + (-(Q w w + 1) / (2 * Q v w)) ^ 2 * 0
        linarith
      --> z : ¬Q v v = 0
      · exact ⟨-Q v w / Q v v, by field_simp; /-> ⊢ Q v w * (1 + -1) = 0 -/ ring⟩
    have tn : Trial fun x => w x + t * v x := by fun_prop
    have o (p) (hp : p < n) : Q (χ p) (fun x => w x + t * v x) = 0 := by
      rw [b.comm (h' p hp) tn, b.lin tw tv (h' p hp), b.comm tw (h' p hp), ow p hp, b.comm tv (h' p hp), ov p hp]; /-> ⊢ 0 + t * 0 = 0 -/ ring
    refine ⟨fun p => if p = n then -t else c p + t * d p, _, tn, fun p hp => ?_, fun x => ?_⟩
    --> p : ℕ;  hp : p < n + 1  ⊢ (Q (χ p) fun x => w x + t * v x) = 0
    · rcases Nat.lt_succ_iff_lt_or_eq.1 hp with hp | rfl
      --> hp : p < n
      · exact o p hp
      --> ih : ∀ {u : Space → ℝ}, (∀ p_1 < p, Trial (χ p_1)) → Trial u → ∃ c w, Trial w ∧ (∀ p_1 < p, Q (χ p_1) w = 0) ∧ ∀ (x : Space), u x = w x + 1 * comb p χ c x
      --> h : ∀ p_1 < p + 1, Trial (χ p_1);  h' : ∀ p_1 < p, Trial (χ p_1);  ow : ∀ p_1 < p, Q (χ p_1) w = 0
      --> ew : ∀ (x : Space), u x = w x + 1 * comb p χ c x;  ov : ∀ p_1 < p, Q (χ p_1) v = 0
      --> ev : ∀ (x : Space), χ p x = v x + 1 * comb p χ d x
      --> o : ∀ p_1 < p, (Q (χ p_1) fun x => w x + t * v x) = 0;  hp : p < p + 1
      · rw [funext ev, b.lin tv (trial_comb h' d) tn, b.left h' tn, dot_congr o, b.comm tv tn, b.lin tw tv tv, b.comm tw tv, ht]
        --> ⊢ (0 + 1 * dot p d fun p => 0) = 0
        simp [dot]
    --> x : Space
    --> ⊢ u x = w x + t * v x + 1 * comb (n + 1) χ (fun p => if p = n then -t else c p + t * d p) x
    · have : comb (n + 1) χ (fun p => if p = n then -t else c p + t * d p) x =
          comb n χ c x + t * comb n χ d x + -t * χ n x := by
        simp only [comb, sum_range_succ, if_true, mul_sum, ← sum_add_distrib]
        --> ⊢ ∑ x_1 ∈ range n, (if x_1 = n then -t else c x_1 + t * d x_1) * χ x_1 x + -t * χ n x = ∑ x_1 ∈ range n, (c x_1 * χ x_1 x + t * (d x_1 * χ x_1 x)) + -t * χ n x
        congr! 2 with p hp
        --> p : ℕ;  hp : p ∈ range n
        --> ⊢ (if p = n then -t else c p + t * d p) * χ p x = c p * χ p x + t * (d p * χ p x)
        rw [if_neg (mem_range.1 hp).ne]; /-> ⊢ (c p + t * d p) * χ p x = c p * χ p x + t * (d p * χ p x) -/ ring
      rw [this, ew, ev]; /-> ⊢ w x + 1 * comb n χ c x = w x + t * v x + 1 * (comb n χ c x + t * comb n χ d x + -t * (v x + 1 * comb n χ d x)) -/ ring

/-- The projection for the kinetic energy plus a positive finite rank. -/
theorem exists_proj {σ : ℕ → Space → ℝ} (h : ∀ p < M, Trial (χ p)) (hf : ∀ i < n, Trial (f i)) (hu : Trial u)
    (hσ : ∀ p, σ p = comb n f (A p)) (hA : ∀ p < M, ∀ i, ip (χ p) (f i) = A p i) :
    ∃ c w, Trial w ∧ (∀ p < M, kf (χ p) w = -ip (σ p) w) ∧ ∀ x, u x = w x + 1 * comb M χ c x := by
  have b : Bi fun F G => kf F G + ∑ i ∈ range n, ip F (f i) * ip G (f i) :=
    ⟨fun _ _ => by rw [kf_comm]; simp only [mul_comm], fun a b c t => by
      --> a : Trial F✝;  b : Trial G✝;  c : Trial u✝;  t : ℝ
      --> ⊢ kf (fun x => F✝ x + t * G✝ x) u✝ + ∑ i ∈ range n, ip (fun x => F✝ x + t * G✝ x) (f i) * ip u✝ (f i) = kf F✝ u✝ + ∑ i ∈ range n, ip F✝ (f i) * ip u✝ (f i) + t * (kf G✝ u✝ + ∑ i ∈ range n, ip G✝ (f i) * ip u✝ (f i))
      rw [kf_lin a b c, sum_congr rfl fun i hi => by rw [bi_ip.lin a b (hf i (mem_range.1 hi))]]
      --> ⊢ kf F✝ u✝ + t * kf G✝ u✝ + ∑ i ∈ range n, (ip F✝ (f i) + t * ip G✝ (f i)) * ip u✝ (f i) = …
      simp only [add_mul, sum_add_distrib, mul_assoc, ← mul_sum]; /-> ⊢ kf F✝ u✝ + t * kf G✝ u✝ + (∑ x ∈ range n, ip F✝ (f x) * ip u✝ (f x) + t * …) = kf F✝ u✝ + ∑ x ∈ range n, ip F✝ (f x) * ip u✝ (f x) + t * (kf G✝ u✝ + ∑ i ∈ range n, ip G✝ (f i) * ip u✝ (f i)) -/ ring⟩
  obtain ⟨c, w, t, o, e⟩ := b.proj (fun u => add_nonneg kf_nonneg (sum_nonneg fun _ _ => mul_self_nonneg _)) h hu
  --> c : ℕ → ℝ;  w : Space → ℝ;  t : Trial w
  --> o : ∀ p < M, kf (χ p) w + ∑ i ∈ range n, ip (χ p) (f i) * ip w (f i) = 0
  --> e : ∀ (x : Space), u x = w x + 1 * comb M χ c x
  refine ⟨c, w, t, fun p hp => ?_, e⟩
  --> p : ℕ;  hp : p < M  ⊢ kf (χ p) w = -ip (σ p) w
  have := o p hp
  --> this : kf (χ p) w + ∑ i ∈ range n, ip (χ p) (f i) * ip w (f i) = 0
  simp only [hA p hp, ip_comm w] at this
  --> this : kf (χ p) w + ∑ x ∈ range n, A p x * ip (f x) w = 0
  rw [hσ, ip_comb hf t.rapid, dot]; /-> ⊢ kf (χ p) w = -∑ p_1 ∈ range n, A p p_1 * ip (f p_1) w -/ linarith

theorem kf_split {σ : ℕ → Space → ℝ} (h : ∀ p < n, Trial (χ p)) (hw : Trial w) (o : ∀ p < n, kf (χ p) w = -ip (σ p) w) (c) :
    kf (fun x => w x + 1 * comb n χ c x) (fun x => w x + 1 * comb n χ c x) =
      kf w w + bil n (fun p q => kf (χ p) (χ q)) c c - 2 * dot n c fun p => ip (σ p) w := by
  rw [bi_kf.square hw (trial_comb h c), bi_kf.both h h, bi_kf.left h hw, dot_congr o]
  --> ⊢ (kf w w + 2 * 1 * dot n c fun p => -ip (σ p) w) + 1 ^ 2 * ∑ p ∈ range n, ∑ q ∈ range n, c p * kf (χ p) (χ q) * c q = …
  simp only [dot, bil, mul_neg, sum_neg_distrib]; /-> ⊢ kf w w + -(2 * 1 * ∑ x ∈ range n, c x * ip (σ x) w) + … = kf w w + ∑ p ∈ range n, ∑ q ∈ range n, c p * kf (χ p) (χ q) * c q - 2 * ∑ x ∈ range n, c x * ip (σ x) w -/ ring

theorem ip_split (h : ∀ p < n, Trial (χ p)) (hw : Trial w) (hF : Trial F) (c) :
    ip F (fun x => w x + 1 * comb n χ c x) = ip F w + dot n (fun p => ip F (χ p)) c := by
  have := trial_comb h c
  --> this : Trial (comb n χ c)
  rw [dot_comm]
  --> ⊢ (ip F fun x => w x + 1 * comb n χ c x) = ip F w + dot n c fun p => ip F (χ p)
  simp only [ip_comm F (χ _)]
  --> ⊢ (ip F fun x => w x + 1 * comb n χ c x) = ip F w + dot n c fun p => ip (χ p) F
  rw [← ip_comb h hF.rapid, ip_comm (comb n χ c)]
  --> ⊢ (ip F fun x => w x + 1 * comb n χ c x) = ip F w + ip F (comb n χ c)
  simp only [ip, one_mul, mul_add]
  --> ⊢ ∫ (y : Space), F y * w y + F y * comb n χ c y = (∫ (y : Space), F y * w y) + ∫ (y : Space), F y * comb n χ c y
  exact integral_add (by fun_prop) (by fun_prop)

/-- Functionals on the complement of the basis. -/
theorem dual_perp {O Γ : ℕ → ℕ → ℝ} {σ : ℕ → Space → ℝ} (h : ∀ p < M, Trial (χ p)) (hσ : ∀ p < M, Trial (σ p))
    (hA : ∀ p < M, ∀ q < M, kf (χ p) (χ q) + ip (σ p) (χ q) + ip (χ p) (σ q) + cD (σ p) (σ q) = A p q)
    (hw : Trial w) (o : ∀ p < M, kf (χ p) w = -ip (σ p) w) (fr : Frame M X A) (hf : ∀ j < n, Trial (f j))
    (hO : ∀ j < n, ∀ p < M, ip (f j) (χ p) + cD (f j) (σ p) = O j p)
    (hΓ : ∀ j < n, ∀ k < n, (∫ x, ∫ y, f j x * f k y / ‖x - y‖) / (4 * π) = Γ j k) (ξ : ℕ → ℝ) :
    2 * dot n ξ (fun j => ip (f j) w) - bil n (fun j k => Γ j k - ∑ i ∈ range M,
      (∑ p ∈ range (min (i + 1) M), X i p * O j p) * ∑ p ∈ range (min (i + 1) M), X i p * O k p) ξ ξ ≤ kf w w := by
  obtain ⟨c, -, hc⟩ := fr.le (fun p hp q hq => by
    --> p : ℕ;  hp : p < M;  q : ℕ;  hq : q < M  ⊢ A p q = A q p
    rw [← hA p hp q hq, ← hA q hq p hp, kf_comm, bi_cD.comm (hσ p hp) (hσ q hq), ip_comm (σ p), ip_comm (σ q)]; /-> ⊢ kf (χ q) (χ p) + ip (χ q) (σ p) + ip (χ p) (σ q) + cD (σ q) (σ p) = kf (χ q) (χ p) + ip (χ p) (σ q) + ip (χ q) (σ p) + cD (σ q) (σ p) -/ ring)
    fun p => dot n (O · p) ξ
  --> c : ℕ → ℝ
  --> hc : ∑ i ∈ range M, (dot M (tri X i) fun p => dot n (fun x => O x p) ξ) ^ 2 ≤ (2 * dot M c fun p => dot n (fun x => O x p) ξ) - bil M A c c
  have tρ := trial_comb hf ξ
  --> tρ : Trial (comb n f ξ)
  have tσ := trial_comb hσ c
  --> tσ : Trial (comb M σ c)
  have tφ := trial_comb h c
  --> tφ : Trial (comb M χ c)
  have tu := hw.add (tφ.const_mul 1)
  --> tu : Trial fun x => w x + 1 * comb M χ c x
  have d := dual_le (tρ.add (tσ.const_mul (-1))).rapid tu
  --> d : (2 * ip (fun x => comb n f ξ x + -1 * comb M σ c x) fun x => w x + 1 * comb M χ c x) - (∫ (x : Space) (y : Space), (comb n f ξ x + -1 * comb M σ c x) * (comb n f ξ y + -1 * comb M σ c y) / ‖x - y‖) / (4 * π) ≤ kf (fun x => w x + 1 * comb M χ c x) fun x => w x + 1 * comb M χ c x
  change 2 * _ - cD (fun x => comb n f ξ x + -1 * comb M σ c x) (fun x => comb n f ξ x + -1 * comb M σ c x) ≤ _ at d
  --> d : (… - cD (fun x => comb n f ξ x + -1 * comb M σ c x) fun x => comb n f ξ x + -1 * comb M σ c x) ≤ …
  rw [kf_split h hw o, bi_cD.square tρ tσ, bi_ip.lin tρ tσ tu, ip_comm (comb n f ξ), ip_comm (comb M σ c), bi_ip.lin hw tφ tρ,
    bi_ip.lin hw tφ tσ, ip_comm w, ip_comm w, ip_comb hf hw.rapid, ip_comb hσ hw.rapid] at d
  --> d : 2 * ((dot n ξ fun p => ip (f p) w) + 1 * ip (comb M χ c) (comb n f ξ) + -1 * ((dot M c fun p => ip (σ p) w) + 1 * ip (comb M χ c) (comb M σ c))) - (cD (comb n f ξ) (comb n f ξ) + 2 * -1 * cD (comb M σ c) (comb n f ξ) + (-1) ^ 2 * cD (comb M σ c) (comb M σ c)) ≤ kf w w + bil M (fun p q => kf (χ p) (χ q)) c c - 2 * dot M c fun p => ip (σ p) w
  have e1 : cD (comb n f ξ) (comb n f ξ) = bil n Γ ξ ξ := (bi_cD.both hf hf ξ ξ).trans (quad_congr hΓ ξ)
  have e2 : bil M A c c = _ := (quad_congr hA c).symm
  --> e2 : bil M A c c = quad M (fun i j => kf (χ i) (χ j) + ip (σ i) (χ j) + ip (χ i) (σ j) + cD (σ i) (σ j)) c
  simp only [quad_bil, bil_add] at e2
  --> e2 : bil M A c c = bil M (fun p q => kf (χ p) (χ q)) c c + bil M (fun p q => ip (σ p) (χ q)) c c + bil M (fun p q => ip (χ p) (σ q)) c c + bil M (fun p q => cD (σ p) (σ q)) c c
  have e3 : _ = bil M _ c c := bi_ip.both hσ h c c
  --> e3 : ip (comb M σ c) (comb M χ c) = bil M (fun p q => ip (σ p) (χ q)) c c
  have e4 : _ = bil M _ c c := bi_ip.both h hσ c c
  --> e4 : ip (comb M χ c) (comb M σ c) = bil M (fun p q => ip (χ p) (σ q)) c c
  have e5 : _ = bil M _ c c := bi_cD.both hσ hσ c c
  --> e5 : cD (comb M σ c) (comb M σ c) = bil M (fun p q => cD (σ p) (σ q)) c c
  rw [ip_comm] at e3
  --> e3 : ip (comb M χ c) (comb M σ c) = bil M (fun p q => ip (σ p) (χ q)) c c
  have e6 : ip (comb M χ c) (comb n f ξ) + cD (comb M σ c) (comb n f ξ) = dot M c fun p => dot n (O · p) ξ := by
    simp only [bi_ip.both h hf, bi_cD.both hσ hf, dot, mul_sum, ← sum_add_distrib]
    --> ⊢ ∑ x ∈ range M, ∑ x_1 ∈ range n, (c x * ip (χ x) (f x_1) * ξ x_1 + c x * cD (σ x) (f x_1) * ξ x_1) = ∑ x ∈ range M, ∑ i ∈ range n, c x * (O i x * ξ i)
    refine sum_congr rfl fun p hp => sum_congr rfl fun j hj => ?_
    --> p : ℕ;  hp : p ∈ range M;  j : ℕ;  hj : j ∈ range n
    --> ⊢ c p * ip (χ p) (f j) * ξ j + c p * cD (σ p) (f j) * ξ j = c p * (O j p * ξ j)
    rw [mem_range] at hp hj
    --> hp : p < M;  hj : j < n
    rw [← hO j hj p hp, ip_comm, bi_cD.comm (hσ p hp) (hf j hj)]; /-> ⊢ c p * ip (f j) (χ p) * ξ j + c p * cD (f j) (σ p) * ξ j = c p * ((ip (f j) (χ p) + cD (f j) (σ p)) * ξ j) -/ ring
  simp only [sum_tri, bil_sub, bil_sum, bil_outer, dot_dot, ← sq]
  --> ⊢ (2 * dot n ξ fun j => ip (f j) w) - (bil n Γ ξ ξ - ∑ x ∈ range M, (dot M (tri X x) fun p => dot n (fun x => O x p) ξ) ^ 2) ≤ kf w w
  linarith

theorem rep_symm {Γ : ℕ → ℕ → ℝ} (hf : ∀ j < n, Trial (f j))
    (hΓ : ∀ j < n, ∀ k < n, (∫ x, ∫ y, f j x * f k y / ‖x - y‖) / (4 * π) = Γ j k) :
    ∀ j < n, ∀ k < n, Γ j k - ∑ i ∈ range M, A j i * A k i = Γ k j - ∑ i ∈ range M, A k i * A j i := by
  intro j hj k hk
  --> j : ℕ;  hj : j < n;  k : ℕ;  hk : k < n
  rw [← hΓ j hj k hk, ← hΓ k hk j hj, integral_integral_swap (Electrostatics.integrable (hf j hj).rapid (hf k hk).rapid)]
  --> ⊢ (∫ (y : Space) (x : Space), f j x * f k y / ‖x - y‖) / (4 * π) - ∑ i ∈ range M, A j i * A k i = (∫ (x : Space) (y : Space), f k x * f j y / ‖x - y‖) / (4 * π) - ∑ i ∈ range M, A k i * A j i
  simp only [mul_comm, norm_sub_rev]

/-- The coupling of the basis to its complement by the potential `F`, from a fit under the weight `G`. -/
theorem group_le {C : ℕ → ℕ → ℝ} {o : ℝ} (h : ∀ p < M, Trial (χ p)) (hf : ∀ j < n, Trial (f j)) (hw : Trial w)
    (tF : Tempered F) (tG : Tempered G) (pG : ∀ x, 0 < G x) (ho : 0 < o)
    (hA : ∀ p < M, ∀ q < M, HasI (fun x => F x ^ 2 / G x * (χ p x * χ q x)) (A p q))
    (hB : ∀ p < M, ∀ q < n, HasI (fun x => F x / G x * (χ p x * f q x)) (B p q))
    (hC : ∀ p < n, ∀ q < n, HasI (fun x => 1 / G x * (f p x * f q x)) (C p q)) (fr : Frame n X C) (c : ℕ → ℝ) :
    1 / o * (∑ i ∈ range n, (dot M (fun p => dot n (tri X i) (B p)) c + o * dot n (tri X i) fun j => ip (f j) w) ^ 2) -
      1 / o * bil M (lowT A) c c - o * ∫ x, G x * w x ^ 2 ≤ 2 * ∫ x, F x * (comb M χ c x * w x) := by
  obtain ⟨ξ, -, le⟩ := fr.le (hasI_symm hC) fun j => dot M (B · j) c + o * ip (f j) w
  --> ξ : ℕ → ℝ
  --> le : ∑ i ∈ range n, (dot n (tri X i) fun j => dot M (fun x => B x j) c + o * ip (f j) w) ^ 2 ≤ (2 * dot n ξ fun j => dot M (fun x => B x j) c + o * ip (f j) w) - bil n C ξ ξ
  have t1 := trial_comb h c
  --> t1 : Trial (comb M χ c)
  have t2 := trial_comb hf ξ
  --> t2 : Trial (comb n f ξ)
  have key := ((((((hasI_comb hB c ξ).mul 2).add ((hasI_comb hA c c).mul (-1))).add ((hasI_comb hC ξ ξ).mul (-1))).mul (1 / o)).add
    ((hasI (F := fun x => comb n f ξ x * w x) (by fun_prop)).mul 2)).le
    (((hasI (F := fun x => F x * (comb M χ c x * w x)) (by fun_prop)).mul 2).add
      ((hasI (F := fun x => G x * w x ^ 2) (by fun_prop)).mul o)) fun x => by
      --> x : Space
      --> ⊢ 1 / o * (2 * (F x / G x * (comb M χ c x * comb n f ξ x)) + -1 * (F x ^ 2 / G x * (comb M χ c x * comb M χ c x)) + -1 * (1 / G x * (comb n f ξ x * comb n f ξ x))) + 2 * (comb n f ξ x * w x) ≤ 2 * (F x * (comb M χ c x * w x)) + o * (G x * w x ^ 2)
      have := pG x
      --> this : 0 < G x
      rw [← sub_nonneg]
      --> ⊢ 0 ≤ … - (1 / o * (2 * (F x / G x * (comb M χ c x * comb n f ξ x)) + -1 * (F x ^ 2 / G x * (comb M χ c x * comb M χ c x)) + -1 * (1 / G x * (comb n f ξ x * comb n f ξ x))) + 2 * (comb n f ξ x * w x))
      refine le_of_le_of_eq (b := (F x * comb M χ c x - comb n f ξ x + o * G x * w x) ^ 2 / (o * G x)) (by positivity) ?_
      --> ⊢ (F x * comb M χ c x - comb n f ξ x + o * G x * w x) ^ 2 / (o * G x) = …
      field_simp; /-> ⊢ … = o * G x * w x * (F x * comb M χ c x * 2 + o * G x * w x) - (F x * comb M χ c x * (comb n f ξ x * 2 + -(F x * comb M χ c x)) + -comb n f ξ x ^ 2 + comb n f ξ x * o * G x * w x * 2) -/ ring
  --> key : 1 / o * (2 * ∑ p ∈ range M, ∑ q ∈ range n, c p * B p q * ξ q + -1 * ∑ p ∈ range M, ∑ q ∈ range M, c p * A p q * c q + -1 * ∑ p ∈ range n, ∑ q ∈ range n, ξ p * C p q * ξ q) + 2 * ∫ (x : Space), comb n f ξ x * w x ≤ (2 * ∫ (x : Space), F x * (comb M χ c x * w x)) + o * ∫ (x : Space), G x * w x ^ 2
  have b : ∑ p ∈ range M, ∑ q ∈ range n, c p * B p q * ξ q = dot n ξ fun j => dot M (B · j) c := by
    rw [sum_comm]; simp only [dot, mul_sum]; congr! 2; /-> a✝¹ : x✝¹ ∈ range n;  a✝ : x✝ ∈ range M  ⊢ c x✝ * B x✝ x✝¹ * ξ x✝¹ = ξ x✝¹ * (B x✝ x✝¹ * c x✝) -/ ring
  rw [b, ← bil, ← bil, ← ip, ip_comb hf hw.rapid] at key
  --> key : (1 / o * ((2 * dot n ξ fun j => dot M (fun x => B x j) c) + -1 * bil M A c c + -1 * bil n C ξ ξ) + 2 * dot n ξ fun p => ip (f p) w) ≤ …
  rw [bil_lowT (hasI_symm hA)]
  --> ⊢ … - 1 / o * bil M A c c - o * ∫ (x : Space), G x * w x ^ 2 ≤ …
  have r (a b d : ℕ → ℝ) : dot n a (fun j => b j + o * d j) = dot n a b + o * dot n a d := by
    simp only [dot_comm (a := a), dot_add, dot_mul]
  simp only [r] at le
  --> le : ∑ x ∈ range n, ((dot n (tri X x) fun j => dot M (fun x => B x j) c) + o * dot n (tri X x) fun j => ip (f j) w) ^ 2 ≤ 2 * ((dot n ξ fun j => dot M (fun x => B x j) c) + o * dot n ξ fun j => ip (f j) w) - bil n C ξ ξ
  simp only [dot_dot]
  --> ⊢ 1 / o * ∑ x ∈ range n, ((dot n (tri X x) fun p => dot M (fun x => B x p) c) + o * dot n (tri X x) fun j => ip (f j) w) ^ 2 - 1 / o * bil M A c c - o * ∫ (x : Space), G x * w x ^ 2 ≤ …
  linear_combination key + 1 / o * le + 2 * (dot n ξ fun j => ip (f j) w) * mul_inv_cancel₀ ho.ne'
end QM
end
end

-- Module Rad
def Rad.Facts : Prop :=
  (((0 : ℝ) < (Numerics.«reH»)) ∧ (((0 : ℕ) < (Numerics.«rm»)) ∧ (((Numerics.«rg» (0 : ℕ)) = (0 : ℝ)) ∧ ((Numerics.«rg» (Numerics.«rm»)) = (0 : ℝ))))) ∧
  (∀ «j» : ℕ, «j» < (Numerics.«rN») → ((0 : ℝ) ≤ (Numerics.«rb» «j»))) ∧
  (∀ «t» : ℕ, «t» < (Numerics.«rT») → ((0 : ℝ) < … (the rest restates the numerics in Lean)
section
/-! Gaussians above and below the Coulomb kernel. -/
noncomputable section
namespace QM
open Finset Real Numerics

theorem rad_nuc (h : Rad.Facts) {r : ℝ} (hr : 0 < r) :
    1 / r ≤ rc1 + reH * (1 / r ^ 2) + ∑ j ∈ range rN, rnu j * exp (-rb j * r ^ 2) := by
  obtain ⟨⟨e, m, g0, g1⟩, b, t, hh, q, c1, c2, -⟩ := h
  --> e : 0 < reH;  m : 0 < rm;  g0 : rg 0 = 0;  g1 : rg rm = 0;  b : ∀ j < rN, 0 ≤ rb j
  --> t : ∀ t < rT, 0 < rtau t;  hh : ∀ t < rH + 1, 0 ≤ rht t ∧ 0 ≤ rho t
  --> q : ∀ l < rQ + 1, 0 ≤ rq l * rbe l
  --> c1 : ∀ i < rm, -rc1 ≤ rP1 (rg i) (rg (i + 1)) 0 + ∑ k ∈ range 5, min 0 (rP1 (rg i) (rg (i + 1)) (k + 1))
  --> c2 : ∀ i < rm, -rc2 ≤ rP2 (rg i) (rg (i + 1)) 0 + ∑ k ∈ range 5, min 0 (rP2 (rg i) (rg (i + 1)) (k + 1))
  have := Minorant.le (g := rg) (n := 5) ((minorant_poles reH (-1) (.inl e)).add
    (.sum fun j hj => minorant_gaussian (rnu j) (b j hj))) c1 m g0.ge hr (by linarith) (.inl g1)
  --> this : -rc1 ≤ reH / r ^ 2 + -1 / r + ∑ j ∈ range rN, rnu j * rexp (-rb j * r ^ 2)
  linear_combination this

theorem rad_el (h : Rad.Facts) {r : ℝ} (hr : 0 < r) :
    ∑ t ∈ range rT, rom t * exp (-rtau t * r ^ 2) + Numerics.rw (r ^ 2) - rc2 ≤ 1 / r := by
  obtain ⟨⟨e, m, g0, g1⟩, b, t, hh, q, c1, c2, -⟩ := h
  --> e : 0 < reH;  m : 0 < rm;  g0 : rg 0 = 0;  g1 : rg rm = 0;  b : ∀ j < rN, 0 ≤ rb j
  --> t : ∀ t < rT, 0 < rtau t;  hh : ∀ t < rH + 1, 0 ≤ rht t ∧ 0 ≤ rho t
  --> q : ∀ l < rQ + 1, 0 ≤ rq l * rbe l
  --> c1 : ∀ i < rm, -rc1 ≤ rP1 (rg i) (rg (i + 1)) 0 + ∑ k ∈ range 5, min 0 (rP1 (rg i) (rg (i + 1)) (k + 1))
  --> c2 : ∀ i < rm, -rc2 ≤ rP2 (rg i) (rg (i + 1)) 0 + ∑ k ∈ range 5, min 0 (rP2 (rg i) (rg (i + 1)) (k + 1))
  have := Minorant.le (g := rg) (n := 5) (((minorant_poles 0 1 (by simp)).add
    (.sum fun j hj => minorant_gaussian (-rom j) (t j hj).le)).add
    (.sum fun j hj => minorant_gaussian (-rho j) (hh j hj).1)) c2 m g0.ge hr (by linarith) (.inl g1)
  --> this : -rc2 ≤ 0 / r ^ 2 + 1 / r + ∑ j ∈ range rT, -rom j * rexp (-rtau j * r ^ 2) + ∑ j ∈ range (rH + 1), -rho j * rexp (-rht j * r ^ 2)
  simp only [Numerics.rw, neg_mul, sum_neg_distrib, zero_div] at this ⊢
  --> this : -rc2 ≤ 0 + 1 / r + -∑ x ∈ range rT, rom x * rexp (-(rtau x * r ^ 2)) + -∑ x ∈ range (rH + 1), rho x * rexp (-(rht x * r ^ 2))
  --> ⊢ ∑ x ∈ range rT, rom x * rexp (-(rtau x * r ^ 2)) + ∑ x ∈ range (rH + 1), rho x * rexp (-(rht x * r ^ 2)) - rc2 ≤ 1 / r
  linarith

theorem rad_inv (h : Rad.Facts) {s : ℝ} (hs : 0 ≤ s) : 0 ≤ Numerics.rw s ∧ 1 ≤ Numerics.rw s * rinv s := by
  obtain ⟨-, -, -, hh, q, -, -, c, ⟨t1, t3⟩, -⟩ := h
  --> hh : ∀ t < rH + 1, 0 ≤ rht t ∧ 0 ≤ rho t;  q : ∀ l < rQ + 1, 0 ≤ rq l * rbe l
  --> c : ∀ i < 30000, 1 ≤ rw (rs (i + 1)) * rinv (rs i)
  --> t1 : 1 ≤ (∑ t ∈ range (rH + 1), if rht t ≤ rbe 0 then rho t * rexp (rbe 0 - rht t) else 0) * rq 0
  --> t3 : 0 ≤ ∑ l ∈ range rQ, rq (l + 1) * rexp (rbe (l + 1) * 1)
  have w0 (s) : 0 ≤ Numerics.rw s := sum_nonneg fun t ht => mul_nonneg (hh t (mem_range.1 ht)).2 (exp_nonneg _)
  have mo {l} (hl : l < rQ + 1) {a b : ℝ} (e : a ≤ b) : rq l * exp (rbe l * a) ≤ rq l * exp (rbe l * b) := by
    rcases mul_nonneg_iff.1 (q l hl) with ⟨u, v⟩ | ⟨u, v⟩
    --> u : 0 ≤ rq l;  v : 0 ≤ rbe l
    · gcongr
    --> u : rq l ≤ 0;  v : rbe l ≤ 0
    · exact mul_le_mul_of_nonpos_left (exp_le_exp.2 (mul_le_mul_of_nonpos_left e v)) u
  have fin {a b : ℝ} (h0 : 0 ≤ a) (h1 : 1 ≤ a * b) (h2 : a ≤ Numerics.rw s) (h3 : b ≤ rinv s) : 1 ≤ Numerics.rw s * rinv s :=
    h1.trans (mul_le_mul h2 h3 (by by_contra c; nlinarith) (w0 s))
  refine ⟨w0 s, ?_⟩
  --> ⊢ 1 ≤ rw s * rinv s
  rcases le_total s 1 with e | e
  --> e : s ≤ 1
  · obtain ⟨i, hi, a, b⟩ := exists_mesh_cell (m := 30000) (x := s) rs (by norm_num) ⟨by simpa [rs], by simpa [rs]⟩
    --> i : ℕ;  hi : i < 30000;  a : rs i ≤ s;  b : s ≤ rs (i + 1)
    refine fin (w0 _) (c i hi) (sum_le_sum fun t ht => ?_) (sum_le_sum fun l hl => mo (mem_range.1 hl) a)
    --> t : ℕ;  ht : t ∈ range (rH + 1)  ⊢ rho t * rexp (-rht t * rs (i + 1)) ≤ rho t * rexp (-rht t * s)
    obtain ⟨u, v⟩ := hh t (mem_range.1 ht)
    --> u : 0 ≤ rht t;  v : 0 ≤ rho t
    exact mul_le_mul_of_nonneg_left (exp_le_exp.2 (by nlinarith)) v
  --> e : 1 ≤ s
  · refine fin (a := (∑ t ∈ range (rH + 1), if rht t ≤ rbe 0 then rho t * exp (rbe 0 - rht t) else 0) * exp (-rbe 0 * s))
      (b := rq 0 * exp (rbe 0 * s)) (mul_nonneg (sum_nonneg fun t ht => ?_) (exp_nonneg _)) ?_ ?_ ?_
    --> t : ℕ;  ht : t ∈ range (rH + 1)  ⊢ 0 ≤ if rht t ≤ rbe 0 then rho t * rexp (rbe 0 - rht t) else 0
    · have := (hh t (mem_range.1 ht)).2; /-> this : 0 ≤ rho t -/ positivity
    --> ⊢ 1 ≤ (∑ t ∈ range (rH + 1), if rht t ≤ rbe 0 then rho t * rexp (rbe 0 - rht t) else 0) * rexp (-rbe 0 * s) * (rq 0 * rexp (rbe 0 * s))
    · rw [mul_mul_mul_comm, ← exp_add]; /-> ⊢ 1 ≤ … * rq 0 * rexp (-rbe 0 * s + rbe 0 * s) -/ simpa using t1
    --> ⊢ (∑ t ∈ range (rH + 1), if rht t ≤ rbe 0 then rho t * rexp (rbe 0 - rht t) else 0) * rexp (-rbe 0 * s) ≤ rw s
    · rw [sum_mul]
      --> ⊢ ∑ i ∈ range (rH + 1), (if rht i ≤ rbe 0 then rho i * rexp (rbe 0 - rht i) else 0) * rexp (-rbe 0 * s) ≤ rw s
      refine sum_le_sum fun t ht => ?_
      --> t : ℕ;  ht : t ∈ range (rH + 1)
      --> ⊢ (if rht t ≤ rbe 0 then rho t * rexp (rbe 0 - rht t) else 0) * rexp (-rbe 0 * s) ≤ rho t * rexp (-rht t * s)
      have := (hh t (mem_range.1 ht)).2
      --> this : 0 ≤ rho t
      split_ifs with k
      --> k : rht t ≤ rbe 0  ⊢ rho t * rexp (rbe 0 - rht t) * rexp (-rbe 0 * s) ≤ rho t * rexp (-rht t * s)
      · rw [mul_assoc, ← exp_add]; /-> ⊢ rho t * rexp (rbe 0 - rht t + -rbe 0 * s) ≤ rho t * rexp (-rht t * s) -/ exact mul_le_mul_of_nonneg_left (exp_le_exp.2 (by nlinarith)) this
      --> k : ¬rht t ≤ rbe 0  ⊢ 0 * rexp (-rbe 0 * s) ≤ rho t * rexp (-rht t * s)
      · rw [zero_mul]; /-> ⊢ 0 ≤ rho t * rexp (-rht t * s) -/ positivity
    --> ⊢ rq 0 * rexp (rbe 0 * s) ≤ rinv s
    · rw [rinv, sum_range_succ', le_add_iff_nonneg_left]
      --> ⊢ 0 ≤ ∑ k ∈ range rQ, rq (k + 1) * rexp (rbe (k + 1) * s)
      exact t3.trans (sum_le_sum fun l hl => mo (by simpa using hl) e)
end QM
end
end

-- Module Pair
section
/-! The repulsion of the electrons, bounded below by one-body operators. -/
noncomputable section
namespace QM
open Finset Real Fock
open Numerics (psd rinv rQ rq rbe)

variable {N up n : ℕ} {ψ V W : Config N → ℝ} {q r : (Space → ℝ) → ℝ} {g : Space → ℝ} {f φ χ : ℕ → Space → ℝ}

/-- The form `q`, summed over the electrons, has a mean of at most that of `V`. -/
def LEV (ψ : Config N → ℝ) (q : (Space → ℝ) → ℝ) (V : Config N → ℝ) : Prop :=
  Integrable (fun x => V x * ψ x ^ 2) ∧ LE1 ψ q (∫ x, V x * ψ x ^ 2)

theorem LEV.add (h : LEV ψ q V) (k : LEV ψ r W) : LEV ψ (fun u => q u + r u) fun x => V x + W x := by
  simp only [LEV, add_mul]
  --> ⊢ Integrable (fun x => V x * ψ x ^ 2 + W x * ψ x ^ 2) volume ∧ LE1 ψ (fun u => q u + r u) (∫ (x : Config N), V x * ψ x ^ 2 + W x * ψ x ^ 2)
  exact ⟨h.1.add k.1, integral_add h.1 k.1 ▸ h.2.add k.2⟩

theorem LEV.mul (h : LEV ψ q V) {c : ℝ} (hc : 0 ≤ c) : LEV ψ (fun u => c * q u) fun x => c * V x := by
  simp only [LEV, mul_assoc, integral_const_mul]
  --> ⊢ Integrable (fun x => c * (V x * ψ x ^ 2)) volume ∧ LE1 ψ (fun u => c * q u) (c * ∫ (a : Config N), V a * ψ a ^ 2)
  exact ⟨h.1.const_mul c, h.2.mul hc⟩

theorem LEV.sum {q : ℕ → (Space → ℝ) → ℝ} {V : ℕ → Config N → ℝ} (h : ∀ a < n, LEV ψ (q a) (V a)) :
    LEV ψ (fun u => ∑ a ∈ range n, q a u) fun x => ∑ a ∈ range n, V a x := by
  have i (a) (ha : a ∈ range n) := (h a (mem_range.1 ha)).1
  --> i : ∀ a ∈ range n, Integrable (fun x => V a x * ψ x ^ 2) volume
  simp only [LEV, sum_mul, integral_finsetSum _ i]
  --> ⊢ Integrable (fun x => ∑ i ∈ range n, V i x * ψ x ^ 2) volume ∧ LE1 ψ (fun u => ∑ a ∈ range n, q a u) (∑ i ∈ range n, ∫ (a : Config N), V i a * ψ a ^ 2)
  exact ⟨integrable_finsetSum _ i, LE1.sum n fun a ha => (h a ha).2⟩

theorem lev_of (hψ : Test ψ) (nrm : ∫ x, ψ x ^ 2 = 1) (hV : Weight V) {c : ℝ}
    (h : LE1 ψ q ((∫ x, V x * ψ x ^ 2) + c)) : LEV ψ q fun x => V x + c := by
  refine ⟨by fun_prop, ?_⟩
  --> ⊢ LE1 ψ q (∫ (x : Config N), (fun x => V x + c) x * ψ x ^ 2)
  rwa [Energy.integral_plus hV (by fun_prop) hψ.trial, integral_const_mul, nrm, mul_one]

def winF (r : ℕ) (w k : ℕ → ℝ) (φ χ : ℕ → Space → ℝ) (a : (Space → ℝ) → Space → ℝ) (u : Space → ℝ) : ℝ :=
  ∑ m ∈ range r, (1 * (ip (a (χ m)) u * ip (φ m) u) + -1 * (ip (a (φ m)) u * ip (χ m) u)) +
    wform r w k φ χ (-1 / (4 * (1 - ∑ m ∈ range r, w m))) fun f g => ip f u * ip g u

def pairSum (K : Space → Space → ℝ) (x : Config N) : ℝ := ∑ i, ∑ j ∈ Iio i, K (x i) (x j)

theorem sum_pairs (F : Fin N → Fin N → ℝ) : ∑ i, ∑ j ∈ Iio i, (F i j + F j i) = ∑ i, ∑ j, F i j - ∑ i, F i i := by
  simp only [sum_add_distrib]
  rw [sum_comm' (s := univ) (t := fun i => Iio i) (f := fun i j => F j i) (t' := univ) (s' := fun j => Ioi j) (by simp),
    ← sum_add_distrib, ← sum_sub_distrib]
  refine sum_congr rfl fun i _ => ?_
  rw [add_comm, ← sum_disjUnion (disjoint_Ioi_Iio i), Ioi_disjUnion_Iio, Fintype.sum_eq_add_sum_compl i]; ring

theorem pairSum_rank (g : Space → ℝ) (x : Config N) :
    pairSum (fun a b => g a * g b) x = ((∑ i, g (x i)) ^ 2 - ∑ i, g (x i) ^ 2) / 2 := by
  have := sum_pairs fun i j => g (x i) * g (x j)
  --> this : ∑ i, ∑ j < i, (g (x i) * g (x j) + g (x j) * g (x i)) = ∑ i, ∑ j, g (x i) * g (x j) - ∑ i, g (x i) * g (x i)
  rw [← sum_mul_sum, sum_congr rfl fun i _ => sum_congr rfl fun j _ =>
    show g (x i) * g (x j) + g (x j) * g (x i) = 2 * (g (x i) * g (x j)) by ring] at this
  --> this : ∑ i, ∑ j < i, 2 * (g (x i) * g (x j)) = (∑ i, g (x i)) * ∑ j, g (x j) - ∑ i, g (x i) * g (x i)
  simp only [← mul_sum _ _ (2 : ℝ)] at this
  --> this : 2 * ∑ i, ∑ i_1 < i, g (x i) * g (x i_1) = (∑ i, g (x i)) * ∑ i, g (x i) - ∑ i, g (x i) * g (x i)
  simp only [pairSum, sq]; /-> ⊢ ∑ x_1, ∑ x_2 < x_1, g (x x_1) * g (x x_2) = ((∑ i, g (x i)) * ∑ i, g (x i) - ∑ x_1, g (x x_1) * g (x x_1)) / 2 -/ linarith

theorem pair_int {s β : ℝ} (h : 2 * max β 0 < s) (C : ℕ → ℝ) :
    Integrable (fun y : Config 2 => exp (β * ‖y 0 - y 1‖ ^ 2) * (ga s C (y 0) * ga s C (y 1))) ∧
    ∫ y : Config 2, exp (β * ‖y 0 - y 1‖ ^ 2) * (ga s C (y 0) * ga s C (y 1)) =
      √(π / (s + -β)) ^ 3 * √(π / (s + s * -β / (s + -β))) ^ 3 := by
  have b0 := le_max_right β 0
  --> b0 : 0 ≤ max β 0
  have b1 := le_max_left β 0
  --> b1 : β ≤ max β 0
  have i : Integrable fun y : Config 2 => exp (β * ‖y 0 - y 1‖ ^ 2) * (ga s C (y 0) * ga s C (y 1)) := by
    refine (Trial.prod (ι := Fin 2) fun _ => trial_ga (sub_pos.2 h) C).rapid.integrable.mono'
      (Continuous.aestronglyMeasurable (by unfold ga; fun_prop)) (.of_forall fun y => ?_)
    --> y : Fin 2 → Space
    --> ⊢ ‖rexp (β * ‖y 0 - y 1‖ ^ 2) * (ga s C (y 0) * ga s C (y 1))‖ ≤ ∏ i, ga (s - 2 * max β 0) C (y i)
    simp only [Fin.prod_univ_two, ga, ← exp_add, norm_eq_abs, abs_exp, exp_le_exp]
    --> ⊢ β * ‖y 0 - y 1‖ ^ 2 + (-s * ‖y 0 - pt C‖ ^ 2 + -s * ‖y 1 - pt C‖ ^ 2) ≤ -(s - 2 * max β 0) * ‖y 0 - pt C‖ ^ 2 + -(s - 2 * max β 0) * ‖y 1 - pt C‖ ^ 2
    have : ‖y 0 - y 1‖ ^ 2 ≤ 2 * ‖y 0 - pt C‖ ^ 2 + 2 * ‖y 1 - pt C‖ ^ 2 := by
      simp only [nsq]
      --> ⊢ ((y 0).ofLp 0 - (y 1).ofLp 0) ^ 2 + ((y 0).ofLp 1 - (y 1).ofLp 1) ^ 2 + ((y 0).ofLp 2 - (y 1).ofLp 2) ^ 2 ≤ 2 * (((y 0).ofLp 0 - (pt C).ofLp 0) ^ 2 + ((y 0).ofLp 1 - (pt C).ofLp 1) ^ 2 + ((y 0).ofLp 2 - (pt C).ofLp 2) ^ 2) + 2 * (((y 1).ofLp 0 - (pt C).ofLp 0) ^ 2 + ((y 1).ofLp 1 - (pt C).ofLp 1) ^ 2 + ((y 1).ofLp 2 - (pt C).ofLp 2) ^ 2)
      linarith [sq_nonneg (y 0 0 + y 1 0 - 2 * pt C 0), sq_nonneg (y 0 1 + y 1 1 - 2 * pt C 1), sq_nonneg (y 0 2 + y 1 2 - 2 * pt C 2)]
    linarith [mul_le_mul b1 this (sq_nonneg _) b0]
  have p1 : 0 < s + -β := by linarith
  have p2 : 0 < s + s * -β / (s + -β) := by
    rw [add_div' _ _ _ p1.ne']; /-> ⊢ 0 < (s * (s + -β) + s * -β) / (s + -β) -/ exact div_pos (by nlinarith) p1
  refine ⟨i, (integral_two_particles i).1.trans ?_⟩
  --> ⊢ ∫ (y : Space) (z : Space), rexp (β * ‖![y, z] 0 - ![y, z] 1‖ ^ 2) * (ga s C (![y, z] 0) * ga s C (![y, z] 1)) = …
  have e (y : Space) : ∫ z, exp (β * ‖y - z‖ ^ 2) * (ga s C y * ga s C z) =
      √(π / (s + -β)) ^ 3 * (ga s C y * ga (s * -β / (s + -β)) C y) := by
    have pc : pt (co y) = y := by ext k; /-> k : Fin 3  ⊢ (pt (co y)).ofLp k = y.ofLp k -/ fin_cases k <;> rfl
    have := congrArg (ga s C y * ·) (ip_ga (P := C) (Q := co y) p1)
    --> this : ga s C y * ip (ga s C) (ga (-β) (co y)) = ga s C y * ovl s (-β) C (co y)
    simp only [ip, ← integral_const_mul, ovl, ← dd_eq, pc, norm_sub_rev (pt C)] at this
    --> this : ∫ (a : Space), ga s C y * (ga s C a * ga (-β) (co y) a) = ga s C y * (rexp (-(s * -β / (s + -β)) * ‖y - pt C‖ ^ 2) * √(π / (s + -β)) ^ 3)
    refine Eq.trans ?_ (this.trans (by simp only [ga]; /-> ⊢ rexp (-s * ‖y - pt C‖ ^ 2) * (rexp (-(s * -β / (s + -β)) * ‖y - pt C‖ ^ 2) * √(π / (s + -β)) ^ 3) = √(π / (s + -β)) ^ 3 * (rexp (-s * ‖y - pt C‖ ^ 2) * rexp (-(s * -β / (s + -β)) * ‖y - pt C‖ ^ 2)) -/ ring))
    --> ⊢ … = ∫ (a : Space), ga s C y * (ga s C a * ga (-β) (co y) a)
    congr with z; simp only [ga, pc, neg_neg, norm_sub_rev z y]; /-> z : Space  ⊢ rexp (β * ‖y - z‖ ^ 2) * (rexp (-s * ‖y - pt C‖ ^ 2) * rexp (-s * ‖z - pt C‖ ^ 2)) = rexp (-s * ‖y - pt C‖ ^ 2) * (rexp (-s * ‖z - pt C‖ ^ 2) * rexp (β * ‖y - z‖ ^ 2)) -/ ring
  simp only [Matrix.cons_val_zero, Matrix.cons_val_one, e, integral_const_mul]
  --> ⊢ √(π / (s + -β)) ^ 3 * ∫ (a : Space), ga s C a * ga (s * -β / (s + -β)) C a = …
  rw [← ip, ip_ga p2]; /-> ⊢ √(π / (s + -β)) ^ 3 * ovl s (s * -β / (s + -β)) C C = √(π / (s + -β)) ^ 3 * √(π / (s + s * -β / (s + -β))) ^ 3 -/ simp [ovl, dd]

def siteG (a b : ℝ) (P Q : ℕ → ℝ) : ℝ := ∑ l ∈ range (rQ + 1), rq l * exp (-(a * b / (a + b)) * dd P Q) ^ 2 *
  (√(π / (a + b + -rbe l)) ^ 3 * √(π / (a + b + (a + b) * -rbe l / (a + b + -rbe l))) ^ 3)

theorem tempered_rw (h : Rad.Facts) (i j : Fin N) : Tempered fun x : Config N => Numerics.rw (‖x i - x j‖ ^ 2) :=
  Tempered.sum _ fun t ht => (Tempered.const _).mul (Tempered.gaussian (by fun_prop) (h.2.2.2.1 t (mem_range.1 ht)).1)

theorem pair_sites (h : Rad.Facts) (hP : Pauli up ψ) (hψ : Test ψ) {a U : ℕ → ℝ} {P : ℕ → ℕ → ℝ}
    (ha : ∀ z < n, ∀ l < rQ + 1, max (rbe l) 0 < a z)
    (hU : psd n fun z y => (if z = y then U z else 0) - U z * siteG (a z) (a y) (P z) (P y) * U y)
    (hf : ∀ z, f z = ga (a z) (P z)) :
    ∑ z ∈ range n, U z * ((spinRdm₂ up ψ 0 1 (f z) (f z) (f z) (f z) + spinRdm₂ up ψ 1 0 (f z) (f z) (f z) (f z)) / 2) ≤
      ∫ x, pairSum (fun a b => Numerics.rw (‖a - b‖ ^ 2)) x * ψ x ^ 2 := by
  have pa (z) (hz : z ∈ range n) : 0 < a z := (le_max_right _ _).trans_lt (ha z (mem_range.1 hz) 0 (by omega))
  have tf (z hz) : Trial (f z) := hf z ▸ trial_ga (pa z hz) _
  have t2 (z) (hz : z ∈ range n) : Trial fun y : Config 2 => f z (y 0) * f z (y 1) := by
    simpa only [Fin.prod_univ_two] using Trial.prod (ι := Fin 2) fun _ => tf z hz
  have gr (z) (hz : z ∈ range n) (v) (hv : v ∈ range n) :
      Integrable (fun y : Config 2 => (rinv (‖y 0 - y 1‖ ^ 2) * (f z (y 0) * f z (y 1))) * (f v (y 0) * f v (y 1))) ∧
      ∫ y : Config 2, (rinv (‖y 0 - y 1‖ ^ 2) * (f z (y 0) * f z (y 1))) * (f v (y 0) * f v (y 1)) =
        siteG (a z) (a v) (P z) (P v) := by
    have k (l) (hl : l ∈ range (rQ + 1)) := pair_int (s := a z + a v) (β := rbe l)
      (by rw [mem_range] at *; linarith [ha z hz l hl, ha v hv l hl]) fun k => (a z * P z k + a v * P v k) / (a z + a v)
    have i (l hl) := (k l hl).1.const_mul (rq l * exp (-(a z * a v / (a z + a v)) * dd (P z) (P v)) ^ 2)
    --> i : ∀ l ∈ range (rQ + 1), Integrable (fun x => rq l * rexp (-(a z * a v / (a z + a v)) * dd (P z) (P v)) ^ 2 * (rexp (rbe l * ‖x 0 - x 1‖ ^ 2) * (ga (a z + a v) (fun k => (a z * P z k + a v * P v k) / (a z + a v)) (x 0) * ga (a z + a v) (fun k => (a z * P z k + a v * P v k) / (a z + a v)) (x 1)))) volume
    have e (y : Config 2) : (rinv (‖y 0 - y 1‖ ^ 2) * (f z (y 0) * f z (y 1))) * (f v (y 0) * f v (y 1)) =
        ∑ l ∈ range (rQ + 1), rq l * exp (-(a z * a v / (a z + a v)) * dd (P z) (P v)) ^ 2 * (exp (rbe l * ‖y 0 - y 1‖ ^ 2) *
          (ga (a z + a v) (fun k => (a z * P z k + a v * P v k) / (a z + a v)) (y 0) *
          ga (a z + a v) (fun k => (a z * P z k + a v * P v k) / (a z + a v)) (y 1))) := by
      rw [mul_assoc, mul_mul_mul_comm (f z _)]
      --> ⊢ rinv (‖y 0 - y 1‖ ^ 2) * (f z (y 0) * f v (y 0) * (f z (y 1) * f v (y 1))) = …
      simp only [hf, ga_mul (add_pos (pa z hz) (pa v hv)), rinv, sum_mul]
      --> ⊢ ∑ i ∈ range (rQ + 1), rq i * rexp (rbe i * ‖y 0 - y 1‖ ^ 2) * (… * … * (rexp (-(a z * a v / (a z + a v)) * dd (P z) (P v)) * …)) = ∑ l ∈ range (rQ + 1), rq l * rexp (-(a z * a v / (a z + a v)) * dd (P z) (P v)) ^ 2 * (rexp (rbe l * ‖y 0 - y 1‖ ^ 2) * (ga (a z + a v) (fun k => (a z * P z k + a v * P v k) / (a z + a v)) (y 0) * ga (a z + a v) (fun k => (a z * P z k + a v * P v k) / (a z + a v)) (y 1)))
      congr! 1; /-> a✝ : x✝ ∈ range (rQ + 1)  ⊢ rq x✝ * rexp (rbe x✝ * ‖y 0 - y 1‖ ^ 2) * … = rq x✝ * … * (rexp (rbe x✝ * ‖y 0 - y 1‖ ^ 2) * …) -/ ring
    simp only [e]
    exact ⟨integrable_finsetSum _ i, (integral_finsetSum _ i).trans
      (sum_congr rfl fun l hl => by rw [integral_const_mul, (k l hl).2])⟩
  have tw := tempered_rw h (0 : Fin 2) 1
  --> tw : Tempered fun x => Numerics.rw (‖x 0 - x 1‖ ^ 2)
  have L (s t) := lift_pairs (I := range n) (M := fun z y => if z = y then U z else 0) (f := f) (g := f)
    (w := fun y => Numerics.rw (‖y 0 - y 1‖ ^ 2)) s t hP hψ tw.slow.weight
    (fun z hz => ⟨(tf z hz).rapid, (tf z hz).rapid⟩) fun u hu _ => by
      --> s t : ℕ;  u : (Fin 2 → Space) → ℝ;  hu : Test u;  x✝ : s = t → Pauli 2 u
      --> ⊢ ∑ a ∈ range n, ∑ b ∈ range n, (if a = b then U a else 0) * ((∫ (y : Fin 2 → Space), f a (y 0) * f a (y 1) * u y) * ∫ (y : Fin 2 → Space), f b (y 0) * f b (y 1) * u y) ≤ ∫ (y : Config 2), Numerics.rw (‖y 0 - y 1‖ ^ 2) * u y ^ 2
      let b (z) := ∫ y : Config 2, f z (y 0) * f z (y 1) * u y
      have i1 (z) (hz : z ∈ range n) : Integrable fun y : Config 2 => f z (y 0) * f z (y 1) * u y :=
        ((t2 z hz).mul_tempered hu.trial.tempered).rapid.integrable
      have i2 (z hz) := (i1 z hz).const_mul (U z * b z)
      --> i2 : ∀ z ∈ range n, Integrable (fun x => U z * b z * (f z (x 0) * f z (x 1) * u x)) volume
      obtain ⟨i3, e3⟩ := quad_integral (n := n) (fun z hz v hv => (gr z (mem_range.2 hz) v (mem_range.2 hv)).1) fun z => U z * b z
      --> i3 : Integrable (fun t => quad n (fun z v => rinv (‖t 0 - t 1‖ ^ 2) * (f z (t 0) * f z (t 1)) * (f v (t 0) * f v (t 1))) fun z => U z * b z) volume
      --> e3 : (quad n (fun i j => ∫ (t : Config 2), rinv (‖t 0 - t 1‖ ^ 2) * (f i (t 0) * f i (t 1)) * (f j (t 0) * f j (t 1))) fun z => U z * b z) = ∫ (t : Config 2), quad n (fun z v => rinv (‖t 0 - t 1‖ ^ 2) * (f z (t 0) * f z (t 1)) * (f v (t 0) * f v (t 1))) fun z => U z * b z
      rw [quad_congr fun z hz v hv => (gr z (mem_range.2 hz) v (mem_range.2 hv)).2] at e3
      --> e3 : (quad n (fun z v => siteG (a z) (a v) (P z) (P v)) fun z => U z * b z) = …
      have le := integral_mono (((integrable_finsetSum _ i2).const_mul 2).sub' i3)
        (Energy.integrable tw.slow.weight hu.trial) fun y => by
          --> y : Config 2
          --> ⊢ (2 * ∑ i ∈ range n, U i * b i * (f i (y 0) * f i (y 1) * u y) - quad n (fun z v => rinv (‖y 0 - y 1‖ ^ 2) * (f z (y 0) * f z (y 1)) * (f v (y 0) * f v (y 1))) fun z => U z * b z) ≤ …
          obtain ⟨w0, w1⟩ := rad_inv h (sq_nonneg ‖y 0 - y 1‖)
          --> w0 : 0 ≤ Numerics.rw (‖y 0 - y 1‖ ^ 2)
          --> w1 : 1 ≤ Numerics.rw (‖y 0 - y 1‖ ^ 2) * rinv (‖y 0 - y 1‖ ^ 2)
          have q0 : 0 < rinv (‖y 0 - y 1‖ ^ 2) := by by_contra c; /-> c : ¬0 < rinv (‖y 0 - y 1‖ ^ 2)  ⊢ False -/ nlinarith
          dsimp only
          rw [quad_outer]
          --> ⊢ … - (∑ i ∈ range n, rinv (‖y 0 - y 1‖ ^ 2) * (f i (y 0) * f i (y 1)) * (U i * b i)) * ∑ i ∈ range n, f i (y 0) * f i (y 1) * (U i * b i) ≤ …
          have x1 : ∑ z ∈ range n, U z * b z * (f z (y 0) * f z (y 1) * u y) =
            (∑ z ∈ range n, f z (y 0) * f z (y 1) * (U z * b z)) * u y := by rw [sum_mul]; congr! 1; /-> a✝ : x✝ ∈ range n  ⊢ U x✝ * b x✝ * (f x✝ (y 0) * f x✝ (y 1) * u y) = f x✝ (y 0) * f x✝ (y 1) * (U x✝ * b x✝) * u y -/ ring
          simp only [x1, mul_assoc (rinv _), ← mul_sum]
          --> ⊢ 2 * ((∑ z ∈ range n, f z (y 0) * f z (y 1) * (U z * b z)) * u y) - rinv (‖y 0 - y 1‖ ^ 2) * ((∑ i ∈ range n, f i (y 0) * f i (y 1) * (U i * b i)) * ∑ z ∈ range n, f z (y 0) * f z (y 1) * (U z * b z)) ≤ …
          generalize ∑ z ∈ range n, f z (y 0) * f z (y 1) * (U z * b z) = Φ
          --> Φ : ℝ  ⊢ 2 * (Φ * u y) - rinv (‖y 0 - y 1‖ ^ 2) * (Φ * Φ) ≤ Numerics.rw (‖y 0 - y 1‖ ^ 2) * u y ^ 2
          refine le_of_mul_le_mul_left ?_ q0
          --> ⊢ rinv (‖y 0 - y 1‖ ^ 2) * (2 * (Φ * u y) - rinv (‖y 0 - y 1‖ ^ 2) * (Φ * Φ)) ≤ rinv (‖y 0 - y 1‖ ^ 2) * (Numerics.rw (‖y 0 - y 1‖ ^ 2) * u y ^ 2)
          linarith [sq_nonneg (u y - rinv (‖y 0 - y 1‖ ^ 2) * Φ), mul_le_mul_of_nonneg_right w1 (sq_nonneg (u y))]
      --> le : (∫ (x : Config 2), 2 * ∑ i ∈ range n, U i * b i * (f i (x 0) * f i (x 1) * u x) - quad n (fun z v => rinv (‖x 0 - x 1‖ ^ 2) * (f z (x 0) * f z (x 1)) * (f v (x 0) * f v (x 1))) fun z => U z * b z) ≤ ∫ (x : Config 2), Numerics.rw (‖x 0 - x 1‖ ^ 2) * u x ^ 2
      rw [integral_sub ((integrable_finsetSum _ i2).const_mul 2) i3, ← e3, integral_const_mul, integral_finsetSum _ i2] at le
      --> le : ((2 * ∑ i ∈ range n, ∫ (a : Config 2), U i * b i * (f i (a 0) * f i (a 1) * u a)) - quad n (fun z v => siteG (a z) (a v) (P z) (P v)) fun z => U z * b z) ≤ …
      have ps := quad_le hU b
      --> ps : quad n (fun i j => U i * siteG (a i) (a j) (P i) (P j) * U j) b ≤ quad n (fun i j => if i = j then U i else 0) b
      rw [quad_diagonal] at ps
      --> ps : quad n (fun i j => U i * siteG (a i) (a j) (P i) (P j) * U j) b ≤ ∑ i ∈ range n, U i * b i ^ 2
      have x2 : quad n (fun z y => U z * siteG (a z) (a y) (P z) (P y) * U y) b =
        quad n (fun z y => siteG (a z) (a y) (P z) (P y)) fun z => U z * b z := by unfold quad; congr! 2; /-> a✝¹ : x✝¹ ∈ range n;  a✝ : x✝ ∈ range n  ⊢ b x✝¹ * … x✝¹ x✝ * b x✝ = (fun z => U z * b z) x✝¹ * … x✝¹ x✝ * (fun z => U z * b z) x✝ -/ ring
      simp only [integral_const_mul, mul_assoc (U _) (b _) (∫ _, _)] at le
      --> le : (2 * ∑ x ∈ range n, U x * (b x * ∫ (a : Config 2), f x (a 0) * f x (a 1) * u a) - …) ≤ …
      simp only [ite_mul, zero_mul, sum_ite_eq]
      --> ⊢ (∑ x ∈ range n, if x ∈ range n then U x * ((∫ (y : Fin 2 → Space), f x (y 0) * f x (y 1) * u y) * ∫ (y : Fin 2 → Space), f x (y 0) * f x (y 1) * u y) else 0) ≤ …
      rw [sum_congr rfl fun z hz => if_pos hz]
      --> ⊢ ∑ x ∈ range n, … ≤ …
      simp only [sq (b _)] at ps
      --> ps : quad n (fun i j => U i * siteG (a i) (a j) (P i) (P j) * U j) b ≤ ∑ x ∈ range n, U x * (b x * b x)
      linarith
  --> L : ∀ (s t : ℕ), ∑ a ∈ range n, ∑ b ∈ range n, (if a = b then U a else 0) * spinRdm₂ up ψ s t (f a) (f a) (f b) (f b) ≤ ∑ i with spin up i = s, ∑ j with spin up j = t ∧ j ≠ i, ∫ (x : Config N), Numerics.rw (‖![x i, x j] 0 - ![x i, x j] 1‖ ^ 2) * ψ x ^ 2
  have i (i j : Fin N) := Energy.integrable (tempered_rw h i j).slow.weight hψ.trial
  --> i : ∀ (i j : Fin N), Integrable (fun x => Numerics.rw (‖x i - x j‖ ^ 2) * ψ x ^ 2) volume
  have p (s t) : 0 ≤ ∑ i with spin up i = s, ∑ j with spin up j = t ∧ j ≠ i,
      ∫ x : Config N, Numerics.rw (‖x i - x j‖ ^ 2) * ψ x ^ 2 :=
    sum_nonneg fun _ _ => sum_nonneg fun _ _ => integral_nonneg fun _ => mul_nonneg (rad_inv h (sq_nonneg _)).1 (sq_nonneg _)
  have sp := sum_pairs_by_spin up fun i j : Fin N => ∫ x : Config N, Numerics.rw (‖x i - x j‖ ^ 2) * ψ x ^ 2
  --> sp : ∑ i, ∑ j < i, ((∫ (x : Config N), Numerics.rw (‖x i - x j‖ ^ 2) * ψ x ^ 2) + ∫ (x : Config N), Numerics.rw (‖x j - x i‖ ^ 2) * ψ x ^ 2) = ∑ s ∈ range 2, ∑ t ∈ range 2, ∑ i with spin up i = s, ∑ j with spin up j = t ∧ j ≠ i, ∫ (x : Config N), Numerics.rw (‖x i - x j‖ ^ 2) * ψ x ^ 2
  conv_lhs at sp => enter [2, i, 2, j, 2, 2, x]; rw [norm_sub_rev]
  --> sp : ∑ i, ∑ j < i, (… + …) = ∑ s ∈ range 2, ∑ t ∈ range 2, ∑ i with spin up i = s, ∑ j with spin up j = t ∧ j ≠ i, ∫ (x : Config N), Numerics.rw (‖x i - x j‖ ^ 2) * ψ x ^ 2
  simp only [sum_range_succ, sum_range_zero, sum_add_distrib] at sp
  simp only [ite_mul, zero_mul, sum_ite_eq, Matrix.cons_val_zero, Matrix.cons_val_one] at L
  --> L : ∀ (s t : ℕ), (∑ x ∈ range n, if x ∈ range n then U x * spinRdm₂ up ψ s t (f x) (f x) (f x) (f x) else 0) ≤ ∑ i with spin up i = s, ∑ j with spin up j = t ∧ j ≠ i, ∫ (x : Config N), Numerics.rw (‖x i - x j‖ ^ 2) * ψ x ^ 2
  have l1 := L 0 1
  --> l1 : (∑ x ∈ range n, if x ∈ range n then U x * spinRdm₂ up ψ 0 1 (f x) (f x) (f x) (f x) else 0) ≤ ∑ i with spin up i = 0, ∑ j with spin up j = 1 ∧ j ≠ i, ∫ (x : Config N), Numerics.rw (‖x i - x j‖ ^ 2) * ψ x ^ 2
  have l2 := L 1 0
  --> l2 : (∑ x ∈ range n, if x ∈ range n then U x * spinRdm₂ up ψ 1 0 (f x) (f x) (f x) (f x) else 0) ≤ ∑ i with spin up i = 1, ∑ j with spin up j = 0 ∧ j ≠ i, ∫ (x : Config N), Numerics.rw (‖x i - x j‖ ^ 2) * ψ x ^ 2
  rw [sum_congr rfl fun z hz => if_pos hz] at l1 l2
  --> l1 : ∑ x ∈ range n, … ≤ …;  l2 : ∑ x ∈ range n, … ≤ …
  simp only [pairSum, sum_mul, ← mul_div_assoc, ← sum_div, mul_add, sum_add_distrib]
  --> ⊢ (∑ x ∈ range n, U x * spinRdm₂ up ψ 0 1 (f x) (f x) (f x) (f x) + ∑ x ∈ range n, U x * spinRdm₂ up ψ 1 0 (f x) (f x) (f x) (f x)) / 2 ≤ ∫ (x : Config N), ∑ x_1, ∑ i < x_1, Numerics.rw (‖x x_1 - x i‖ ^ 2) * ψ x ^ 2
  rw [integral_finsetSum _ fun _ _ => integrable_finsetSum _ fun _ _ => i _ _]
  --> ⊢ … ≤ ∑ i, ∫ (a : Config N), ∑ i_1 < i, Numerics.rw (‖a i - a i_1‖ ^ 2) * ψ a ^ 2
  simp only [fun a => integral_finsetSum (Iio a) fun b _ => i a b]
  --> ⊢ … ≤ ∑ x, ∑ i < x, ∫ (a : Config N), Numerics.rw (‖a x - a i‖ ^ 2) * ψ a ^ 2
  linarith [p 0 0, p 1 1]

section
variable (hP : Pauli up ψ) (hψ : Test ψ) (nrm : ∫ x, ψ x ^ 2 = 1)
include hP hψ nrm

theorem lev_win {r : ℕ} {w : ℕ → ℝ} (k : ℕ → ℝ) (hφ : ∀ m, Rapid (φ m)) (hχ : ∀ m, Rapid (χ m))
    (hw : (∀ m < r, 0 < w m) ∧ ∑ m ∈ range r, w m < 1) (tg : Tempered g) (bg : ∀ y, |g y| ≤ 1) (c : ℝ) :
    LEV ψ (winF r w k φ χ fun f y => g y * f y) fun x => (∑ i, g (x i)) ^ 2 / 2 - c * ∑ i, g (x i) + c ^ 2 / 2 := by
  have R := hψ.trial.rapid
  --> R : Rapid ψ
  have m := tg.slow.measurable
  --> m : Measurable g
  refine lev_of hψ nrm (show Tempered _ by fun_prop).slow.weight ?_
  --> ⊢ LE1 ψ … ((∫ (x : Config N), ((∑ i, g (x i)) ^ 2 / 2 - c * ∑ i, g (x i)) * ψ x ^ 2) + c ^ 2 / 2)
  rw [← moments_mul hP R m bg]
  --> ⊢ LE1 ψ … (inner ℝ ((number 0 g) (embed up ψ) + (number 1 g) (embed up ψ)) ((number 0 g) (embed up ψ) + (number 1 g) (embed up ψ)) / 2 - c * inner ℝ ((number 0 g) (embed up ψ) + (number 1 g) (embed up ψ)) (embed up ψ) + c ^ 2 / 2)
  exact fluct hP R nrm hφ hχ hw.1 hw.2 _ _ (fun f hf => by fun_prop) (cm_mul hP R m bg) c

theorem lev_occ (hg : Rapid g) : LEV ψ (fun u => 1 * (ip g u * ip g u)) fun _ => 0 + 2 * ip g g := by
  have R := hψ.trial.rapid
  --> R : Rapid ψ
  refine lev_of hψ nrm (by fun_prop) ((le1_dm up R hg hg 1).mono ?_)
  --> ⊢ 1 * dm up ψ g g ≤ (∫ (x : Config N), 0 * ψ x ^ 2) + 2 * ip g g
  have this (s) : spinRdm₁ up ψ s g g ≤ ip g g := by
    have := spinRdm₁_le s hP R hg
    --> this : spinRdm₁ up ψ s g g ≤ (∫ (y : Space), g y ^ 2) * ∫ (x : Config N), ψ x ^ 2
    rw [nrm] at this; /-> this : spinRdm₁ up ψ s g g ≤ (∫ (y : Space), g y ^ 2) * 1 -/ simpa [ip, sq] using this
  simp only [zero_mul, integral_zero, dm]; /-> ⊢ 1 * (spinRdm₁ up ψ 0 g g + spinRdm₁ up ψ 1 g g) ≤ 0 + 2 * ip g g -/ linarith [this 0, this 1]

theorem lev_sites (h : Rad.Facts) {a U : ℕ → ℝ} {P O w : ℕ → ℕ → ℝ} {K : ℕ} {r : ℕ → ℕ} {φ χ : ℕ → ℕ → Space → ℝ}
    (ha : ∀ z < n, ∀ l < rQ + 1, max (rbe l) 0 < a z)
    (hU : psd n fun z y => (if z = y then U z else 0) - U z * siteG (a z) (a y) (P z) (P y) * U y)
    (hf : ∀ z, f z = ga (a z) (P z)) (U0 : ∀ z < n, 0 ≤ U z)
    (hO : psd n fun z y => (if z = y then U z else 0) - ∑ k ∈ range K, O k z * O k y)
    (hφ : ∀ k m, Rapid (φ k m)) (hχ : ∀ k m, Rapid (χ k m))
    (hw : ∀ k < K, (∀ m < r k, 0 < w k m) ∧ ∑ m ∈ range (r k), w k m < 1) (κ : ℕ → ℕ → ℝ) (c : ℕ → ℝ) :
    LEV ψ (fun u => ∑ k ∈ range K, winF (r k) (w k) (κ k) (φ k) (χ k) (fun g => comb n f fun z => O k z * ip (f z) g) u +
        ∑ z ∈ range n, (∑ k ∈ range K, c k * O k z - U z * ip (f z) (f z) / 2) * (ip (f z) u * ip (f z) u))
      fun x => pairSum (fun a b => Numerics.rw (‖a - b‖ ^ 2)) x + ∑ k ∈ range K, c k ^ 2 / 2 := by
  have R := hψ.trial.rapid
  --> R : Rapid ψ
  have tf (z) (hz : z < n) : Rapid (f z) :=
    hf z ▸ (trial_ga ((le_max_right _ _).trans_lt (ha z hz 0 (by omega))) _).rapid
  have rc (d) : Rapid (comb n f d) := Rapid.sum _ fun z hz => (tf z (mem_range.1 hz)).const_mul _
  let A (z) := exc up ψ 0 (f z) (f z) + exc up ψ 1 (f z) (f z)
  have fl (k hk) := fluct (k := κ k) hP R nrm (hφ k) (hχ k) (hw k hk).1 (hw k hk).2 (∑ z ∈ range n, O k z • A z)
    (fun g => comb n f fun z => O k z * ip (f z) g) (fun _ _ => rc _) (fun s hs g g' hg hg' => by
      --> k : ℕ;  hk : k < K;  s : ℕ;  hs : s < 2;  g g' : Space → ℝ;  hg : Rapid g;  hg' : Rapid g'
      --> ⊢ inner ℝ (∑ z ∈ range n, O k z • A z) (exc up ψ s g g' - exc up ψ s g' g) = spinRdm₁ up ψ s (comb n f fun z => O k z * ip (f z) g) g' - spinRdm₁ up ψ s (comb n f fun z => O k z * ip (f z) g') g
      have sm (v : Space → ℝ) (c : ℝ) (g) : spinRdm₁ up ψ s (fun y => c * v y) g = c * spinRdm₁ up ψ s v g := by
        simp only [spinRdm₁, rdm₁, mul_assoc, integral_const_mul, mul_sum]
      have e (d) {g} (hg : Rapid g) : spinRdm₁ up ψ s (comb n f d) g = ∑ z ∈ range n, d z * spinRdm₁ up ψ s (f z) g := by
        rw [← inner_destroy₁ s hP R (rc d) hg]
        --> ⊢ inner ℝ ((destroy s (comb n f d)) (embed up ψ)) ((destroy s g) (embed up ψ)) = …
        unfold comb
        --> ⊢ inner ℝ ((destroy s fun x => ∑ p ∈ range n, d p * f p x) (embed up ψ)) ((destroy s g) (embed up ψ)) = …
        rw [destroy_sum _ _ fun z hz => tf z (mem_range.1 hz), sum_inner]
        --> ⊢ ∑ i ∈ range n, inner ℝ (d i • (destroy s (f i)) (embed up ψ)) ((destroy s g) (embed up ψ)) = …
        exact sum_congr rfl fun z hz => by rw [real_inner_smul_left, inner_destroy₁ s hP R (tf z (mem_range.1 hz)) hg]
      rw [e _ hg, e _ hg', sum_inner, ← sum_sub_distrib]
      --> ⊢ ∑ i ∈ range n, inner ℝ (O k i • A i) (exc up ψ s g g' - exc up ψ s g' g) = ∑ x ∈ range n, (O k x * ip (f x) g * spinRdm₁ up ψ s (f x) g' - O k x * ip (f x) g' * spinRdm₁ up ψ s (f x) g)
      refine sum_congr rfl fun z hz => ?_
      --> z : ℕ;  hz : z ∈ range n
      --> ⊢ inner ℝ (O k z • A z) (exc up ψ s g g' - exc up ψ s g' g) = O k z * ip (f z) g * spinRdm₁ up ψ s (f z) g' - O k z * ip (f z) g' * spinRdm₁ up ψ s (f z) g
      rw [real_inner_smul_left, cm_site hP R (tf z (mem_range.1 hz)) s hs g g' hg hg', sm, sm]; ring) (c k)
  refine lev_of hψ nrm (Tempered.sum _ fun i _ => Tempered.sum _ fun j _ => tempered_rw h i j).slow.weight <|
    ((LE1.sum K fl).add (LE1.sum n fun z hz => le1_dm up R (tf z hz) (tf z hz) _)).mono ?_
  --> ⊢ ∑ a ∈ range K, (inner ℝ (∑ z ∈ range n, O a z • A z) (∑ z ∈ range n, O a z • A z) / 2 - c a * inner ℝ (∑ z ∈ range n, O a z • A z) (embed up ψ) + c a ^ 2 / 2) + ∑ a ∈ range n, (∑ k ∈ range K, c k * O k a - U a * ip (f a) (f a) / 2) * dm up ψ (f a) (f a) ≤ (∫ (x : Config N), (∑ i, ∑ i_1 < i, Numerics.rw (‖x i - x i_1‖ ^ 2)) * ψ x ^ 2) + ∑ k ∈ range K, c k ^ 2 / 2
  have b := pair_sites h hP hψ ha hU hf
  --> b : ∑ z ∈ range n, U z * ((spinRdm₂ up ψ 0 1 (f z) (f z) (f z) (f z) + spinRdm₂ up ψ 1 0 (f z) (f z) (f z) (f z)) / 2) ≤ ∫ (x : Config N), pairSum (fun a b => Numerics.rw (‖a - b‖ ^ 2)) x * ψ x ^ 2
  have m := sum_le_sum (s := range n) fun z hz => mul_le_mul_of_nonneg_left
    (show inner ℝ (A z) (A z) / 2 - 0 * _ ≤ _ from moments_site hP R (tf z (mem_range.1 hz)) 0) (U0 z (mem_range.1 hz))
  --> m : ∑ i ∈ range n, U i * (inner ℝ (A i) (A i) / 2 - 0 * inner ℝ (exc up ψ 0 (f i) (f i) + exc up ψ 1 (f i) (f i)) (embed up ψ)) ≤ ∑ i ∈ range n, U i * ((spinRdm₂ up ψ 0 1 (f i) (f i) (f i) (f i) + spinRdm₂ up ψ 1 0 (f i) (f i) (f i) (f i)) / 2 + (ip (f i) (f i) / 2 - 0) * dm up ψ (f i) (f i))
  have a1 (z) (hz : z ∈ range n) : inner ℝ (A z) (embed up ψ) = dm up ψ (f z) (f z) := by
    have t := tf z (mem_range.1 hz)
    --> t : Rapid (f z)
    simp only [A, inner_add_left, exc, inner_create, inner_destroy₁ _ hP R t t, dm]
  clear_value A
  have o := sum_inner_nonneg hO A
  --> o : 0 ≤ ∑ i ∈ range n, ∑ j ∈ range n, ((if i = j then U i else 0) - ∑ k ∈ range K, O k i * O k j) * inner ℝ (A i) (A j)
  simp only [sub_mul, sum_sub_distrib, ite_mul, zero_mul, sum_ite_eq] at o
  --> o : 0 ≤ (∑ x ∈ range n, if x ∈ range n then U x * inner ℝ (A x) (A x) else 0) - ∑ x ∈ range n, ∑ x_1 ∈ range n, (∑ k ∈ range K, O k x * O k x_1) * inner ℝ (A x) (A x_1)
  rw [sum_congr rfl fun z hz => if_pos hz] at o
  --> o : 0 ≤ ∑ x ∈ range n, U x * inner ℝ (A x) (A x) - …
  have e1 : ∑ k ∈ range K, inner ℝ (∑ z ∈ range n, O k z • A z) (∑ z ∈ range n, O k z • A z) =
      ∑ z ∈ range n, ∑ y ∈ range n, (∑ k ∈ range K, O k z * O k y) * inner ℝ (A z) (A y) := by
    simp only [Fock.inner_sum_sum, sum_mul]
    --> ⊢ ∑ x ∈ range K, ∑ i ∈ range n, ∑ j ∈ range n, O x i * inner ℝ (A i) (A j) * O x j = ∑ x ∈ range n, ∑ x_1 ∈ range n, ∑ i ∈ range K, O i x * O i x_1 * inner ℝ (A x) (A x_1)
    rw [sum_comm]; refine sum_congr rfl fun _ _ => ?_
    --> x✝ : x✝¹ ∈ range n
    --> ⊢ ∑ x ∈ range K, ∑ j ∈ range n, O x x✝¹ * inner ℝ (A x✝¹) (A j) * O x j = ∑ x ∈ range n, ∑ i ∈ range K, O i x✝¹ * O i x * inner ℝ (A x✝¹) (A x)
    rw [sum_comm]; congr! 2; /-> x✝² : x✝³ ∈ range n;  a✝ : x✝ ∈ range K  ⊢ O x✝ x✝³ * inner ℝ (A x✝³) (A x✝¹) * O x✝ x✝¹ = O x✝ x✝³ * O x✝ x✝¹ * inner ℝ (A x✝³) (A x✝¹) -/ ring
  have e2 : ∑ k ∈ range K, c k * inner ℝ (∑ z ∈ range n, O k z • A z) (embed up ψ) =
      ∑ z ∈ range n, (∑ k ∈ range K, c k * O k z) * dm up ψ (f z) (f z) := by
    simp only [sum_inner, real_inner_smul_left, mul_sum, sum_mul]
    --> ⊢ ∑ x ∈ range K, ∑ i ∈ range n, c x * (O x i * inner ℝ (A i) (embed up ψ)) = ∑ x ∈ range n, ∑ i ∈ range K, c i * O i x * dm up ψ (f x) (f x)
    rw [sum_comm]; congr! 2 with z hz; rw [a1 z hz]; /-> z : ℕ;  hz : z ∈ range n;  a✝ : x✝ ∈ range K  ⊢ c x✝ * (O x✝ z * dm up ψ (f z) (f z)) = c x✝ * O x✝ z * dm up ψ (f z) (f z) -/ ring
  have e3 (a b c d e : ℝ) : a * (b + (c / 2 - 0) * d) = a * b + a * c / 2 * d := by ring
  simp only [e3 _ _ _ _ 0, sum_add_distrib] at m
  --> m : … ≤ ∑ x ∈ range n, U x * ((spinRdm₂ up ψ 0 1 (f x) (f x) (f x) (f x) + spinRdm₂ up ψ 1 0 (f x) (f x) (f x) (f x)) / 2) + ∑ x ∈ range n, U x * ip (f x) (f x) / 2 * dm up ψ (f x) (f x)
  simp only [zero_mul, sub_zero, ← mul_div_assoc _ (inner ℝ _ _), ← sum_div] at m
  --> m : (∑ i ∈ range n, U i * inner ℝ (A i) (A i)) / 2 ≤ …
  simp only [sub_mul, sum_add_distrib, sum_sub_distrib, ← sum_div, e1, e2]
  --> ⊢ (∑ z ∈ range n, ∑ y ∈ range n, (∑ k ∈ range K, O k z * O k y) * inner ℝ (A z) (A y)) / 2 - ∑ z ∈ range n, (∑ k ∈ range K, c k * O k z) * dm up ψ (f z) (f z) + (∑ i ∈ range K, c i ^ 2) / 2 + (∑ x ∈ range n, (∑ k ∈ range K, c k * O k x) * dm up ψ (f x) (f x) - ∑ x ∈ range n, U x * ip (f x) (f x) / 2 * dm up ψ (f x) (f x)) ≤ … + (∑ i ∈ range K, c i ^ 2) / 2
  unfold pairSum at b
  --> b : … ≤ ∫ (x : Config N), (∑ i, ∑ j < i, … (x i) (x j)) * ψ x ^ 2
  linarith
end
end QM
end
end

-- Module Body
section
/-! From an inequality for one particle to the molecule. -/
noncomputable section
namespace QM
open Finset Real Numerics

variable {N nW : ℕ} {ln wb : ℕ → ℕ} {lw wo wc : ℕ → ℝ} {lq wP : ℕ → ℕ → ℝ} {lP : ℕ → ℕ → ℕ → ℝ}

theorem repulsion_ge (h : Rad.Facts) (hl : ∀ t < rT, 0 ≤ lw t) (hw : ∀ k < nW, wb k < rT)
    (h3 : ∀ t < rT, ∀ y, ∑ k ∈ range nW, (if wb k = t then wo k else 0) * ga (4 * rtau (wb k)) (wP k) y ≤ rom t - lw t)
    (x : Config N) (hx : ∀ i j, i ≠ j → x i ≠ x j) :
    ∑ t ∈ range rT, lw t * (∑ i, (∑ a ∈ range (ln t), lq t a * ga (rtau t) (lP t a) (x i) - 1 / 2) -
      (∑ a ∈ range (ln t), ∑ b ∈ range (ln t), lq t a * exp (-rtau t * dd (lP t a) (lP t b)) * lq t b) / 2) +
    ∑ k ∈ range nW, wo k * (((∑ i, ga (2 * rtau (wb k)) (wP k) (x i)) ^ 2 - ∑ i, ga (4 * rtau (wb k)) (wP k) (x i)) / 2) +
    pairSum (fun a b => Numerics.rw (‖a - b‖ ^ 2)) x - rc2 * ((N ^ 2 - N) / 2) ≤ pairSum (fun a b => 1 / ‖a - b‖) x := by
  have e1 (k) : ((∑ i, ga (2 * rtau (wb k)) (wP k) (x i)) ^ 2 - ∑ i, ga (4 * rtau (wb k)) (wP k) (x i)) / 2 =
      pairSum (fun a b => ga (2 * rtau (wb k)) (wP k) a * ga (2 * rtau (wb k)) (wP k) b) x := by
    rw [pairSum_rank]; congr! 3; simp only [ga, ← exp_nat_mul]; congr 1; push_cast; /-> x✝ : Fin N;  a✝ : x✝ ∈ univ  ⊢ -(4 * rtau (wb k)) * ‖x x✝ - pt (wP k)‖ ^ 2 = 2 * (-(2 * rtau (wb k)) * ‖x x✝ - pt (wP k)‖ ^ 2) -/ ring
  have e2 : ((N : ℝ) ^ 2 - N) / 2 = pairSum (fun _ _ => 1) x := by simpa using (pairSum_rank (fun _ => 1) x).symm
  --> e2 : (↑N ^ 2 - ↑N) / 2 = pairSum (fun x x_1 => 1) x
  have e3 := sum_le_sum (s := range rT) fun t ht => mul_le_mul_of_nonneg_left
    ((posKernel_gaussian (h.2.2.1 t (mem_range.1 ht)).le).onsager x (range (ln t)) (lq t) fun a => pt (lP t a)) (hl t (mem_range.1 ht))
  --> e3 : ∑ i ∈ range rT, lw i * (∑ i_1, (∑ a ∈ range (ln i), lq i a * rexp (-rtau i * ‖x i_1 - pt (lP i a)‖ ^ 2) - rexp (-rtau i * ‖x i_1 - x i_1‖ ^ 2) / 2) - (∑ a ∈ range (ln i), ∑ b ∈ range (ln i), lq i a * rexp (-rtau i * ‖pt (lP i a) - pt (lP i b)‖ ^ 2) * lq i b) / 2) ≤ ∑ i ∈ range rT, lw i * ∑ i_1, ∑ j < i_1, rexp (-rtau i * ‖x i_1 - x j‖ ^ 2)
  simp only [sub_self, norm_zero, zero_pow two_ne_zero, mul_zero, exp_zero, dd_eq] at e3
  --> e3 : ∑ x_1 ∈ range rT, lw x_1 * (∑ x_2, (∑ a ∈ range (ln x_1), lq x_1 a * rexp (-rtau x_1 * ‖x x_2 - pt (lP x_1 a)‖ ^ 2) - 1 / 2) - (∑ x ∈ range (ln x_1), ∑ x_2 ∈ range (ln x_1), lq x_1 x * rexp (-rtau x_1 * dd (lP x_1 x) (lP x_1 x_2)) * lq x_1 x_2) / 2) ≤ …
  simp only [e1, e2]
  --> ⊢ … + ∑ x_1 ∈ range nW, wo x_1 * pairSum (fun a b => ga (2 * rtau (wb x_1)) (wP x_1) a * ga (2 * rtau (wb x_1)) (wP x_1) b) x + … - rc2 * pairSum (fun x x_1 => 1) x ≤ pairSum (fun a b => 1 / ‖a - b‖) x
  refine le_trans (sub_le_sub_right (add_le_add (add_le_add e3 le_rfl) le_rfl) _) ?_
  --> ⊢ ∑ i ∈ range rT, lw i * ∑ i_1, ∑ j < i_1, rexp (-rtau i * ‖x i_1 - x j‖ ^ 2) + … + … - rc2 * pairSum (fun x x_1 => 1) x ≤ pairSum (fun a b => 1 / ‖a - b‖) x
  simp only [pairSum, mul_sum, sum_comm (s := range _), ← sum_add_distrib, ← sum_sub_distrib]
  --> ⊢ ∑ x_1, ∑ x_2 < x_1, (∑ x_3 ∈ range rT, lw x_3 * rexp (-rtau x_3 * ‖x x_1 - x x_2‖ ^ 2) + ∑ x_3 ∈ range nW, wo x_3 * (ga (2 * rtau (wb x_3)) (wP x_3) (x x_1) * ga (2 * rtau (wb x_3)) (wP x_3) (x x_2)) + rw (‖x x_1 - x x_2‖ ^ 2) - rc2 * 1) ≤ ∑ x_1, ∑ x_2 < x_1, 1 / ‖x x_1 - x x_2‖
  refine sum_le_sum fun i _ => sum_le_sum fun j hj => le_trans ?_
    (rad_el h (norm_sub_pos_iff.2 (hx i j (mem_Iio.1 hj).ne')))
  --> i : Fin N;  x✝ : i ∈ univ;  j : Fin N;  hj : j ∈ Iio i
  --> ⊢ ∑ x_1 ∈ range rT, lw x_1 * rexp (-rtau x_1 * ‖x i - x j‖ ^ 2) + ∑ x_1 ∈ range nW, wo x_1 * (ga (2 * rtau (wb x_1)) (wP x_1) (x i) * ga (2 * rtau (wb x_1)) (wP x_1) (x j)) + rw (‖x i - x j‖ ^ 2) - rc2 * 1 ≤ ∑ t ∈ range rT, rom t * rexp (-rtau t * ‖x i - x j‖ ^ 2) + rw (‖x i - x j‖ ^ 2) - rc2
  have m := sum_le_sum (s := range rT) fun t ht => mul_le_mul_of_nonneg_right
    (h3 t (mem_range.1 ht) ((1 / 2 : ℝ) • (x i + x j))) (exp_nonneg (-rtau t * ‖x i - x j‖ ^ 2))
  --> m : ∑ i_1 ∈ range rT, (∑ k ∈ range nW, (if wb k = i_1 then wo k else 0) * ga (4 * rtau (wb k)) (wP k) ((1 / 2) • (x i + x j))) * rexp (-rtau i_1 * ‖x i - x j‖ ^ 2) ≤ ∑ i_1 ∈ range rT, (rom i_1 - lw i_1) * rexp (-rtau i_1 * ‖x i - x j‖ ^ 2)
  simp only [sum_mul, sub_mul, sum_sub_distrib] at m
  --> m : ∑ x_1 ∈ range rT, ∑ i_1 ∈ range nW, (if wb i_1 = x_1 then wo i_1 else 0) * ga (4 * rtau (wb i_1)) (wP i_1) ((1 / 2) • (x i + x j)) * rexp (-rtau x_1 * ‖x i - x j‖ ^ 2) ≤ ∑ x_1 ∈ range rT, rom x_1 * rexp (-rtau x_1 * ‖x i - x j‖ ^ 2) - ∑ x_1 ∈ range rT, lw x_1 * rexp (-rtau x_1 * ‖x i - x j‖ ^ 2)
  rw [sum_comm, sum_congr rfl (g := fun k => wo k * (ga (2 * rtau (wb k)) (wP k) (x i) * ga (2 * rtau (wb k)) (wP k) (x j)))] at m
  --> m : ∑ k ∈ range nW, wo k * (ga (2 * rtau (wb k)) (wP k) (x i) * ga (2 * rtau (wb k)) (wP k) (x j)) ≤ …
  · linarith
  --> m : ∑ y ∈ range nW, ∑ x_1 ∈ range rT, (if wb y = x_1 then wo y else 0) * ga (4 * rtau (wb y)) (wP y) ((1 / 2) • (x i + x j)) * rexp (-rtau x_1 * ‖x i - x j‖ ^ 2) ≤ …
  --> ⊢ ∀ x_1 ∈ range nW, ∑ x_2 ∈ range rT, (if wb x_1 = x_2 then wo x_1 else 0) * ga (4 * rtau (wb x_1)) (wP x_1) ((1 / 2) • (x i + x j)) * rexp (-rtau x_2 * ‖x i - x j‖ ^ 2) = …
  · intro k hk
    --> k : ℕ;  hk : k ∈ range nW
    --> ⊢ ∑ x_1 ∈ range rT, (if wb k = x_1 then wo k else 0) * ga (4 * rtau (wb k)) (wP k) ((1 / 2) • (x i + x j)) * rexp (-rtau x_1 * ‖x i - x j‖ ^ 2) = wo k * (ga (2 * rtau (wb k)) (wP k) (x i) * ga (2 * rtau (wb k)) (wP k) (x j))
    simp only [ite_mul, zero_mul, sum_ite_eq, mem_range, hw k (mem_range.1 hk), if_true]
    --> ⊢ wo k * … * rexp (-rtau (wb k) * ‖x i - x j‖ ^ 2) = …
    rw [mul_assoc]
    --> ⊢ wo k * (… * …) = …
    simp only [ga, ← exp_add, nsq, PiLp.smul_apply, PiLp.add_apply, smul_eq_mul]
    congr 2; ring

theorem many_body {u0 v : Space → ℝ} {qW : ℕ → (Space → ℝ) → ℝ} {qS : (Space → ℝ) → ℝ} {μ cS : ℝ}
    (h : Rad.Facts) (hl : ∀ t < rT, 0 ≤ lw t) (hw : ∀ k < nW, wb k < rT) (ho : ∀ k < nW, 0 ≤ wo k)
    (h3 : ∀ t < rT, ∀ y, ∑ k ∈ range nW, (if wb k = t then wo k else 0) * ga (4 * rtau (wb k)) (wP k) y ≤ rom t - lw t)
    (tu : Tempered u0) (tv : Tempered v)
    (hv : ∀ y, v y = u0 y - ∑ A ∈ range 12, nZ A * ∑ j ∈ range rN, rnu j * ga (rb j) (nX A) y +
      ∑ t ∈ range rT, lw t * (∑ a ∈ range (ln t), lq t a * ga (rtau t) (lP t a) y - 1 / 2) +
      ∑ k ∈ range nW, wo k * wc k * ga (2 * rtau (wb k)) (wP k) y - ∑ k ∈ range nW, wo k / 2 * ga (4 * rtau (wb k)) (wP k) y - μ)
    (lev : ∀ ψ : Config 34 → ℝ, Pauli 17 ψ → Test ψ → ∫ x, ψ x ^ 2 = 1 →
      (∀ k < nW, LEV ψ (qW k) fun x => (∑ i, ga (2 * rtau (wb k)) (wP k) (x i)) ^ 2 / 2 -
        wc k * ∑ i, ga (2 * rtau (wb k)) (wP k) (x i) + wc k ^ 2 / 2) ∧
      LEV ψ qS fun x => pairSum (fun a b => Numerics.rw (‖a - b‖ ^ 2)) x + cS)
    (one : ∀ u, Trial u → 0 ≤ (1 / 2 - 136 * reH) * kf u u + (∫ y, v y * u y ^ 2) + ∑ k ∈ range nW, wo k * qW k u + qS u)
    (le : (molecule 34 17 nuclei).groundEnergy ≤ nuclearRepulsion nuclei + 34 * μ - 1156 * rc1 - 561 * rc2 -
      ∑ t ∈ range rT, lw t * ((∑ a ∈ range (ln t), ∑ b ∈ range (ln t), lq t a * exp (-rtau t * dd (lP t a) (lP t b)) * lq t b) / 2) -
      ∑ k ∈ range nW, wo k * (wc k ^ 2 / 2) - cS) :
    AtLeast ((molecule 34 17 nuclei).perturb fun x => ∑ i, u0 (x i)) (molecule 34 17 nuclei).groundEnergy := by
  have reg := regular_molecule 34 17 nuclei
  --> reg : Regular (molecule 34 17 nuclei)
  have wV : Weight ((molecule 34 17 nuclei).perturb fun x => ∑ i, u0 (x i)).potential :=
    reg.weight.add (show Tempered _ by fun_prop).slow.weight
  generalize (molecule 34 17 nuclei).groundEnergy = E at le ⊢
  --> E : ℝ
  --> le : E ≤ nuclearRepulsion nuclei + 34 * μ - 1156 * rc1 - 561 * rc2 - ∑ t ∈ range rT, lw t * ((∑ a ∈ range (ln t), ∑ b ∈ range (ln t), lq t a * rexp (-rtau t * dd (lP t a) (lP t b)) * lq t b) / 2) - ∑ k ∈ range nW, wo k * (wc k ^ 2 / 2) - cS
  --> ⊢ AtLeast ((molecule 34 17 nuclei).perturb fun x => ∑ i, u0 (x i)) E
  suffices st : ∀ ψ, (molecule 34 17 nuclei).IsState ψ → E ≤ ((molecule 34 17 nuclei).perturb fun x => ∑ i, u0 (x i)).energy ψ by
    --> st : ∀ (ψ : (Fin 34 → Space) → ℝ), (molecule 34 17 nuclei).IsState ψ → E ≤ ((molecule 34 17 nuclei).perturb fun x => ∑ i, u0 (x i)).energy ψ
    intro ψ t a
    --> ψ : (Fin 34 → Space) → ℝ;  t : Test ψ
    --> a : ((molecule 34 17 nuclei).perturb fun x => ∑ i, u0 (x i)).Allowed ψ
    --> ⊢ E * ∫ (x : Fin 34 → Space), ψ x ^ 2 ≤ ((molecule 34 17 nuclei).perturb fun x => ∑ i, u0 (x i)).energy ψ
    by_cases z : ∀ x, ψ x = 0
    --> z : ∀ (x : Fin 34 → Space), ψ x = 0
    · rw [funext z]; /-> ⊢ E * ∫ (x : Fin 34 → Space), (fun x => 0) x ^ 2 ≤ … fun x => 0 -/ simp [Particles.energy, kinetic]
    --> z : ¬∀ (x : Fin 34 → Space), ψ x = 0
    · obtain ⟨x, hx⟩ := not_forall.1 z
      --> x : Fin 34 → Space;  hx : ¬ψ x = 0
      have p := Energy.norm_pos t hx
      --> p : 0 < ∫ (x : Config 34), ψ x ^ 2
      obtain ⟨φ, s, e⟩ := Energy.normalise (S := (molecule 34 17 nuclei).perturb fun x => ∑ i, u0 (x i)) reg.sector t a p
      --> φ : (Fin 34 → Space) → ℝ;  s : ((molecule 34 17 nuclei).perturb fun x => ∑ i, u0 (x i)).IsState φ
      --> e : ((molecule 34 17 nuclei).perturb fun x => ∑ i, u0 (x i)).energy φ = ((molecule 34 17 nuclei).perturb fun x => ∑ i, u0 (x i)).energy ψ / ∫ (x : Config 34), ψ x ^ 2
      exact (le_div_iff₀ p).1 (e ▸ st φ s)
  intro ψ st
  --> ψ : (Fin 34 → Space) → ℝ;  st : (molecule 34 17 nuclei).IsState ψ
  have tψ := Energy.test st
  --> tψ : Test ψ
  obtain ⟨l1, l2⟩ := lev ψ st.2.2.1 tψ st.2.2.2
  --> l1 : ∀ k < nW, LEV ψ (qW k) fun x => (∑ i, ga (2 * rtau (wb k)) (wP k) (x i)) ^ 2 / 2 - wc k * ∑ i, ga (2 * rtau (wb k)) (wP k) (x i) + wc k ^ 2 / 2
  --> l2 : LEV ψ qS fun x => pairSum (fun a b => rw (‖a - b‖ ^ 2)) x + cS
  have Z34 : ∑ A ∈ range 12, nZ A = 34 := by norm_num [sum_range_succ, nZ]
  have Z0 (A) : 0 ≤ nZ A := by unfold nZ; /-> ⊢ 0 ≤ if A = 0 then 3 else if A < 5 then 6 else 1 -/ split_ifs <;> norm_num
  have l0 : LEV ψ (fun u => ∫ y, (v y - ∑ A ∈ range 12, nZ A * (reH * (1 / ‖y - pt (nX A)‖ ^ 2))) * u y ^ 2)
      fun x => ∑ i, (v (x i) - ∑ A ∈ range 12, nZ A * (reH * (1 / ‖x i - pt (nX A)‖ ^ 2))) := by
    have w : Weight fun y => v y - ∑ A ∈ range 12, nZ A * (reH * (1 / ‖y - pt (nX A)‖ ^ 2)) := by fun_prop
    have g {v : Space → ℝ} (w : Weight v) : LEV ψ (fun u => ∫ y, v y * u y ^ 2) fun x => ∑ i, v (x i) := ⟨by fun_prop, le1_pot tψ w⟩
    exact g w
  obtain ⟨int, l⟩ := (l0.add (LEV.sum fun k hk => (l1 k hk).mul (ho k hk))).add l2
  --> int : Integrable (fun x => (fun x => ∑ i, (v (x i) - ∑ A ∈ range 12, nZ A * (reH * (1 / ‖x i - pt (nX A)‖ ^ 2))) + ∑ a ∈ range nW, wo a * ((∑ i, ga (2 * rtau (wb a)) (wP a) (x i)) ^ 2 / 2 - wc a * ∑ i, ga (2 * rtau (wb a)) (wP a) (x i) + wc a ^ 2 / 2) + (pairSum (fun a b => rw (‖a - b‖ ^ 2)) x + cS)) x * ψ x ^ 2) volume
  have pos := (((le1_kin tψ).mul (c := 1 / 2) (by norm_num)).add l).nonneg tψ fun u t => by
    --> u : Space → ℝ;  t : Test u
    --> ⊢ 0 ≤ (1 / 2 * ∫ (y : Space), gradSq u y) + ((∫ (y : Space), (v y - ∑ A ∈ range 12, nZ A * (reH * (1 / ‖y - pt (nX A)‖ ^ 2))) * u y ^ 2) + ∑ a ∈ range nW, wo a * qW a u + qS u)
    have o := one u t.trial
    --> o : 0 ≤ ((1 / 2 - 136 * reH) * kf u u + ∫ (y : Space), v y * u y ^ 2) + ∑ k ∈ range nW, wo k * qW k u + qS u
    have hd := sum_le_sum (s := range 12) fun A _ => mul_le_mul_of_nonneg_left
      (mul_le_mul_of_nonneg_left (hardy t (pt (nX A))) h.1.1.le) (Z0 A)
    --> hd : ∑ i ∈ range 12, nZ i * (reH * ∫ (x : Space), 1 / ‖x - pt (nX i)‖ ^ 2 * u x ^ 2) ≤ ∑ i ∈ range 12, nZ i * (reH * (4 * ∫ (x : Space), gradSq u x))
    rw [← sum_mul _ _ (reH * (4 * _)), Z34] at hd
    --> hd : ∑ i ∈ range 12, nZ i * (reH * ∫ (x : Space), 1 / ‖x - pt (nX i)‖ ^ 2 * u x ^ 2) ≤ 34 * (reH * (4 * ∫ (x : Space), gradSq u x))
    rw [kf_self t.trial] at o
    --> o : 0 ≤ (((1 / 2 - 136 * reH) * ∫ (x : Space), gradSq u x) + ∫ (y : Space), v y * u y ^ 2) + ∑ k ∈ range nW, wo k * qW k u + qS u
    simp only [sub_mul, sum_mul, mul_assoc]
    --> ⊢ 0 ≤ (1 / 2 * ∫ (y : Space), gradSq u y) + ((∫ (y : Space), v y * u y ^ 2 - ∑ x ∈ range 12, nZ x * (reH * (1 / ‖y - pt (nX x)‖ ^ 2 * u y ^ 2))) + ∑ a ∈ range nW, wo a * qW a u + qS u)
    rw [integral_sub (by fun_prop) (by fun_prop), integral_finsetSum _ (by intros; /-> a✝ : i✝ ∈ range 12  ⊢ Integrable (fun a => nZ i✝ * (reH * (1 / ‖a - pt (nX i✝)‖ ^ 2 * u a ^ 2))) volume -/ fun_prop)]
    --> ⊢ 0 ≤ (1 / 2 * ∫ (y : Space), gradSq u y) + (((∫ (a : Space), v a * u a ^ 2) - ∑ i ∈ range 12, ∫ (a : Space), nZ i * (reH * (1 / ‖a - pt (nX i)‖ ^ 2 * u a ^ 2))) + ∑ a ∈ range nW, wo a * qW a u + qS u)
    simp only [integral_const_mul]
    --> ⊢ 0 ≤ (1 / 2 * ∫ (y : Space), gradSq u y) + ((∫ (a : Space), v a * u a ^ 2) - ∑ x ∈ range 12, nZ x * (reH * ∫ (a : Space), 1 / ‖a - pt (nX x)‖ ^ 2 * u a ^ 2) + ∑ a ∈ range nW, wo a * qW a u + qS u)
    linarith
  --> pos : 0 ≤ (1 / 2 * ∑ i, ∫ (x : Config 34), gradSqOf i ψ x) + ∫ (x : Config 34), (fun x => ∑ i, (v (x i) - ∑ A ∈ range 12, nZ A * (reH * (1 / ‖x i - pt (nX A)‖ ^ 2))) + ∑ a ∈ range nW, wo a * ((∑ i, ga (2 * rtau (wb a)) (wP a) (x i)) ^ 2 / 2 - wc a * ∑ i, ga (2 * rtau (wb a)) (wP a) (x i) + wc a ^ 2 / 2) + (pairSum (fun a b => rw (‖a - b‖ ^ 2)) x + cS)) x * ψ x ^ 2
  have iE : Integrable fun x => E * ψ x ^ 2 := by fun_prop
  have cmp := integral_mono_ae (int.fun_add iE) (Energy.integrable wV tψ.trial) <| by
    --> ⊢ (fun i => (fun x => ∑ i, (v (x i) - ∑ A ∈ range 12, nZ A * (reH * (1 / ‖x i - pt (nX A)‖ ^ 2))) + ∑ a ∈ range nW, wo a * ((∑ i, ga (2 * rtau (wb a)) (wP a) (x i)) ^ 2 / 2 - wc a * ∑ i, ga (2 * rtau (wb a)) (wP a) (x i) + wc a ^ 2 / 2) + (pairSum (fun a b => rw (‖a - b‖ ^ 2)) x + cS)) i * ψ i ^ 2 + E * ψ i ^ 2) ≤ᵐ[volume] fun x => ….potential x * ψ x ^ 2
    filter_upwards [ae_distinct, ae_all_iff.2 fun A : ℕ => ae_all_iff.2 (ae_particle (N := 34) (volume.ae_ne (pt (nX A))))] with x d o
    --> x : Config 34;  d : ∀ (i j : Fin 34), i ≠ j → x i ≠ x j
    --> o : ∀ (i : ℕ) (i_1 : Fin 34), x i_1 ≠ pt (nX i)  ⊢ (… + …) * ψ x ^ 2 + E * ψ x ^ 2 ≤ …
    rw [← add_mul]
    --> ⊢ (… + … + E) * ψ x ^ 2 ≤ …
    refine mul_le_mul_of_nonneg_right ?_ (sq_nonneg _)
    --> ⊢ ∑ i, (v (x i) - ∑ A ∈ range 12, nZ A * (reH * (1 / ‖x i - pt (nX A)‖ ^ 2))) + ∑ a ∈ range nW, wo a * ((∑ i, ga (2 * rtau (wb a)) (wP a) (x i)) ^ 2 / 2 - wc a * ∑ i, ga (2 * rtau (wb a)) (wP a) (x i) + wc a ^ 2 / 2) + (pairSum (fun a b => rw (‖a - b‖ ^ 2)) x + cS) + E ≤ ((molecule 34 17 nuclei).perturb fun x => ∑ i, u0 (x i)).potential x
    have r := repulsion_ge (ln := ln) (lq := lq) (lP := lP) h hl hw h3 x d
    have n := sum_le_sum (s := univ) fun i _ => sum_le_sum (s := range 12) fun A _ =>
      mul_le_mul_of_nonneg_left (rad_nuc h (norm_sub_pos_iff.2 (o A i))) (Z0 A)
    --> n : ∑ i, ∑ i_1 ∈ range 12, nZ i_1 * (1 / ‖x i - pt (nX i_1)‖) ≤ ∑ i, ∑ i_1 ∈ range 12, nZ i_1 * (rc1 + reH * (1 / ‖x i - pt (nX i_1)‖ ^ 2) + ∑ j ∈ range rN, rnu j * rexp (-rb j * ‖x i - pt (nX i_1)‖ ^ 2))
    have c : ((molecule 34 17 nuclei).perturb fun x => ∑ i, u0 (x i)).potential x = pairSum (fun a b => 1 / ‖a - b‖) x -
        ∑ i, ∑ A ∈ range 12, nZ A * (1 / ‖x i - pt (nX A)‖) + nuclearRepulsion nuclei + ∑ i, u0 (x i) := by
      simp only [Particles.perturb, molecule, coulomb, pairSum, sum_sub_distrib, mul_one_div]
      --> ⊢ ∑ x_1, ∑ j < x_1, 1 / ‖x x_1 - x j‖ - ∑ x_1, (List.map (fun n => n.1 / ‖x x_1 - n.2‖) nuclei).sum + nuclearRepulsion nuclei + ∑ i, u0 (x i) = ∑ x_1, ∑ j < x_1, 1 / ‖x x_1 - x j‖ - ∑ x_1, ∑ x_2 ∈ range 12, nZ x_2 / ‖x x_1 - pt (nX x_2)‖ + nuclearRepulsion nuclei + ∑ i, u0 (x i)
      simp only [nuclei_eq, sum_nucleiOf, pt]
    have g (a P y) : exp (-a * ‖y - pt P‖ ^ 2) = ga a P y := rfl
    simp only [g, mul_add, sum_add_distrib, ← sum_mul _ _ rc1, Z34, sum_const, card_univ, Fintype.card_fin, nsmul_eq_mul] at n
    --> n : … ≤ ↑34 * 34 * rc1 + ∑ x_1, ∑ x_2 ∈ range 12, nZ x_2 * (reH * (1 / ‖x x_1 - pt (nX x_2)‖ ^ 2)) + ∑ x_1, ∑ x_2 ∈ range 12, nZ x_2 * ∑ x_3 ∈ range rN, rnu x_3 * ga (rb x_3) (nX x_2) (x x_1)
    have s1 : ∑ i, ∑ t ∈ range rT, lw t * (∑ a ∈ range (ln t), lq t a * ga (rtau t) (lP t a) (x i) - 1 / 2) =
        ∑ t ∈ range rT, lw t * ∑ i, (∑ a ∈ range (ln t), lq t a * ga (rtau t) (lP t a) (x i) - 1 / 2) := by
      rw [sum_comm]; /-> ⊢ ∑ y ∈ range rT, ∑ x_1, lw y * (∑ a ∈ range (ln y), lq y a * ga (rtau y) (lP y a) (x x_1) - 1 / 2) = … -/ simp only [mul_sum]
    have s2 : ∑ i, ∑ k ∈ range nW, wo k * wc k * ga (2 * rtau (wb k)) (wP k) (x i) -
        ∑ i, ∑ k ∈ range nW, wo k / 2 * ga (4 * rtau (wb k)) (wP k) (x i) +
        ∑ k ∈ range nW, wo k * ((∑ i, ga (2 * rtau (wb k)) (wP k) (x i)) ^ 2 / 2 -
          wc k * ∑ i, ga (2 * rtau (wb k)) (wP k) (x i) + wc k ^ 2 / 2) =
        ∑ k ∈ range nW, wo k * (((∑ i, ga (2 * rtau (wb k)) (wP k) (x i)) ^ 2 - ∑ i, ga (4 * rtau (wb k)) (wP k) (x i)) / 2) +
          ∑ k ∈ range nW, wo k * (wc k ^ 2 / 2) := by
      simp only [sum_comm (t := range nW)]
      --> ⊢ ∑ y ∈ range nW, ∑ x_1, wo y * wc y * ga (2 * rtau (wb y)) (wP y) (x x_1) - ∑ y ∈ range nW, ∑ x_1, wo y / 2 * ga (4 * rtau (wb y)) (wP y) (x x_1) + … = …
      simp only [← mul_sum, ← sum_sub_distrib (s := range nW), ← sum_add_distrib]
      exact sum_congr rfl fun _ _ => by ring
    conv_lhs at r => enter [1, 1, 1, 2, t]; rw [mul_sub]
    rw [sum_sub_distrib] at r
    rw [c]
    --> ⊢ … ≤ pairSum (fun a b => 1 / ‖a - b‖) x - ∑ i, ∑ A ∈ range 12, nZ A * (1 / ‖x i - pt (nX A)‖) + nuclearRepulsion nuclei + ∑ i, u0 (x i)
    generalize ∑ t ∈ range rT, lw t * ∑ i, (∑ a ∈ range (ln t), lq t a * ga (rtau t) (lP t a) (x i) - 1 / 2) = L at r s1
    --> L : ℝ
    --> r : L - ∑ x ∈ range rT, lw x * ((∑ a ∈ range (ln x), ∑ b ∈ range (ln x), lq x a * rexp (-rtau x * dd (lP x a) (lP x b)) * lq x b) / 2) + ∑ k ∈ range nW, wo k * (((∑ i, ga (2 * rtau (wb k)) (wP k) (x i)) ^ 2 - ∑ i, ga (4 * rtau (wb k)) (wP k) (x i)) / 2) + pairSum (fun a b => rw (‖a - b‖ ^ 2)) x - rc2 * ((↑34 ^ 2 - ↑34) / 2) ≤ pairSum (fun a b => 1 / ‖a - b‖) x
    --> s1 : ∑ i, ∑ t ∈ range rT, lw t * (∑ a ∈ range (ln t), lq t a * ga (rtau t) (lP t a) (x i) - 1 / 2) = L
    simp only [hv, sum_sub_distrib, sum_add_distrib, sum_const, card_univ, Fintype.card_fin, nsmul_eq_mul]
    push_cast at r n ⊢
    --> n : … ≤ 34 * 34 * rc1 + … + …;  r : … - rc2 * ((34 ^ 2 - 34) / 2) ≤ pairSum (fun a b => 1 / ‖a - b‖) x
    --> ⊢ (long)
    linarith
  --> cmp : ∫ (x : Config 34), (fun x => ∑ i, (v (x i) - ∑ A ∈ range 12, nZ A * (reH * (1 / ‖x i - pt (nX A)‖ ^ 2))) + ∑ a ∈ range nW, wo a * ((∑ i, ga (2 * rtau (wb a)) (wP a) (x i)) ^ 2 / 2 - wc a * ∑ i, ga (2 * rtau (wb a)) (wP a) (x i) + wc a ^ 2 / 2) + (pairSum (fun a b => rw (‖a - b‖ ^ 2)) x + cS)) x * ψ x ^ 2 + E * ψ x ^ 2 ≤ ∫ (x : Config 34), ((molecule 34 17 nuclei).perturb fun x => ∑ i, u0 (x i)).potential x * ψ x ^ 2
  rw [integral_add int iE, integral_const_mul, st.2.2.2] at cmp
  --> cmp : (∫ (a : Config 34), … a * ψ a ^ 2) + E * 1 ≤ …
  rw [energy_eq wV tψ.trial]
  --> ⊢ E ≤ ∑ i, (∫ (x : Config 34), gradSqOf i ψ x) / (2 * ….mass i) + ∫ (x : Fin 34 → Space), ((molecule 34 17 nuclei).perturb fun x => ∑ i, u0 (x i)).potential x * ψ x ^ 2
  have m (i) : ((molecule 34 17 nuclei).perturb fun x => ∑ i, u0 (x i)).mass i = 1 := rfl
  simp only [m, ← sum_div]
  --> ⊢ E ≤ (∑ i, ∫ (x : Config 34), gradSqOf i ψ x) / (2 * 1) + …
  linarith

/-- The coupling of a window to the complement. -/
theorem win_le {g s φ w : Space → ℝ} {η : ℝ} (tg : Tempered g) (ts : Trial s) (tφ : Trial φ) (tw : Trial w) (hη : 0 < η) (c : ℝ) :
    ip (fun y => g y * s y) (fun y => w y + 1 * φ y) + c * ∫ y, g y ^ 2 * (φ y * w y) ≤
      (1 + c / (2 * η)) * (∫ y, g y * (φ y * s y)) + 1 / (4 * η) * ip s s +
        c ^ 2 / (4 * η) * (∫ y, g y ^ 2 * (φ y * φ y)) + η * ∫ y, g y ^ 2 * w y ^ 2 := by
  refine ((hasI (by fun_prop)).add ((hasI (by fun_prop)).mul _)).le (((((hasI (by fun_prop)).mul _).add
    ((hasI (by fun_prop)).mul _)).add ((hasI (by fun_prop)).mul _)).add ((hasI (by fun_prop)).mul _)) fun y => ?_
  --> y : Space
  --> ⊢ (fun y => g y * s y) y * (fun y => w y + 1 * φ y) y + c * (g y ^ 2 * (φ y * w y)) ≤ (1 + c / (2 * η)) * (g y * (φ y * s y)) + 1 / (4 * η) * (s y * s y) + c ^ 2 / (4 * η) * (g y ^ 2 * (φ y * φ y)) + η * (g y ^ 2 * w y ^ 2)
  rw [← sub_nonneg]
  --> ⊢ 0 ≤ … - ((fun y => g y * s y) y * (fun y => w y + 1 * φ y) y + c * (g y ^ 2 * (φ y * w y)))
  refine le_of_le_of_eq (b := (s y + c * g y * φ y - 2 * η * g y * w y) ^ 2 / (4 * η)) (by positivity) ?_
  --> ⊢ (s y + c * g y * φ y - 2 * η * g y * w y) ^ 2 / (4 * η) = …
  field_simp; /-> ⊢ 2 * (s y + c * g y * φ y - g y * 2 * η * w y) ^ 2 = s y * (g y * φ y * 4 * (2 * η + c) + s y * 2) + c ^ 2 * g y ^ 2 * φ y ^ 2 * 2 + g y ^ 2 * 2 * η ^ 2 * w y ^ 2 * 4 - g y * 2 * η * 4 * (s y * (w y + φ y) + c * g y * φ y * w y) -/ ring

def sfun (r : ℕ) (φ χ : ℕ → Space → ℝ) (u : Space → ℝ) (y : Space) : ℝ :=
  ∑ m ∈ range r, (ip (χ m) u * φ m y + -ip (φ m) u * χ m y)

section
variable {r : ℕ} {φ χ : ℕ → Space → ℝ} {u F g : Space → ℝ} (hφ : ∀ m, Trial (φ m)) (hχ : ∀ m, Trial (χ m))
include hφ hχ

theorem trial_sfun : Trial (sfun r φ χ u) := Trial.sum _ fun m _ => ((hφ m).const_mul _).add ((hχ m).const_mul _)

theorem ip_sfun (hF : Trial F) : ip F (sfun r φ χ u) = ∑ m ∈ range r, (ip (χ m) u * ip F (φ m) + -ip (φ m) u * ip F (χ m)) := by
  refine ((HasI.sum fun m _ => ((hasI (F := fun x => F x * φ m x) ?_).mul _).add
    ((hasI (F := fun x => F x * χ m x) ?_).mul _)).cg fun x => ?_).2
  --> m : ℕ;  x✝ : m < r  ⊢ Integrable (fun x => F x * φ m x) volume
  · have := hφ m; /-> this : Trial (φ m) -/ fun_prop
  --> m : ℕ;  x✝ : m < r  ⊢ Integrable (fun x => F x * χ m x) volume
  · have := hχ m; /-> this : Trial (χ m) -/ fun_prop
  --> x : Space
  --> ⊢ ∑ p ∈ range r, (ip (χ p) u * (F x * φ p x) + -ip (φ p) u * (F x * χ p x)) = F x * sfun r φ χ u x
  · rw [sfun, mul_sum]; /-> ⊢ … = ∑ i ∈ range r, F x * (ip (χ i) u * φ i x + -ip (φ i) u * χ i x) -/ exact sum_congr rfl fun _ _ => by ring

theorem wform_eq (w k : ℕ → ℝ) (z a : ℝ) :
    wform r w k φ χ z (fun f g => ip f u * ip g u) - a * ip (sfun r φ χ u) (sfun r φ χ u) =
    ∑ m ∈ range r, (ip (φ m) u * (z * (1 - k m) ^ 2 / w m * ip (χ m) (χ m) * ip (φ m) u +
      z * 2 * (k m ^ 2 - 1) / w m * ip (φ m) (χ m) * ip (χ m) u +
      ∑ n ∈ range r, (z * 2 * k m - a) * (ip (χ m) (χ n) * ip (φ n) u - ip (φ n) (χ m) * ip (χ n) u)) +
      ip (χ m) u * (z * (1 + k m) ^ 2 / w m * ip (φ m) (φ m) * ip (χ m) u +
      ∑ n ∈ range r, (z * 2 * k m + a) * (ip (φ m) (χ n) * ip (φ n) u - ip (φ m) (φ n) * ip (χ n) u))) := by
  rw [ip_sfun hφ hχ (trial_sfun hφ hχ), wform, mul_sum, ← sum_sub_distrib]
  refine sum_congr rfl fun m _ => ?_
  --> m : ℕ;  x✝ : m ∈ range r  ⊢ (long)
  rw [ip_comm (sfun _ _ _ _), ip_comm (sfun _ _ _ _), ip_sfun hφ hχ (hφ m), ip_sfun hφ hχ (hχ m), add_sub_assoc,
    mul_add (ip (φ m) u), mul_add (ip (χ m) u), add_add_add_comm]
  refine congrArg₂ _ (by ring) ?_
  simp only [mul_sum, ← sum_add_distrib, ← sum_sub_distrib]
  exact sum_congr rfl fun n _ => by rw [ip_comm (χ m) (φ n)]; /-> n : ℕ;  x✝ : n ∈ range r  ⊢ (long) -/ ring

theorem win_lin (tg : Tempered g) (tu : Trial u) :
    ∑ m ∈ range r, (1 * (ip (fun y => g y * χ m y) u * ip (φ m) u) + -1 * (ip (fun y => g y * φ m y) u * ip (χ m) u)) =
      -ip (fun y => g y * sfun r φ χ u y) u := by
  have e (f : Space → ℝ) : ip (fun y => g y * f y) u = ip (fun y => g y * u y) f := by simp only [ip, mul_right_comm]
  rw [e (sfun _ _ _ _), ip_sfun hφ hχ (by fun_prop), ← sum_neg_distrib]
  --> ⊢ … = ∑ x ∈ range r, -(ip (χ x) u * ip (fun y => g y * u y) (φ x) + -ip (φ x) u * ip (fun y => g y * u y) (χ x))
  exact sum_congr rfl fun m _ => by rw [e (χ m), e (φ m)]; /-> m : ℕ;  x✝ : m ∈ range r  ⊢ 1 * (ip (fun y => g y * u y) (χ m) * ip (φ m) u) + -1 * (ip (fun y => g y * u y) (φ m) * ip (χ m) u) = -(ip (χ m) u * ip (fun y => g y * u y) (φ m) + -ip (φ m) u * ip (fun y => g y * u y) (χ m)) -/ ring
end

theorem bil_rows {n M : ℕ} (h : n ≤ M) (A : ℕ → ℕ → ℝ) (x : ℕ → ℝ) :
    bil M (fun p q => if p < n then A p q else 0) x x = ∑ p ∈ range n, x p * dot M (A p) x := by
  rw [bil, ← sum_subset (range_subset_range.2 h) fun p _ hp => by simp [mt mem_range.2 hp]]
  --> ⊢ ∑ x_1 ∈ range n, ∑ q ∈ range M, (x x_1 * if x_1 < n then A x_1 q else 0) * x q = ∑ p ∈ range n, x p * dot M (A p) x
  exact sum_congr rfl fun p hp => by simp only [mem_range.1 hp, if_true, dot, mul_sum, mul_assoc]

/-- A Gram matrix, from its rows rounded to whole numbers. -/
theorem gram_round {n M : ℕ} (E : ℕ → ℕ → ℝ) (Z : ℕ → ℕ → ℕ) (s ξ : ℕ → ℝ) :
    bil n (fun j l => 0.999999 * s j * s l * (((∑ i ∈ range M, Z j i * Z l i : ℕ) : ℝ) -
      33554432 * ∑ i ∈ range M, ((Z j i : ℝ) - 16777216) - 33554432 * ∑ i ∈ range M, ((Z l i : ℝ) - 16777216))) ξ ξ ≤
    bil n (fun j l => ∑ i ∈ range M, E j i * E l i) ξ ξ +
      ∑ j ∈ range n, (1000000 * n * ∑ i ∈ range M, (E j i - s j * ((Z j i : ℝ) - 33554432)) ^ 2) * ξ j ^ 2 := by
  have e (j l) : 0.999999 * s j * s l * (((∑ i ∈ range M, Z j i * Z l i : ℕ) : ℝ) -
      33554432 * ∑ i ∈ range M, ((Z j i : ℝ) - 16777216) - 33554432 * ∑ i ∈ range M, ((Z l i : ℝ) - 16777216)) =
      ∑ i ∈ range M, 0.999999 * ((s j * ((Z j i : ℝ) - 33554432)) * (s l * ((Z l i : ℝ) - 33554432))) := by
    push_cast
    --> ⊢ 0.999999 * s j * s l * (∑ x ∈ range M, ↑(Z j x) * ↑(Z l x) - … - …) = …
    rw [mul_sum, mul_sum, ← sum_sub_distrib, ← sum_sub_distrib, mul_sum]
    --> ⊢ ∑ i ∈ range M, 0.999999 * s j * s l * (↑(Z j i) * ↑(Z l i) - 33554432 * (↑(Z j i) - 16777216) - 33554432 * (↑(Z l i) - 16777216)) = …
    exact sum_congr rfl fun _ _ => by ring
  simp only [e]
  --> ⊢ bil n (fun j l => ∑ i ∈ range M, 0.999999 * (s j * (↑(Z j i) - 33554432) * (s l * (↑(Z l i) - 33554432)))) ξ ξ ≤ …
  obtain ⟨F, hF⟩ : ∃ F : ℕ → ℕ → ℝ, ∀ j i, s j * ((Z j i : ℝ) - 33554432) = F j i := ⟨_, fun _ _ => rfl⟩
  simp only [hF, bil_sum, bil_mul, bil_outer]
  --> ⊢ ∑ x ∈ range M, 0.999999 * (dot n (fun p => F p x) ξ * dot n (fun p => F p x) ξ) ≤ ∑ x ∈ range M, dot n (fun p => E p x) ξ * dot n (fun p => E p x) ξ + ∑ x ∈ range n, (1000000 * ↑n * ∑ x_1 ∈ range M, (E x x_1 - F x x_1) ^ 2) * ξ x ^ 2
  simp only [mul_sum, sum_mul]
  --> ⊢ … ≤ … + ∑ x ∈ range n, ∑ i ∈ range M, 1000000 * ↑n * (E x i - F x i) ^ 2 * ξ x ^ 2
  rw [sum_comm, ← sum_add_distrib]
  --> ⊢ … ≤ ∑ x ∈ range M, (… + ∑ x_1 ∈ range n, 1000000 * ↑n * (E x_1 x - F x_1 x) ^ 2 * ξ x_1 ^ 2)
  refine sum_le_sum fun i _ => ?_
  --> i : ℕ;  x✝ : i ∈ range M
  --> ⊢ 0.999999 * (dot n (fun p => F p i) ξ * dot n (fun p => F p i) ξ) ≤ dot n (fun p => E p i) ξ * dot n (fun p => E p i) ξ + ∑ x ∈ range n, 1000000 * ↑n * (E x i - F x i) ^ 2 * ξ x ^ 2
  have cs := sq_sum_le_card_mul_sum_sq (s := range n) (f := fun j => (E j i - F j i) * ξ j)
  --> cs : (∑ i_1 ∈ range n, (E i_1 i - F i_1 i) * ξ i_1) ^ 2 ≤ ↑(#(range n)) * ∑ i_1 ∈ range n, ((E i_1 i - F i_1 i) * ξ i_1) ^ 2
  rw [← dot, dot_sub, card_range] at cs
  --> cs : (dot n (fun i_1 => E i_1 i) ξ - dot n (fun i_1 => F i_1 i) ξ) ^ 2 ≤ ↑n * …
  simp only [mul_assoc (1000000 * (n : ℝ)), ← mul_sum, ← mul_pow]
  --> ⊢ … ≤ … + 1000000 * ↑n * ∑ i_1 ∈ range n, ((E i_1 i - F i_1 i) * ξ i_1) ^ 2
  linarith [sq_nonneg (dot n (E · i) ξ - 0.999999 * dot n (F · i) ξ), sq_nonneg (dot n (E · i) ξ - dot n (F · i) ξ)]

theorem ge_gn (a c : ℕ → ℝ) (x) : ge a c (co x) = gn a (fun k => a k * c k) (∑ k ∈ range 3, a k * c k ^ 2) x := by
  simp only [ge, gn, sum3, Fin.sum_univ_three]; congr 1; simp [co]; /-> ⊢ -(a 2 * (x.ofLp 2 - c 2) ^ 2) + (-(a 1 * (x.ofLp 1 - c 1) ^ 2) + -(a 0 * (x.ofLp 0 - c 0) ^ 2)) = 2 * (a 0 * c 0) * x.ofLp 0 - a 0 * x.ofLp 0 ^ 2 + (2 * (a 1 * c 1) * x.ofLp 1 - a 1 * x.ofLp 1 ^ 2) + (2 * (a 2 * c 2) * x.ofLp 2 - a 2 * x.ofLp 2 ^ 2) - (a 0 * c 0 ^ 2 + a 1 * c 1 ^ 2 + a 2 * c 2 ^ 2) -/ ring

theorem sq_lower (n : ℕ) (c g : ℕ → ℝ) : ∑ i ∈ range n, ∑ j ∈ range (min (i + 1) n),
    Numerics.fold i j * (c i * c j) * (g i * g j) = (∑ i ∈ range n, c i * g i) ^ 2 := by
  rw [sq, ← dot, ← bil_outer, ← bil_lowT (by simp [mul_comm])]
  --> ⊢ … = bil n (lowT fun p q => c p * c q) g g
  refine sum_congr rfl fun i _ => ?_
  --> i : ℕ;  x✝ : i ∈ range n  ⊢ … = ∑ q ∈ range n, g i * lowT (fun p q => c p * c q) i q * g q
  rw [sum_tri (X := fun i j => Numerics.fold i j * (c i * c j))]
  --> ⊢ (dot n (tri (fun i j => ↑(Numerics.fold i j) * (c i * c j)) i) fun j => g i * g j) = …
  refine sum_congr rfl fun j _ => ?_
  --> j : ℕ;  x✝ : j ∈ range n
  --> ⊢ tri … i j * (fun j => g i * g j) j = g i * lowT (fun p q => c p * c q) i j * g j
  simp only [tri, lowT]; /-> ⊢ (if j ≤ i then ↑(Numerics.fold i j) * (c i * c j) else 0) * (g i * g j) = (g i * if i < j then 0 else ↑(Numerics.fold i j) * (c i * c j)) * g j -/ split_ifs <;> first | omega | ring
end QM
end
end

-- Module Plane0
def Plane0.Facts : Prop :=
  (∀ «p» : ℕ, «p» < (Numerics.«a_M») → ((0 : ℝ) < (Numerics.«a_ex» (Numerics.«a_bc» «p»)))) ∧
  (∀ «j» : ℕ, «j» < (Numerics.«a_nP») → (∀ «k» : ℕ, «k» < (3 : ℕ) → ((0 : ℝ) ≤ (Numerics.«a_al» «j» «k»)))) ∧
  (((0 : ℕ) < (Numerics.«a_nP»)) ∧ (∀ «k» : ℕ, «k» < (3 : ℕ) → … (the rest restates the numerics in Lean)
section
/-! A lower bound on the energy of the molecule in the potential `uP 0`. -/
noncomputable section
namespace QM
open Finset Real Numerics

def a_χ (p : ℕ) : Space → ℝ := ga (a_ex (a_bc p)) (a_bP p)
def a_G (j : ℕ) (x : Space) : ℝ := if j < a_nP then ge (a_al j) (a_ce j) (co x) else 0
def a_F (c : ℕ → ℝ) (x : Space) : ℝ := dot a_nP c fun j => a_G j x
def a_f (k m : ℕ) : Space → ℝ := comb a_M a_χ (a_Yf k m)
def a_c (k m : ℕ) : Space → ℝ := comb a_M a_χ (a_Yc k m)
def a_ζ (i : ℕ) : Space → ℝ := comb a_M a_χ (a_Z i)
def a_σ (p : ℕ) : Space → ℝ := comb a_nZ a_ζ (a_ZS p)
def a_g (k : ℕ) : Space → ℝ := ga (2 * rtau (a_wb k)) (a_ce (a_wi k))

theorem a_one (i : ℕ) (r : ℝ) (x) : dot a_nP (fun j => if i = j then r else 0) (fun j => a_G j x) = r * a_G i x := by
  by_cases h : i < a_nP
  --> h : i < a_nP
  · exact dot_one h
  --> h : ¬i < a_nP
  · simp only [dot, ite_mul, zero_mul, sum_ite_eq, mem_range, h, if_false]; /-> ⊢ 0 = r * a_G i x -/ simp [a_G, h]

theorem a_G_eq {j : ℕ} (h : j < a_nP) (x) : a_G j x = ge (a_al j) (a_ce j) (co x) := if_pos h

theorem a_F_vv (x) : a_F a_vv x = ∑ A ∈ range 6, ∑ n ∈ range (un (uty A)), uc 0 (uty A) n * a_G (a_ui A n) x -
    ∑ A ∈ range 12, nZ A * ∑ n ∈ range rN, rnu n * a_G (a_ni A n) x +
    ∑ t ∈ range rT, a_lw t * (∑ a ∈ range (a_ln t), a_lq t a * a_G (a_li t a) x - 1 / 2 * a_G 0 x) +
    ∑ k ∈ range a_nW, a_wo k * a_wc k * a_G (a_wi k) x - ∑ k ∈ range a_nW, a_wo k / 2 * a_G (a_wj k) x - a_mu * a_G 0 x := by
  unfold a_F a_vv
  simp only [dot_sub, dot_add, dot_sum, dot_mul, a_one]

section
variable (h : Plane0.Facts)
include h

theorem a_tχ : ∀ p < a_M, Trial (a_χ p) := fun p hp => trial_ga (h.1 p hp) _

theorem a_tG (j) : Tempered (a_G j) := by
  by_cases e : j < a_nP
  --> e : j < a_nP
  · rw [funext (a_G_eq e)]; /-> ⊢ Tempered fun x => ge (a_al j) (a_ce j) (co x) -/ exact tempered_ge (h.2.1 j e) _
  --> e : ¬j < a_nP
  · unfold a_G; simp only [e, if_false]; /-> ⊢ Tempered fun x => 0 -/ fun_prop

theorem a_tF (c) : Tempered (a_F c) := Tempered.sum (range a_nP) fun j _ => (Tempered.const (c j)).mul (a_tG h j)

theorem a_G0 (x) : a_G 0 x = 1 := by
  rw [a_G_eq h.2.2.1.1, ge_ga fun k hk => ⟨h.2.2.1.2 k hk, rfl⟩]; /-> ⊢ ga 0 (a_ce 0) x = 1 -/ simp [ga]

theorem a_Gw {k} (hk : k < a_nW) (x) : a_G (a_wi k) x = a_g k x ∧ a_G (a_wj k) x = ga (4 * rtau (a_wb k)) (a_ce (a_wi k)) x ∧
    a_G (a_wj k) x = a_g k x ^ 2 := by
  obtain ⟨f0, f1, f2, f3, f4, f5, f6, f7, f8, f9, f10, f11, f12, f13, f14, f15, f16, f17, f18, f19, f20, -⟩ := h
  --> f0 : ∀ p < a_M, 0 < a_ex (a_bc p);  f1 : ∀ j < a_nP, ∀ k < 3, 0 ≤ a_al j k
  --> f2 : 0 < a_nP ∧ ∀ k < 3, a_al 0 k = 0
  --> f3 : ∀ A < 12, ∀ j < rN, a_ni A j < a_nP ∧ a_pat (a_ni A j) = A ∧ ∀ k < 3, a_al (a_ni A j) k = rb j ∧ a_pof (a_ni A j) k = 0
  --> f4 : ∀ A < 6, ∀ n < un (uty A), a_ui A n < a_nP ∧ a_pat (a_ui A n) = uat A ∧ ∀ k < 3, a_al (a_ui A n) k = pick k (ua (uty A) n) (ua (uty A) n) (ub (uty A) n) ∧ a_pof (a_ui A n) k = pick k 0 0 (uz (uty A) n)
  --> f5 : ∀ t < rT, 0 ≤ a_lw t ∧ ∀ a < a_ln t, a_li t a < a_nP ∧ ∀ k < 3, a_al (a_li t a) k = rtau t
  --> f6 : ∀ k < a_nW, a_wi k < a_nP ∧ a_wj k < a_nP ∧ a_wb k < rT ∧ 0 ≤ a_wo k ∧ 0 < a_eta k ∧ a_wi k < a_nV ∧ a_pat (a_wj k) = a_pat (a_wi k) ∧ ∀ d < 3, a_al (a_wi k) d = 2 * rtau (a_wb k) ∧ a_al (a_wj k) d = 4 * rtau (a_wb k) ∧ a_pof (a_wj k) d = a_pof (a_wi k) d
  --> f7 : ∀ k < a_nW + a_nK, (∀ m < a_r k, 0 < a_w k m) ∧ ∑ m ∈ range (a_r k), a_w k m < 1
  --> f8 : ∀ j < a_nJ, a_ci j < a_nP ∧ 0 < a_cw j ∧ 0 < a_al (a_ci j) 0 ∧ ∀ k < 3, a_al (a_ci j) k = a_al (a_ci j) 0
  --> f9 : ∀ j < a_nP, 0 ≤ a_kap j ∧ 0 < a_eps j
  --> f10 : a_nS ≤ a_M ∧ (∀ z < a_nS, ∀ l < rQ + 1, max (rbe l) 0 < a_ex (a_bc z)) ∧ (∀ z < a_nS, 0 ≤ a_U z) ∧ (psd a_nS fun z y => (if z = y then a_U z else 0) - a_U z * a_sg (a_ex (a_bc z)) (a_ex (a_bc y)) (a_bd z y) * a_U y) ∧ psd a_nS fun z y => (if z = y then a_U z else 0) - ∑ k ∈ range a_nK, a_O k z * a_O k y
  --> f12 : a_nV ≤ a_nP ∧ (∀ j < a_nV, a_job j j 0 0 0 = 1) ∧ ∀ j < a_nP, j < a_nV ∨ a_vm j = 0
  --> f13 : ∀ g < a_nG, a_gw g < a_nP ∧ 0 < a_go g ∧ a_job (a_g0 g) 0 0 (a_gw g) (a_glo g) = 1 ∧ (∀ a < a_nf g, a_fi g a < a_M ∧ 0 < 2 * a_ex (a_bc (a_fi g a)) + a_glo g) ∧ (∀ i < a_gn g, a_gi g i < a_nP ∧ a_job (a_gm g i) (a_gi g i) 0 (a_gw g) (a_gl2 g) = 1 ∧ ∀ j < i + 1, a_job (a_gl g i j) (a_gi g i) (a_gi g j) (a_gw g) (a_gl2 g) = 1) ∧ ∀ p < a_M, 0 < 2 * a_ex (a_bc p) + a_gl2 g
  --> f14 : 0 < a_th2 ∧ 0 ≤ a_th3 ∧ a_th1 + a_th2 + a_th3 ≤ 1 / 2 - 136 * reH
  --> f16 : psd a_M fun i j => (if i = j then 1 else 0) - if i < j then 0 else ↑(Numerics.fold i j) * ∑ p ∈ range (min (j + 1) a_M), a_X j p * a_XK i p
  --> f17 : psd a_M fun i j => (if i = j then 1 else 0) - if i < j then 0 else ↑(Numerics.fold i j) * ∑ p ∈ range (min (j + 1) a_M), a_L j p * a_LG i p
  --> f18 : psd a_nJ fun j l => (if j = l then a_th2 / (a_cw j * √(a_al (a_ci j) 0 / π) ^ 3) - a_Je j else 0) - if j < l then 0 else ↑(Numerics.fold j l) * (nrep (a_al (a_ci j) 0) (a_al (a_ci l) 0) (∑ k ∈ range 3, (a_ce (a_ci j) k - a_ce (a_ci l) k) ^ 2) - a_JJ j l)
  --> f19 : ∀ g < (a_nG + 6) / 7, ∀ h < min 7 (a_nG - g * 7), a_frame (g * 7 + h) = 1
  --> f20 : psd (a_M + a_M) fun i j => if i < a_M then if j < a_M then a_CC i j else a_CM i (j - a_M) else if j < a_M then a_CM j (i - a_M) else a_MM (i - a_M) (j - a_M)
  obtain ⟨a, b, -, -, -, -, e, d⟩ := f6 k hk
  --> a : a_wi k < a_nP;  b : a_wj k < a_nP;  e : a_pat (a_wj k) = a_pat (a_wi k)
  --> d : ∀ d < 3, a_al (a_wi k) d = 2 * rtau (a_wb k) ∧ a_al (a_wj k) d = 4 * rtau (a_wb k) ∧ a_pof (a_wj k) d = a_pof (a_wi k) d
  have : a_G (a_wj k) x = ga (4 * rtau (a_wb k)) (a_ce (a_wi k)) x :=
    (a_G_eq b x).trans (ge_ga (fun i hi => ⟨(d i hi).2.1, by simp only [a_ce, e, (d i hi).2.2]⟩) x)
  refine ⟨(a_G_eq a x).trans (ge_ga (fun i hi => ⟨(d i hi).1, rfl⟩) x), this, this.trans ?_⟩
  --> ⊢ ga (4 * rtau (a_wb k)) (a_ce (a_wi k)) x = a_g k x ^ 2
  simp only [a_g, ga, ← exp_nat_mul]; congr 1; push_cast; /-> ⊢ -(4 * rtau (a_wb k)) * ‖x - pt (a_ce (a_wi k))‖ ^ 2 = 2 * (-(2 * rtau (a_wb k)) * ‖x - pt (a_ce (a_wi k))‖ ^ 2) -/ ring

theorem a_pos {q} (hq : q < rT + 4) (x) : 0 ≤ a_F (a_cf q) x := by
  obtain ⟨f0, f1, f2, f3, f4, f5, f6, f7, f8, f9, f10, f11, f12, f13, f14, f15, f16, f17, f18, f19, f20, -⟩ := h
  --> f0 : ∀ p < a_M, 0 < a_ex (a_bc p);  f1 : ∀ j < a_nP, ∀ k < 3, 0 ≤ a_al j k
  --> f2 : 0 < a_nP ∧ ∀ k < 3, a_al 0 k = 0
  --> f3 : ∀ A < 12, ∀ j < rN, a_ni A j < a_nP ∧ a_pat (a_ni A j) = A ∧ ∀ k < 3, a_al (a_ni A j) k = rb j ∧ a_pof (a_ni A j) k = 0
  --> f4 : ∀ A < 6, ∀ n < un (uty A), a_ui A n < a_nP ∧ a_pat (a_ui A n) = uat A ∧ ∀ k < 3, a_al (a_ui A n) k = pick k (ua (uty A) n) (ua (uty A) n) (ub (uty A) n) ∧ a_pof (a_ui A n) k = pick k 0 0 (uz (uty A) n)
  --> f5 : ∀ t < rT, 0 ≤ a_lw t ∧ ∀ a < a_ln t, a_li t a < a_nP ∧ ∀ k < 3, a_al (a_li t a) k = rtau t
  --> f6 : ∀ k < a_nW, a_wi k < a_nP ∧ a_wj k < a_nP ∧ a_wb k < rT ∧ 0 ≤ a_wo k ∧ 0 < a_eta k ∧ a_wi k < a_nV ∧ a_pat (a_wj k) = a_pat (a_wi k) ∧ ∀ d < 3, a_al (a_wi k) d = 2 * rtau (a_wb k) ∧ a_al (a_wj k) d = 4 * rtau (a_wb k) ∧ a_pof (a_wj k) d = a_pof (a_wi k) d
  --> f7 : ∀ k < a_nW + a_nK, (∀ m < a_r k, 0 < a_w k m) ∧ ∑ m ∈ range (a_r k), a_w k m < 1
  --> f8 : ∀ j < a_nJ, a_ci j < a_nP ∧ 0 < a_cw j ∧ 0 < a_al (a_ci j) 0 ∧ ∀ k < 3, a_al (a_ci j) k = a_al (a_ci j) 0
  --> f9 : ∀ j < a_nP, 0 ≤ a_kap j ∧ 0 < a_eps j
  --> f10 : a_nS ≤ a_M ∧ (∀ z < a_nS, ∀ l < rQ + 1, max (rbe l) 0 < a_ex (a_bc z)) ∧ (∀ z < a_nS, 0 ≤ a_U z) ∧ (psd a_nS fun z y => (if z = y then a_U z else 0) - a_U z * a_sg (a_ex (a_bc z)) (a_ex (a_bc y)) (a_bd z y) * a_U y) ∧ psd a_nS fun z y => (if z = y then a_U z else 0) - ∑ k ∈ range a_nK, a_O k z * a_O k y
  --> f12 : a_nV ≤ a_nP ∧ (∀ j < a_nV, a_job j j 0 0 0 = 1) ∧ ∀ j < a_nP, j < a_nV ∨ a_vm j = 0
  --> f13 : ∀ g < a_nG, a_gw g < a_nP ∧ 0 < a_go g ∧ a_job (a_g0 g) 0 0 (a_gw g) (a_glo g) = 1 ∧ (∀ a < a_nf g, a_fi g a < a_M ∧ 0 < 2 * a_ex (a_bc (a_fi g a)) + a_glo g) ∧ (∀ i < a_gn g, a_gi g i < a_nP ∧ a_job (a_gm g i) (a_gi g i) 0 (a_gw g) (a_gl2 g) = 1 ∧ ∀ j < i + 1, a_job (a_gl g i j) (a_gi g i) (a_gi g j) (a_gw g) (a_gl2 g) = 1) ∧ ∀ p < a_M, 0 < 2 * a_ex (a_bc p) + a_gl2 g
  --> f14 : 0 < a_th2 ∧ 0 ≤ a_th3 ∧ a_th1 + a_th2 + a_th3 ≤ 1 / 2 - 136 * reH
  --> f16 : psd a_M fun i j => (if i = j then 1 else 0) - if i < j then 0 else ↑(Numerics.fold i j) * ∑ p ∈ range (min (j + 1) a_M), a_X j p * a_XK i p
  --> f17 : psd a_M fun i j => (if i = j then 1 else 0) - if i < j then 0 else ↑(Numerics.fold i j) * ∑ p ∈ range (min (j + 1) a_M), a_L j p * a_LG i p
  --> f18 : psd a_nJ fun j l => (if j = l then a_th2 / (a_cw j * √(a_al (a_ci j) 0 / π) ^ 3) - a_Je j else 0) - if j < l then 0 else ↑(Numerics.fold j l) * (nrep (a_al (a_ci j) 0) (a_al (a_ci l) 0) (∑ k ∈ range 3, (a_ce (a_ci j) k - a_ce (a_ci l) k) ^ 2) - a_JJ j l)
  --> f19 : ∀ g < (a_nG + 6) / 7, ∀ h < min 7 (a_nG - g * 7), a_frame (g * 7 + h) = 1
  --> f20 : psd (a_M + a_M) fun i j => if i < a_M then if j < a_M then a_CC i j else a_CM i (j - a_M) else if j < a_M then a_CM j (i - a_M) else a_MM (i - a_M) (j - a_M)
  obtain ⟨root, node, leaf⟩ := f11
  --> root : ∀ q < rT + 4, q < a_nB ∧ a_tq q = q ∧ ∀ k < 3, a_lo q k ≤ -65536 ∧ 65536 ≤ a_hi q k
  --> node : ∀ b < a_nB, a_tl b = 0 ∨ b < a_tl b ∧ a_tl b + 1 < a_nB ∧ a_tq (a_tl b) = a_tq b ∧ a_tq (a_tl b + 1) = a_tq b ∧ ∀ k < 3, a_lo (a_tl b) k ≤ a_lo b k ∧ a_hi b k ≤ a_hi (a_tl b + 1) k ∧ (k = a_tx b ∧ a_lo (a_tl b + 1) k ≤ a_hi (a_tl b) k ∨ a_hi b k ≤ a_hi (a_tl b) k ∧ a_lo (a_tl b + 1) k ≤ a_lo b k)
  --> leaf : ∀ b < a_nB, a_tl b ≠ 0 ∨ (∀ k < 3, 0 < a_tn b k ∧ a_lo b k < a_hi b k) ∧ (∀ l < a_tL b, a_ti (a_to b + l) < a_nP) ∧ (∀ l < a_tL b - 1, a_ti (a_to b + l) < a_ti (a_to b + (l + 1))) ∧ a_blk b = 1
  obtain ⟨r1, r2, r3⟩ := root q hq
  --> r1 : q < a_nB;  r2 : a_tq q = q;  r3 : ∀ k < 3, a_lo q k ≤ -65536 ∧ 65536 ≤ a_hi q k
  rw [a_F, dot_congr fun j hj => a_G_eq hj x]
  --> ⊢ 0 ≤ dot a_nP (a_cf q) fun j => ge (a_al j) (a_ce j) (co x)
  refine box_all f1 (fun y hy => ?_) _
  --> y : ℕ → ℝ;  hy : ∀ k < 3, -65536 ≤ y k ∧ y k ≤ 65536
  --> ⊢ ∑ j ∈ range a_nP, |a_cf q j| * tailF (a_al j) (a_ce j) ≤ ∑ j ∈ range a_nP, a_cf q j * ge (a_al j) (a_ce j) y
  refine r2 ▸ tree_all (x := y) (fun q => a_tail q ≤ ∑ j ∈ range a_nP, a_cf q j * ge (a_al j) (a_ce j) y) (fun b hb l e => ?_) node q r1
    fun k hk => ⟨(r3 k hk).1.trans (hy k hk).1, (hy k hk).2.trans (r3 k hk).2⟩
  --> b : ℕ;  hb : b < a_nB;  l : a_tl b = 0;  e : ∀ k < 3, a_lo b k ≤ y k ∧ y k ≤ a_hi b k
  --> ⊢ a_tail (a_tq b) ≤ ∑ j ∈ range a_nP, a_cf (a_tq b) j * ge (a_al j) (a_ce j) y
  obtain ⟨a1, a2, a3, a4⟩ := (leaf b hb).resolve_left (not_not.2 l)
  --> a1 : ∀ k < 3, 0 < a_tn b k ∧ a_lo b k < a_hi b k;  a2 : ∀ l < a_tL b, a_ti (a_to b + l) < a_nP
  --> a3 : ∀ l < a_tL b - 1, a_ti (a_to b + l) < a_ti (a_to b + (l + 1));  a4 : a_blk b = 1
  exact block_le (ix := fun l => a_ti (a_to b + l)) (n := a_tn b) f1 a1 a2 a3
    (fun i hi j hj k hk => of_ite (of_ite a4 i hi j hj) k hk) e

theorem a_ipS {p q} (hp : p < a_M) (hq : q < a_M) : ip (a_χ p) (a_χ q) = a_S p q := ip_ga (add_pos (h.1 p hp) (h.1 q hq))

theorem a_ipc {p} (hp : p < a_M) (b) : ip (a_χ p) (comb a_M a_χ b) = ∑ q ∈ range a_M, a_S p q * b q := by
  rw [ip_comm, ip_comb (a_tχ h) (a_tχ h p hp).rapid, dot_congr fun q hq => (ip_comm _ _).trans (a_ipS h hp hq), dot_comm]; /-> ⊢ dot a_M (fun q => a_S p q) b = ∑ q ∈ range a_M, a_S p q * b q -/ rfl

theorem a_ipcc (a b) : ip (comb a_M a_χ a) (comb a_M a_χ b) = ∑ p ∈ range a_M, a p * ∑ q ∈ range a_M, a_S p q * b q := by
  rw [ip_comb (a_tχ h) (trial_comb (a_tχ h) b).rapid, dot_congr fun p hp => a_ipc h hp b]; /-> ⊢ (dot a_M a fun p => ∑ q ∈ range a_M, a_S p q * b q) = ∑ p ∈ range a_M, a p * ∑ q ∈ range a_M, a_S p q * b q -/ rfl

omit h in
theorem a_TA_eq (c p q : ℕ) : a_TA c p q = triA (a_ex (a_bc p)) (a_ex (a_bc q)) (a_la c) (a_bP p) (a_bP q) := by
  unfold a_TA
  --> ⊢ (if p < q then a_TA0 c q p else a_TA0 c p q) = triA (a_ex (a_bc p)) (a_ex (a_bc q)) (a_la c) (a_bP p) (a_bP q)
  split_ifs with l
  --> l : p < q  ⊢ a_TA0 c q p = triA (a_ex (a_bc p)) (a_ex (a_bc q)) (a_la c) (a_bP p) (a_bP q)
  · simp only [a_TA0, if_neg (not_lt.2 l.le), triA, a_pre, a_ies, a_es, a_pw, a_bqs, a_bq, sum3, add_comm (a_ex (a_bc q)) (a_ex (a_bc p))]
    congr 2; ring
  --> l : ¬p < q  ⊢ a_TA0 c p q = triA (a_ex (a_bc p)) (a_ex (a_bc q)) (a_la c) (a_bP p) (a_bP q)
  · simp only [a_TA0, if_neg l, triA, a_pre, a_ies, a_es, a_pw, a_bqs, a_bq, sum3]
    congr 2; ring

omit h in
theorem a_job_int {l i j k p q : ℕ} {b : ℝ} (e : a_job l i j k b = 1) (hi : i < a_nP) (hj : j < a_nP) (hk : k < a_nP)
    (hb : 0 < a_ex (a_bc p) + a_ex (a_bc q) + b) : HasI (fun x => a_G i x * a_G j x / a_G k x * (a_χ p x * a_χ q x))
      (a_TA (a_lc l) p q * a_TB (a_bc q) p l * a_TB (a_bc p) q l) := by
  obtain ⟨rfl, rfl, rfl, c0, c1, c2, le⟩ := of_ite e
  --> hi : a_lj l 0 < a_nP;  hj : a_lj l 1 < a_nP;  hk : a_lj l 2 < a_nP
  --> e : a_job l (a_lj l 0) (a_lj l 1) (a_lj l 2) b = 1;  c0 : a_cj (a_lc l) 0 = a_pc (a_lj l 0)
  --> c1 : a_cj (a_lc l) 1 = a_pc (a_lj l 1);  c2 : a_cj (a_lc l) 2 = a_pc (a_lj l 2)
  --> le : ∀ d < 3, b ≤ a_la (a_lc l) d
  --> ⊢ HasI (fun x => a_G (a_lj l 0) x * a_G (a_lj l 1) x / a_G (a_lj l 2) x * (a_χ p x * a_χ q x)) …
  rw [a_TA_eq]
  --> ⊢ HasI … (triA (a_ex (a_bc p)) (a_ex (a_bc q)) (a_la (a_lc l)) (a_bP p) (a_bP q) * a_TB (a_bc q) p l * a_TB (a_bc p) q l)
  refine HasI.cg (int_tri (a := a_ex (a_bc p)) (b := a_ex (a_bc q)) (α := a_la (a_lc l)) (β := a_lb l) (a_lg l) (a_bP p) (a_bP q)
    fun d hd => by linarith [le d hd]) fun x => congrArg (· * _) ?_
  --> x : Space
  --> ⊢ gn (a_la (a_lc l)) (a_lb l) (a_lg l) x = a_G (a_lj l 0) x * a_G (a_lj l 1) x / a_G (a_lj l 2) x
  simp only [a_G_eq hi, a_G_eq hj, a_G_eq hk, ge_gn, gn, ← exp_add, ← exp_sub, a_la, a_lb, a_lg, a_al, c0, c1, c2, sum3, Fin.sum_univ_three]
  congr 1; ring

theorem a_V_int : ∀ p < a_M, ∀ q < a_M, HasI (fun x => a_F a_vm x * (a_χ p x * a_χ q x)) (a_V p q) := by
  intro p hp q hq
  --> p : ℕ;  hp : p < a_M;  q : ℕ;  hq : q < a_M
  have g0 := a_G0 h
  --> g0 : ∀ (x : Space), a_G 0 x = 1
  obtain ⟨f0, f1, f2, f3, f4, f5, f6, f7, f8, f9, f10, f11, f12, f13, f14, f15, f16, f17, f18, f19, f20, -⟩ := h
  --> f0 : ∀ p < a_M, 0 < a_ex (a_bc p);  f1 : ∀ j < a_nP, ∀ k < 3, 0 ≤ a_al j k
  --> f2 : 0 < a_nP ∧ ∀ k < 3, a_al 0 k = 0
  --> f3 : ∀ A < 12, ∀ j < rN, a_ni A j < a_nP ∧ a_pat (a_ni A j) = A ∧ ∀ k < 3, a_al (a_ni A j) k = rb j ∧ a_pof (a_ni A j) k = 0
  --> f4 : ∀ A < 6, ∀ n < un (uty A), a_ui A n < a_nP ∧ a_pat (a_ui A n) = uat A ∧ ∀ k < 3, a_al (a_ui A n) k = pick k (ua (uty A) n) (ua (uty A) n) (ub (uty A) n) ∧ a_pof (a_ui A n) k = pick k 0 0 (uz (uty A) n)
  --> f5 : ∀ t < rT, 0 ≤ a_lw t ∧ ∀ a < a_ln t, a_li t a < a_nP ∧ ∀ k < 3, a_al (a_li t a) k = rtau t
  --> f6 : ∀ k < a_nW, a_wi k < a_nP ∧ a_wj k < a_nP ∧ a_wb k < rT ∧ 0 ≤ a_wo k ∧ 0 < a_eta k ∧ a_wi k < a_nV ∧ a_pat (a_wj k) = a_pat (a_wi k) ∧ ∀ d < 3, a_al (a_wi k) d = 2 * rtau (a_wb k) ∧ a_al (a_wj k) d = 4 * rtau (a_wb k) ∧ a_pof (a_wj k) d = a_pof (a_wi k) d
  --> f7 : ∀ k < a_nW + a_nK, (∀ m < a_r k, 0 < a_w k m) ∧ ∑ m ∈ range (a_r k), a_w k m < 1
  --> f8 : ∀ j < a_nJ, a_ci j < a_nP ∧ 0 < a_cw j ∧ 0 < a_al (a_ci j) 0 ∧ ∀ k < 3, a_al (a_ci j) k = a_al (a_ci j) 0
  --> f9 : ∀ j < a_nP, 0 ≤ a_kap j ∧ 0 < a_eps j
  --> f10 : a_nS ≤ a_M ∧ (∀ z < a_nS, ∀ l < rQ + 1, max (rbe l) 0 < a_ex (a_bc z)) ∧ (∀ z < a_nS, 0 ≤ a_U z) ∧ (psd a_nS fun z y => (if z = y then a_U z else 0) - a_U z * a_sg (a_ex (a_bc z)) (a_ex (a_bc y)) (a_bd z y) * a_U y) ∧ psd a_nS fun z y => (if z = y then a_U z else 0) - ∑ k ∈ range a_nK, a_O k z * a_O k y
  --> f12 : a_nV ≤ a_nP ∧ (∀ j < a_nV, a_job j j 0 0 0 = 1) ∧ ∀ j < a_nP, j < a_nV ∨ a_vm j = 0
  --> f13 : ∀ g < a_nG, a_gw g < a_nP ∧ 0 < a_go g ∧ a_job (a_g0 g) 0 0 (a_gw g) (a_glo g) = 1 ∧ (∀ a < a_nf g, a_fi g a < a_M ∧ 0 < 2 * a_ex (a_bc (a_fi g a)) + a_glo g) ∧ (∀ i < a_gn g, a_gi g i < a_nP ∧ a_job (a_gm g i) (a_gi g i) 0 (a_gw g) (a_gl2 g) = 1 ∧ ∀ j < i + 1, a_job (a_gl g i j) (a_gi g i) (a_gi g j) (a_gw g) (a_gl2 g) = 1) ∧ ∀ p < a_M, 0 < 2 * a_ex (a_bc p) + a_gl2 g
  --> f14 : 0 < a_th2 ∧ 0 ≤ a_th3 ∧ a_th1 + a_th2 + a_th3 ≤ 1 / 2 - 136 * reH
  --> f16 : psd a_M fun i j => (if i = j then 1 else 0) - if i < j then 0 else ↑(Numerics.fold i j) * ∑ p ∈ range (min (j + 1) a_M), a_X j p * a_XK i p
  --> f17 : psd a_M fun i j => (if i = j then 1 else 0) - if i < j then 0 else ↑(Numerics.fold i j) * ∑ p ∈ range (min (j + 1) a_M), a_L j p * a_LG i p
  --> f18 : psd a_nJ fun j l => (if j = l then a_th2 / (a_cw j * √(a_al (a_ci j) 0 / π) ^ 3) - a_Je j else 0) - if j < l then 0 else ↑(Numerics.fold j l) * (nrep (a_al (a_ci j) 0) (a_al (a_ci l) 0) (∑ k ∈ range 3, (a_ce (a_ci j) k - a_ce (a_ci l) k) ^ 2) - a_JJ j l)
  --> f19 : ∀ g < (a_nG + 6) / 7, ∀ h < min 7 (a_nG - g * 7), a_frame (g * 7 + h) = 1
  --> f20 : psd (a_M + a_M) fun i j => if i < a_M then if j < a_M then a_CC i j else a_CM i (j - a_M) else if j < a_M then a_CM j (i - a_M) else a_MM (i - a_M) (j - a_M)
  refine (HasI.sum fun j hj => (a_job_int (f12.2.1 j hj) (hj.trans_le f12.1) f2.1 f2.1
    (by linarith [f0 p hp, f0 q hq])).mul (a_vm j)).cg fun x => ?_
  --> x : Space
  --> ⊢ ∑ p_1 ∈ range a_nV, a_vm p_1 * (a_G p_1 x * a_G 0 x / a_G 0 x * (a_χ p x * a_χ q x)) = a_F a_vm x * (a_χ p x * a_χ q x)
  rw [a_F, dot, sum_mul, ← sum_subset (range_subset_range.2 f12.1) fun j a b => by
    --> j : ℕ;  a : j ∈ range a_nP;  b : j ∉ range a_nV  ⊢ a_vm j * a_G j x * (a_χ p x * a_χ q x) = 0
    simp [(f12.2.2 j (mem_range.1 a)).resolve_left (mt mem_range.2 b)]]
  --> ⊢ … = ∑ x_1 ∈ range a_nV, a_vm x_1 * a_G x_1 x * (a_χ p x * a_χ q x)
  exact sum_congr rfl fun j _ => by rw [g0]; /-> j : ℕ;  x✝ : j ∈ range a_nV  ⊢ a_vm j * (a_G j x * 1 / 1 * (a_χ p x * a_χ q x)) = a_vm j * a_G j x * (a_χ p x * a_χ q x) -/ ring

theorem a_compl {w} (tw : Trial w) (ow : ∀ p < a_M, kf (a_χ p) w = -ip (a_σ p) w) :
    ∑ j ∈ range a_nJ, a_cw j * ∫ x, a_G (a_ci j) x * w x ^ 2 ≤ (a_th1 + a_th2) * kf w w ∧
    ∑ i ∈ range a_M, dot a_M (tri a_L i) (fun p => ip (a_χ p) w) ^ 2 ≤ kf w w := by
  have tχ := a_tχ h
  --> tχ : ∀ p < a_M, Trial (a_χ p)
  have tG := a_tG h
  --> tG : ∀ (j : ℕ), Tempered (a_G j)
  have g0 := a_G0 h
  --> g0 : ∀ (x : Space), a_G 0 x = 1
  have p3 := a_pos h (q := 3) (by omega)
  --> p3 : ∀ (x : Space), 0 ≤ a_F (a_cf 3) x
  have hS (p hp q hq) := a_ipS h (p := p) (q := q) hp hq
  --> hS : ∀ p < a_M, ∀ q < a_M, ip (a_χ p) (a_χ q) = a_S p q
  have hZ (p) (hp : p < a_M) (i) : ip (a_χ p) (a_ζ i) = a_ZS p i := a_ipc h hp _
  obtain ⟨f0, f1, f2, f3, f4, f5, f6, f7, f8, f9, f10, f11, f12, f13, f14, f15, f16, f17, f18, f19, f20, -⟩ := h
  --> f0 : ∀ p < a_M, 0 < a_ex (a_bc p);  f1 : ∀ j < a_nP, ∀ k < 3, 0 ≤ a_al j k
  --> f2 : 0 < a_nP ∧ ∀ k < 3, a_al 0 k = 0
  --> f3 : ∀ A < 12, ∀ j < rN, a_ni A j < a_nP ∧ a_pat (a_ni A j) = A ∧ ∀ k < 3, a_al (a_ni A j) k = rb j ∧ a_pof (a_ni A j) k = 0
  --> f4 : ∀ A < 6, ∀ n < un (uty A), a_ui A n < a_nP ∧ a_pat (a_ui A n) = uat A ∧ ∀ k < 3, a_al (a_ui A n) k = pick k (ua (uty A) n) (ua (uty A) n) (ub (uty A) n) ∧ a_pof (a_ui A n) k = pick k 0 0 (uz (uty A) n)
  --> f5 : ∀ t < rT, 0 ≤ a_lw t ∧ ∀ a < a_ln t, a_li t a < a_nP ∧ ∀ k < 3, a_al (a_li t a) k = rtau t
  --> f6 : ∀ k < a_nW, a_wi k < a_nP ∧ a_wj k < a_nP ∧ a_wb k < rT ∧ 0 ≤ a_wo k ∧ 0 < a_eta k ∧ a_wi k < a_nV ∧ a_pat (a_wj k) = a_pat (a_wi k) ∧ ∀ d < 3, a_al (a_wi k) d = 2 * rtau (a_wb k) ∧ a_al (a_wj k) d = 4 * rtau (a_wb k) ∧ a_pof (a_wj k) d = a_pof (a_wi k) d
  --> f7 : ∀ k < a_nW + a_nK, (∀ m < a_r k, 0 < a_w k m) ∧ ∑ m ∈ range (a_r k), a_w k m < 1
  --> f8 : ∀ j < a_nJ, a_ci j < a_nP ∧ 0 < a_cw j ∧ 0 < a_al (a_ci j) 0 ∧ ∀ k < 3, a_al (a_ci j) k = a_al (a_ci j) 0
  --> f9 : ∀ j < a_nP, 0 ≤ a_kap j ∧ 0 < a_eps j
  --> f10 : a_nS ≤ a_M ∧ (∀ z < a_nS, ∀ l < rQ + 1, max (rbe l) 0 < a_ex (a_bc z)) ∧ (∀ z < a_nS, 0 ≤ a_U z) ∧ (psd a_nS fun z y => (if z = y then a_U z else 0) - a_U z * a_sg (a_ex (a_bc z)) (a_ex (a_bc y)) (a_bd z y) * a_U y) ∧ psd a_nS fun z y => (if z = y then a_U z else 0) - ∑ k ∈ range a_nK, a_O k z * a_O k y
  --> f12 : a_nV ≤ a_nP ∧ (∀ j < a_nV, a_job j j 0 0 0 = 1) ∧ ∀ j < a_nP, j < a_nV ∨ a_vm j = 0
  --> f13 : ∀ g < a_nG, a_gw g < a_nP ∧ 0 < a_go g ∧ a_job (a_g0 g) 0 0 (a_gw g) (a_glo g) = 1 ∧ (∀ a < a_nf g, a_fi g a < a_M ∧ 0 < 2 * a_ex (a_bc (a_fi g a)) + a_glo g) ∧ (∀ i < a_gn g, a_gi g i < a_nP ∧ a_job (a_gm g i) (a_gi g i) 0 (a_gw g) (a_gl2 g) = 1 ∧ ∀ j < i + 1, a_job (a_gl g i j) (a_gi g i) (a_gi g j) (a_gw g) (a_gl2 g) = 1) ∧ ∀ p < a_M, 0 < 2 * a_ex (a_bc p) + a_gl2 g
  --> f14 : 0 < a_th2 ∧ 0 ≤ a_th3 ∧ a_th1 + a_th2 + a_th3 ≤ 1 / 2 - 136 * reH
  --> f16 : psd a_M fun i j => (if i = j then 1 else 0) - if i < j then 0 else ↑(Numerics.fold i j) * ∑ p ∈ range (min (j + 1) a_M), a_X j p * a_XK i p
  --> f17 : psd a_M fun i j => (if i = j then 1 else 0) - if i < j then 0 else ↑(Numerics.fold i j) * ∑ p ∈ range (min (j + 1) a_M), a_L j p * a_LG i p
  --> f18 : psd a_nJ fun j l => (if j = l then a_th2 / (a_cw j * √(a_al (a_ci j) 0 / π) ^ 3) - a_Je j else 0) - if j < l then 0 else ↑(Numerics.fold j l) * (nrep (a_al (a_ci j) 0) (a_al (a_ci l) 0) (∑ k ∈ range 3, (a_ce (a_ci j) k - a_ce (a_ci l) k) ^ 2) - a_JJ j l)
  --> f19 : ∀ g < (a_nG + 6) / 7, ∀ h < min 7 (a_nG - g * 7), a_frame (g * 7 + h) = 1
  --> f20 : psd (a_M + a_M) fun i j => if i < a_M then if j < a_M then a_CC i j else a_CM i (j - a_M) else if j < a_M then a_CM j (i - a_M) else a_MM (i - a_M) (j - a_M)
  have tζ : ∀ i < a_nZ, Trial (a_ζ i) := fun _ _ => trial_comb tχ _
  have tσ : ∀ p < a_M, Trial (a_σ p) := fun _ _ => trial_comb tζ _
  have hK : ∀ p < a_M, ∀ q < a_M, kf (a_χ p) (a_χ q) + ip (a_σ p) (a_χ q) + ip (a_χ p) (a_σ q) + cD (a_σ p) (a_σ q) = a_KA p q := by
    intro p hp q hq
    --> p : ℕ;  hp : p < a_M;  q : ℕ;  hq : q < a_M
    have e1 : kf (a_χ p) (a_χ q) = a_K p q := kf_ga (f0 p hp) (f0 q hq)
    have e2 {p} (hp : p < a_M) (q) : ip (a_χ p) (a_σ q) = dot a_nZ (a_ZS q) (a_ZS p) := by
      rw [a_σ, bi_ip.right tζ (tχ p hp)]; /-> ⊢ (dot a_nZ (a_ZS q) fun p_1 => ip (a_χ p) (a_ζ p_1)) = dot a_nZ (a_ZS q) (a_ZS p) -/ simp only [hZ p hp]
    have e3 : cD (a_σ p) (a_σ q) = dot a_nZ (a_ZS p) fun i => dot a_nZ (a_ZS q) (a_ZZ i) :=
      (bi_cD.left tζ (tσ q hq) _).trans <| dot_congr fun i hi => (bi_cD.right tζ (tζ i hi) _).trans <| dot_congr fun k hk =>
        (bi_cD.left tχ (tζ k hk) _).trans <| dot_congr (c := (a_GZ · k)) fun j hj => (bi_cD.right tχ (tχ j hj) _).trans <|
          dot_congr (c := a_Ga j) fun l hl => congrArg (· / (4 * π)) (rep_soft (f0 j hj) (f0 l hl) _ _)
    rw [e1, ip_comm, e2 hp, e2 hq, e3, dot_comm (a := a_ZS q) (b := a_ZS p)]
    --> ⊢ (a_K p q + dot a_nZ (a_ZS p) (a_ZS q) + dot a_nZ (a_ZS p) (a_ZS q) + dot a_nZ (a_ZS p) fun i => dot a_nZ (a_ZS q) (a_ZZ i)) = a_KA p q
    simp only [a_KA, a_ZY, dot, mul_add, sum_add_distrib]; /-> ⊢ a_K p q + ∑ p_1 ∈ range a_nZ, a_ZS p p_1 * a_ZS q p_1 + ∑ p_1 ∈ range a_nZ, a_ZS p p_1 * a_ZS q p_1 + ∑ p_1 ∈ range a_nZ, a_ZS p p_1 * ∑ p ∈ range a_nZ, a_ZS q p * a_ZZ p_1 p = a_K p q + (∑ p_1 ∈ range a_nZ, a_ZS p p_1 * a_ZS q p_1 + ∑ p_1 ∈ range a_nZ, a_ZS p p_1 * a_ZS q p_1 + ∑ p_1 ∈ range a_nZ, a_ZS p p_1 * ∑ p ∈ range a_nZ, a_ZS q p * a_ZZ p_1 p) -/ ring
  have hD {a : ℝ} (ha : 0 < a) (P p) : cD (ga a P) (a_σ p) =
      dot a_nZ (a_ZS p) fun i => dot a_M (a_Z i) fun q => nrep a (a_ex (a_bc q)) (dd P (a_bP q)) :=
    (bi_cD.right tζ (trial_ga ha P) _).trans <| dot_congr fun i _ => (bi_cD.right tχ (trial_ga ha P) _).trans <|
      dot_congr fun l hl => congrArg (· / (4 * π)) (rep_soft ha (f0 l hl) _ _)
  have fr : Frame a_M a_X a_KA := f16
  constructor
  --> ⊢ ∑ j ∈ range a_nJ, a_cw j * ∫ (x : Space), a_G (a_ci j) x * w x ^ 2 ≤ (a_th1 + a_th2) * kf w w
  · let f (j) := ga (a_al (a_ci j) 0) (a_ce (a_ci j))
    let d (j) := a_cw j * √(a_al (a_ci j) 0 / π) ^ 3
    have pa (j hj) := (f8 j hj).2.2.1
    --> pa : ∀ j < a_nJ, 0 < a_al (a_ci j) 0
    have tf (j hj) : Trial (f j) := trial_ga (pa j hj) _
    have hΓ (j) (hj : j < a_nJ) (k) (hk : k < a_nJ) : (∫ x, ∫ y, f j x * f k y / ‖x - y‖) / (4 * π) =
        nrep (a_al (a_ci j) 0) (a_al (a_ci k) 0) (dd (a_ce (a_ci j)) (a_ce (a_ci k))) :=
      congrArg (· / (4 * π)) (rep_soft (pa j hj) (pa k hk) _ _)
    have du := dual_perp (O := a_JO) tχ tσ hK tw ow fr tf
      (fun j hj p hp => congrArg₂ (· + ·) (ip_ga (add_pos (pa j hj) (f0 p hp))) (hD (pa j hj) _ p)) hΓ
      fun j => d j * ip (f j) w / a_th2
    --> du : ((2 * dot a_nJ (fun j => d j * ip (f j) w / a_th2) fun j => ip (f j) w) - bil a_nJ (fun j k => nrep (a_al (a_ci j) 0) (a_al (a_ci k) 0) (dd (a_ce (a_ci j)) (a_ce (a_ci k))) - ∑ i ∈ range a_M, (∑ p ∈ range (min (i + 1) a_M), a_X i p * a_JO j p) * ∑ p ∈ range (min (i + 1) a_M), a_X i p * a_JO k p) (fun j => d j * ip (f j) w / a_th2) fun j => d j * ip (f j) w / a_th2) ≤ kf w w
    have ps := (quad_le f18 fun j => d j * ip (f j) w / a_th2).trans_eq (quad_diagonal _ _)
    --> ps : (quad a_nJ (fun i j => if i < j then 0 else ↑(Numerics.fold i j) * (nrep (a_al (a_ci i) 0) (a_al (a_ci j) 0) (∑ k ∈ range 3, (a_ce (a_ci i) k - a_ce (a_ci j) k) ^ 2) - a_JJ i j)) fun j => d j * ip (f j) w / a_th2) ≤ ∑ i ∈ range a_nJ, (a_th2 / (a_cw i * √(a_al (a_ci i) 0 / π) ^ 3) - a_Je i) * (d i * ip (f i) w / a_th2) ^ 2
    change bil a_nJ (lowT fun j k => nrep (a_al (a_ci j) 0) (a_al (a_ci k) 0) (dd (a_ce (a_ci j)) (a_ce (a_ci k))) - a_JJ j k) _ _ ≤ _ at ps
    --> ps : (bil a_nJ (lowT fun j k => nrep (a_al (a_ci j) 0) (a_al (a_ci k) 0) (dd (a_ce (a_ci j)) (a_ce (a_ci k))) - a_JJ j k) (fun j => d j * ip (f j) w / a_th2) fun j => d j * ip (f j) w / a_th2) ≤ …
    rw [bil_lowT fun j hj k hk => congrArg₂ (· - ·) ((hΓ j hj k hk).symm.trans ((bi_cD.comm (tf j hj) (tf k hk)).trans (hΓ k hk j hj)))
      (by simp only [a_JJ, mul_comm (a_JN j _)]; ring), bil_sub] at ps
    --> ps : ((bil a_nJ (fun j k => …) (fun j => d j * ip (f j) w / a_th2) fun j => d j * ip (f j) w / a_th2) - bil a_nJ a_JJ (fun j => d j * ip (f j) w / a_th2) fun j => d j * ip (f j) w / a_th2) ≤ …
    have gr : bil a_nJ a_JJ _ _ ≤ _ + ∑ j ∈ range a_nJ, a_Je j * (d j * ip (f j) w / a_th2) ^ 2 :=
      gram_round (n := a_nJ) (M := a_M) a_JX a_JN a_Js fun j => d j * ip (f j) w / a_th2
    --> gr : (bil a_nJ a_JJ (fun j => d j * ip (f j) w / a_th2) fun j => d j * ip (f j) w / a_th2) ≤ (bil a_nJ (fun j l => ∑ i ∈ range a_M, a_JX j i * a_JX l i) (fun j => d j * ip (f j) w / a_th2) fun j => d j * ip (f j) w / a_th2) + ∑ j ∈ range a_nJ, a_Je j * (d j * ip (f j) w / a_th2) ^ 2
    simp only [a_JX] at gr
    --> gr : … ≤ (bil a_nJ (fun j l => ∑ i ∈ range a_M, (∑ p ∈ range (min (i + 1) a_M), a_X i p * a_JO j p) * ∑ p ∈ range (min (i + 1) a_M), a_X i p * a_JO l p) (fun j => d j * ip (f j) w / a_th2) fun j => d j * ip (f j) w / a_th2) + …
    simp only [sub_mul, sum_sub_distrib] at ps
    --> ps : … ≤ ∑ x ∈ range a_nJ, a_th2 / (a_cw x * √(a_al (a_ci x) 0 / π) ^ 3) * (d x * ip (f x) w / a_th2) ^ 2 - ∑ x ∈ range a_nJ, a_Je x * (d x * ip (f x) w / a_th2) ^ 2
    rw [bil_sub] at du
    --> du : … - ((bil a_nJ (fun j k => …) (fun j => d j * ip (f j) w / a_th2) fun j => d j * ip (f j) w / a_th2) - bil a_nJ (fun j k => …) (fun j => d j * ip (f j) w / a_th2) fun j => d j * ip (f j) w / a_th2) ≤ kf w w
    have du : 2 * dot a_nJ (fun j => d j * ip (f j) w / a_th2) (fun j => ip (f j) w) -
      ∑ j ∈ range a_nJ, a_th2 / (a_cw j * √(a_al (a_ci j) 0 / π) ^ 3) * (d j * ip (f j) w / a_th2) ^ 2 ≤ kf w w := by linarith
    have t0 := f14.1
    --> t0 : 0 < a_th2
    have a : ∑ j ∈ range a_nJ, d j * ip (f j) w ^ 2 ≤ a_th2 * kf w w := by
      refine le_trans (le_of_eq ?_) (mul_le_mul_of_nonneg_left du t0.le)
      --> ⊢ … = a_th2 * ((2 * dot a_nJ (fun j => d j * ip (f j) w / a_th2) fun j => ip (f j) w) - ∑ j ∈ range a_nJ, a_th2 / (a_cw j * √(a_al (a_ci j) 0 / π) ^ 3) * (d j * ip (f j) w / a_th2) ^ 2)
      rw [dot, mul_sum, ← sum_sub_distrib, mul_sum]
      --> ⊢ … = ∑ i ∈ range a_nJ, a_th2 * (2 * (d i * ip (f i) w / a_th2 * ip (f i) w) - a_th2 / (a_cw i * √(a_al (a_ci i) 0 / π) ^ 3) * (d i * ip (f i) w / a_th2) ^ 2)
      refine sum_congr rfl fun j hj => ?_
      --> j : ℕ;  hj : j ∈ range a_nJ
      --> ⊢ d j * ip (f j) w ^ 2 = a_th2 * (2 * (d j * ip (f j) w / a_th2 * ip (f j) w) - a_th2 / (a_cw j * √(a_al (a_ci j) 0 / π) ^ 3) * (d j * ip (f j) w / a_th2) ^ 2)
      have := pa j (mem_range.1 hj)
      --> this : 0 < a_al (a_ci j) 0
      have := (f8 j (mem_range.1 hj)).2.1
      --> this : 0 < a_cw j
      simp only [d]; field_simp; /-> ⊢ ip (f j) w ^ 2 = ip (f j) w ^ 2 * (2 - 1) -/ ring
    have b : ∑ j ∈ range a_nJ, a_cw j / (2 * a_al (a_ci j) 0) * ∫ x, a_G (a_ci j) x * gradSq w x ≤ a_th1 * kf w w := by
      rw [kf_self tw]
      --> ⊢ … ≤ a_th1 * ∫ (x : Space), gradSq w x
      have ig {g} (t : Tempered g) : Integrable fun x => g x * gradSq w x := by unfold gradSq; /-> ⊢ Integrable (fun x => g x * ∑ k, pd (unit k) w x ^ 2) volume -/ fun_prop
      refine (HasI.sum fun j _ => (hasI (ig (tG _))).mul _).le ((hasI (by unfold gradSq; fun_prop)).mul _) fun x => ?_
      --> x : Space
      --> ⊢ ∑ p ∈ range a_nJ, a_cw p / (2 * a_al (a_ci p) 0) * (a_G (a_ci p) x * gradSq w x) ≤ a_th1 * gradSq w x
      have := p3 x
      --> this : 0 ≤ a_F (a_cf 3) x
      unfold a_F a_cf at this
      simp only [Nat.reduceEqDiff, if_true, if_false, dot_sub, dot_sum, a_one, g0] at this
      --> this : 0 ≤ a_th1 * 1 - ∑ x_1 ∈ range a_nJ, a_cw x_1 / (2 * a_al (a_ci x_1) 0) * a_G (a_ci x_1) x
      simp only [← mul_assoc, ← sum_mul]
      --> ⊢ (∑ i ∈ range a_nJ, a_cw i / (2 * a_al (a_ci i) 0) * a_G (a_ci i) x) * gradSq w x ≤ a_th1 * gradSq w x
      exact mul_le_mul_of_nonneg_right (by linarith) (by unfold gradSq; /-> ⊢ 0 ≤ ∑ k, pd (unit k) w x ^ 2 -/ positivity)
    rw [add_mul]
    --> ⊢ ∑ j ∈ range a_nJ, a_cw j * ∫ (x : Space), a_G (a_ci j) x * w x ^ 2 ≤ a_th1 * kf w w + a_th2 * kf w w
    refine le_trans ?_ (add_le_add b a)
    --> ⊢ … ≤ (∑ j ∈ range a_nJ, a_cw j / (2 * a_al (a_ci j) 0) * ∫ (x : Space), a_G (a_ci j) x * gradSq w x) + ∑ j ∈ range a_nJ, d j * ip (f j) w ^ 2
    rw [← sum_add_distrib]
    --> ⊢ … ≤ ∑ x ∈ range a_nJ, ((a_cw x / (2 * a_al (a_ci x) 0) * ∫ (x_1 : Space), a_G (a_ci x) x_1 * gradSq w x_1) + d x * ip (f x) w ^ 2)
    refine sum_le_sum fun j hj => ?_
    --> j : ℕ;  hj : j ∈ range a_nJ
    --> ⊢ … ≤ (a_cw j / (2 * a_al (a_ci j) 0) * ∫ (x : Space), a_G (a_ci j) x * gradSq w x) + d j * ip (f j) w ^ 2
    obtain ⟨j1, j2, j3, j4⟩ := f8 j (mem_range.1 hj)
    --> j1 : a_ci j < a_nP;  j2 : 0 < a_cw j;  j3 : 0 < a_al (a_ci j) 0
    --> j4 : ∀ k < 3, a_al (a_ci j) k = a_al (a_ci j) 0
    simp only [a_G_eq j1, ge_ga (P := a_ce (a_ci j)) fun k hk => ⟨j4 k hk, rfl⟩, d, f]
    --> ⊢ a_cw j * ∫ (x : Space), ga (a_al (a_ci j) 0) (a_ce (a_ci j)) x * w x ^ 2 ≤ (a_cw j / (2 * a_al (a_ci j) 0) * ∫ (x : Space), ga (a_al (a_ci j) 0) (a_ce (a_ci j)) x * gradSq w x) + a_cw j * √(a_al (a_ci j) 0 / π) ^ 3 * ip (ga (a_al (a_ci j) 0) (a_ce (a_ci j))) w ^ 2
    linear_combination a_cw j * poincare_ga (P := a_ce (a_ci j)) j3 tw
  --> ⊢ ∑ i ∈ range a_M, (dot a_M (tri a_L i) fun p => ip (a_χ p) w) ^ 2 ≤ kf w w
  · have hΓ (j) (hj : j < a_M) (k) (hk : k < a_M) : (∫ x, ∫ y, a_χ j x * a_χ k y / ‖x - y‖) / (4 * π) =
        nrep (a_ex (a_bc j)) (a_ex (a_bc k)) (a_bd j k) := congrArg (· / (4 * π)) (rep_soft (f0 j hj) (f0 k hk) _ _)
    obtain ⟨ξ, -, le⟩ := Frame.le (n := a_M) (X := a_L) (A := a_Gp) f17 (rep_symm tχ hΓ) fun p => ip (a_χ p) w
    --> ξ : ℕ → ℝ
    --> le : ∑ i ∈ range a_M, (dot a_M (tri a_L i) fun p => ip (a_χ p) w) ^ 2 ≤ (2 * dot a_M ξ fun p => ip (a_χ p) w) - bil a_M a_Gp ξ ξ
    exact le.trans (dual_perp (O := a_OB) tχ tσ hK tw ow fr tχ (fun j hj p hp => congrArg₂ (· + ·) (hS j hj p hp) (hD (f0 j hj) _ p)) hΓ ξ)

theorem a_group {w} (tw : Trial w) {c m : ℕ → ℝ} (hy : ∀ p < a_M, ip (a_χ p) w = m p - dot a_M (a_S · p) c) {g} (hg : g < a_nG) :
    1 / a_go g * (∑ i ∈ range (a_nf g), dot a_M (a_E g · i) c ^ 2 - bil a_M (lowT (a_GA g)) c c) +
      2 / a_go g * ∑ i ∈ range (a_nf g), dot a_M (a_E g · i) c * dot a_M (a_Xs g · i) m +
      1 / a_go g * ∑ i ∈ range (a_nf g), dot a_M (a_Xs g · i) m ^ 2 ≤
      2 * (∫ x, (∑ i ∈ range (a_gn g), a_gc g i * a_G (a_gi g i) x) * (comb a_M a_χ c x * w x)) + a_go g * ∫ x, a_G (a_gw g) x * w x ^ 2 := by
  have tχ := a_tχ h
  --> tχ : ∀ p < a_M, Trial (a_χ p)
  have tG := a_tG h
  --> tG : ∀ (j : ℕ), Tempered (a_G j)
  have g0 := a_G0 h
  --> g0 : ∀ (x : Space), a_G 0 x = 1
  obtain ⟨f0, f1, f2, f3, f4, f5, f6, f7, f8, f9, f10, f11, f12, f13, f14, f15, f16, f17, f18, f19, f20, -⟩ := h
  --> f0 : ∀ p < a_M, 0 < a_ex (a_bc p);  f1 : ∀ j < a_nP, ∀ k < 3, 0 ≤ a_al j k
  --> f2 : 0 < a_nP ∧ ∀ k < 3, a_al 0 k = 0
  --> f3 : ∀ A < 12, ∀ j < rN, a_ni A j < a_nP ∧ a_pat (a_ni A j) = A ∧ ∀ k < 3, a_al (a_ni A j) k = rb j ∧ a_pof (a_ni A j) k = 0
  --> f4 : ∀ A < 6, ∀ n < un (uty A), a_ui A n < a_nP ∧ a_pat (a_ui A n) = uat A ∧ ∀ k < 3, a_al (a_ui A n) k = pick k (ua (uty A) n) (ua (uty A) n) (ub (uty A) n) ∧ a_pof (a_ui A n) k = pick k 0 0 (uz (uty A) n)
  --> f5 : ∀ t < rT, 0 ≤ a_lw t ∧ ∀ a < a_ln t, a_li t a < a_nP ∧ ∀ k < 3, a_al (a_li t a) k = rtau t
  --> f6 : ∀ k < a_nW, a_wi k < a_nP ∧ a_wj k < a_nP ∧ a_wb k < rT ∧ 0 ≤ a_wo k ∧ 0 < a_eta k ∧ a_wi k < a_nV ∧ a_pat (a_wj k) = a_pat (a_wi k) ∧ ∀ d < 3, a_al (a_wi k) d = 2 * rtau (a_wb k) ∧ a_al (a_wj k) d = 4 * rtau (a_wb k) ∧ a_pof (a_wj k) d = a_pof (a_wi k) d
  --> f7 : ∀ k < a_nW + a_nK, (∀ m < a_r k, 0 < a_w k m) ∧ ∑ m ∈ range (a_r k), a_w k m < 1
  --> f8 : ∀ j < a_nJ, a_ci j < a_nP ∧ 0 < a_cw j ∧ 0 < a_al (a_ci j) 0 ∧ ∀ k < 3, a_al (a_ci j) k = a_al (a_ci j) 0
  --> f9 : ∀ j < a_nP, 0 ≤ a_kap j ∧ 0 < a_eps j
  --> f10 : a_nS ≤ a_M ∧ (∀ z < a_nS, ∀ l < rQ + 1, max (rbe l) 0 < a_ex (a_bc z)) ∧ (∀ z < a_nS, 0 ≤ a_U z) ∧ (psd a_nS fun z y => (if z = y then a_U z else 0) - a_U z * a_sg (a_ex (a_bc z)) (a_ex (a_bc y)) (a_bd z y) * a_U y) ∧ psd a_nS fun z y => (if z = y then a_U z else 0) - ∑ k ∈ range a_nK, a_O k z * a_O k y
  --> f12 : a_nV ≤ a_nP ∧ (∀ j < a_nV, a_job j j 0 0 0 = 1) ∧ ∀ j < a_nP, j < a_nV ∨ a_vm j = 0
  --> f13 : ∀ g < a_nG, a_gw g < a_nP ∧ 0 < a_go g ∧ a_job (a_g0 g) 0 0 (a_gw g) (a_glo g) = 1 ∧ (∀ a < a_nf g, a_fi g a < a_M ∧ 0 < 2 * a_ex (a_bc (a_fi g a)) + a_glo g) ∧ (∀ i < a_gn g, a_gi g i < a_nP ∧ a_job (a_gm g i) (a_gi g i) 0 (a_gw g) (a_gl2 g) = 1 ∧ ∀ j < i + 1, a_job (a_gl g i j) (a_gi g i) (a_gi g j) (a_gw g) (a_gl2 g) = 1) ∧ ∀ p < a_M, 0 < 2 * a_ex (a_bc p) + a_gl2 g
  --> f14 : 0 < a_th2 ∧ 0 ≤ a_th3 ∧ a_th1 + a_th2 + a_th3 ≤ 1 / 2 - 136 * reH
  --> f16 : psd a_M fun i j => (if i = j then 1 else 0) - if i < j then 0 else ↑(Numerics.fold i j) * ∑ p ∈ range (min (j + 1) a_M), a_X j p * a_XK i p
  --> f17 : psd a_M fun i j => (if i = j then 1 else 0) - if i < j then 0 else ↑(Numerics.fold i j) * ∑ p ∈ range (min (j + 1) a_M), a_L j p * a_LG i p
  --> f18 : psd a_nJ fun j l => (if j = l then a_th2 / (a_cw j * √(a_al (a_ci j) 0 / π) ^ 3) - a_Je j else 0) - if j < l then 0 else ↑(Numerics.fold j l) * (nrep (a_al (a_ci j) 0) (a_al (a_ci l) 0) (∑ k ∈ range 3, (a_ce (a_ci j) k - a_ce (a_ci l) k) ^ 2) - a_JJ j l)
  --> f19 : ∀ g < (a_nG + 6) / 7, ∀ h < min 7 (a_nG - g * 7), a_frame (g * 7 + h) = 1
  --> f20 : psd (a_M + a_M) fun i j => if i < a_M then if j < a_M then a_CC i j else a_CM i (j - a_M) else if j < a_M then a_CM j (i - a_M) else a_MM (i - a_M) (j - a_M)
  obtain ⟨g1, g2, g3, g4, g5, g6⟩ := f13 g hg
  --> g1 : a_gw g < a_nP;  g2 : 0 < a_go g;  g3 : a_job (a_g0 g) 0 0 (a_gw g) (a_glo g) = 1
  --> g4 : ∀ a < a_nf g, a_fi g a < a_M ∧ 0 < 2 * a_ex (a_bc (a_fi g a)) + a_glo g
  --> g5 : ∀ i < a_gn g, a_gi g i < a_nP ∧ a_job (a_gm g i) (a_gi g i) 0 (a_gw g) (a_gl2 g) = 1 ∧ ∀ j < i + 1, a_job (a_gl g i j) (a_gi g i) (a_gi g j) (a_gw g) (a_gl2 g) = 1
  --> g6 : ∀ p < a_M, 0 < 2 * a_ex (a_bc p) + a_gl2 g
  have key := group_le (A := a_GA g) (B := a_GB g) (C := a_GC g) (X := a_GX g) (f := fun a => a_χ (a_fi g a))
    (F := fun x => ∑ i ∈ range (a_gn g), a_gc g i * a_G (a_gi g i) x)
    tχ (fun a ha => tχ _ (g4 a ha).1) tw (Tempered.sum _ fun j _ => (Tempered.const _).mul (tG _)) (tG (a_gw g))
    (fun x => a_G_eq g1 x ▸ exp_pos _) g2
    (fun p hp q hq => (HasI.sum fun i hi => HasI.sum (n := min (i + 1) (a_gn g)) fun j hj =>
      (a_job_int ((g5 i hi).2.2 j (by omega)) (g5 i hi).1 (g5 j (by omega)).1 g1
        (by linarith [g6 p hp, g6 q hq])).mul (a_gq g i j)).cg fun x => by
        --> p : ℕ;  hp : p < a_M;  q : ℕ;  hq : q < a_M;  x : Space
        --> ⊢ ∑ p_1 ∈ range (a_gn g), ∑ p_2 ∈ range (min (p_1 + 1) (a_gn g)), a_gq g p_1 p_2 * (a_G (a_gi g p_1) x * a_G (a_gi g p_2) x / a_G (a_gw g) x * (a_χ p x * a_χ q x)) = … ^ 2 / a_G (a_gw g) x * (a_χ p x * a_χ q x)
        rw [← sq_lower]; simp only [sum_div, sum_mul, a_gq]
        --> ⊢ ∑ p_1 ∈ range (a_gn g), ∑ p_2 ∈ range (min (p_1 + 1) (a_gn g)), ↑(Numerics.fold p_1 p_2) * (a_gc g p_1 * a_gc g p_2) * … = ∑ x_1 ∈ range (a_gn g), ∑ i ∈ range (min (x_1 + 1) (a_gn g)), ↑(Numerics.fold x_1 i) * (a_gc g x_1 * a_gc g i) * (a_G (a_gi g x_1) x * a_G (a_gi g i) x) / a_G (a_gw g) x * (a_χ p x * a_χ q x)
        exact sum_congr rfl fun _ _ => sum_congr rfl fun _ _ => by ring)
    (fun p hp a ha => by
      --> p : ℕ;  hp : p < a_M;  a : ℕ;  ha : a < a_nf g
      --> ⊢ HasI (fun x => … / a_G (a_gw g) x * (a_χ p x * a_χ (a_fi g a) x)) (a_GB g p a)
      rw [a_GB, if_pos ha]
      --> ⊢ HasI … (∑ i ∈ range (a_gn g), a_gc g i * (a_TA (a_lc (a_gm g i)) p (a_fi g a) * a_TB (a_bc (a_fi g a)) p (a_gm g i) * a_TB (a_bc p) (a_fi g a) (a_gm g i)))
      refine (HasI.sum fun i hi => (a_job_int (g5 i hi).2.1 (g5 i hi).1 f2.1 g1
        (by linarith [g6 p hp, g6 _ (g4 a ha).1])).mul _).cg fun x => ?_
      --> x : Space
      --> ⊢ ∑ p_1 ∈ range (a_gn g), a_gc g p_1 * (a_G (a_gi g p_1) x * a_G 0 x / a_G (a_gw g) x * (a_χ p x * a_χ (a_fi g a) x)) = …
      simp only [sum_div, sum_mul, g0]
      --> ⊢ ∑ x_1 ∈ range (a_gn g), a_gc g x_1 * (a_G (a_gi g x_1) x * 1 / a_G (a_gw g) x * (a_χ p x * a_χ (a_fi g a) x)) = ∑ i ∈ range (a_gn g), a_gc g i * a_G (a_gi g i) x / a_G (a_gw g) x * (a_χ p x * a_χ (a_fi g a) x)
      exact sum_congr rfl fun _ _ => by ring)
    (fun a ha b hb => by
      --> a : ℕ;  ha : a < a_nf g;  b : ℕ;  hb : b < a_nf g
      --> ⊢ HasI (fun x => 1 / a_G (a_gw g) x * (a_χ (a_fi g a) x * a_χ (a_fi g b) x)) (a_GC g a b)
      exact (a_job_int g3 f2.1 f2.1 g1 (by linarith [(g4 a ha).2, (g4 b hb).2])).cg fun x => by rw [g0, mul_one])
    (psd_of_dominant (of_ite (show a_frame g = 1 by
      simpa only [Nat.div_add_mod'] using f19 (g / 7) (by omega) (g % 7) (by omega)))) c
  --> key : 1 / a_go g * ∑ i ∈ range (a_nf g), (dot a_M (fun p => dot (a_nf g) (tri (a_GX g) i) (a_GB g p)) c + a_go g * dot (a_nf g) (tri (a_GX g) i) fun j => ip (a_χ (a_fi g j)) w) ^ 2 - 1 / a_go g * bil a_M (lowT (a_GA g)) c c - a_go g * ∫ (x : Space), a_G (a_gw g) x * w x ^ 2 ≤ 2 * ∫ (x : Space), (∑ i ∈ range (a_gn g), a_gc g i * a_G (a_gi g i) x) * (comb a_M a_χ c x * w x)
  rw [sum_congr rfl (g := fun i => dot a_M (a_E g · i) c ^ 2 + 2 * (dot a_M (a_E g · i) c * dot a_M (a_Xs g · i) m) + dot a_M (a_Xs g · i) m ^ 2),
    sum_add_distrib, sum_add_distrib, ← mul_sum] at key
  --> key : 1 / a_go g * (∑ x ∈ range (a_nf g), dot a_M (fun x_1 => a_E g x_1 x) c ^ 2 + 2 * ∑ i ∈ range (a_nf g), dot a_M (fun x => a_E g x i) c * dot a_M (fun x => a_Xs g x i) m + ∑ x ∈ range (a_nf g), dot a_M (fun x_1 => a_Xs g x_1 x) m ^ 2) - … - … ≤ …
  · linear_combination key
  --> ⊢ ∀ x ∈ range (a_nf g), (dot a_M (fun p => dot (a_nf g) (tri (a_GX g) x) (a_GB g p)) c + a_go g * dot (a_nf g) (tri (a_GX g) x) fun j => ip (a_χ (a_fi g j)) w) ^ 2 = dot a_M (fun x_1 => a_E g x_1 x) c ^ 2 + 2 * (dot a_M (fun x_1 => a_E g x_1 x) c * dot a_M (fun x_1 => a_Xs g x_1 x) m) + dot a_M (fun x_1 => a_Xs g x_1 x) m ^ 2
  · intro i hi
    --> i : ℕ;  hi : i ∈ range (a_nf g)
    --> ⊢ (dot a_M (fun p => dot (a_nf g) (tri (a_GX g) i) (a_GB g p)) c + a_go g * dot (a_nf g) (tri (a_GX g) i) fun j => ip (a_χ (a_fi g j)) w) ^ 2 = dot a_M (fun x => a_E g x i) c ^ 2 + 2 * (dot a_M (fun x => a_E g x i) c * dot a_M (fun x => a_Xs g x i) m) + dot a_M (fun x => a_Xs g x i) m ^ 2
    have x : dot a_M (a_Xs g · i) m = a_go g * dot (a_nf g) (tri (a_GX g) i) fun a => m (a_fi g a) := by
      simp only [a_Xs, mem_range.1 hi, if_true, dot_mul]
      --> ⊢ a_go g * dot a_M (fun p => ∑ a ∈ range (a_nf g), if a_fi g a = p then if a ≤ i then a_GX g i a else 0 else 0) m = …
      exact congrArg _ (dot_push fun a ha => (g4 a ha).1)
    have y (p) : dot (a_nf g) (tri (a_GX g) i) (a_GD g p) =
        dot (a_nf g) (tri (a_GX g) i) (a_GB g p) - a_go g * dot (a_nf g) (tri (a_GX g) i) fun a => a_S p (a_fi g a) := by
      unfold a_GD; /-> ⊢ (dot (a_nf g) (tri (a_GX g) i) fun a => a_GB g p a - a_go g * a_S p (a_fi g a)) = … -/ simp only [dot_comm (a := tri (a_GX g) i), dot_sub, dot_mul]
    rw [x, dot_congr (n := a_nf g) fun a ha => hy _ (g4 a ha).1, dot_comm (n := a_nf g), dot_sub]
    --> ⊢ (… + a_go g * (dot (a_nf g) (fun a => m (a_fi g a)) (tri (a_GX g) i) - dot (a_nf g) (fun a => dot a_M (fun x => a_S x (a_fi g a)) c) (tri (a_GX g) i))) ^ 2 = dot a_M (fun x => a_E g x i) c ^ 2 + 2 * (dot a_M (fun x => a_E g x i) c * (a_go g * dot (a_nf g) (tri (a_GX g) i) fun a => m (a_fi g a))) + (a_go g * dot (a_nf g) (tri (a_GX g) i) fun a => m (a_fi g a)) ^ 2
    simp only [a_E, mem_range.1 hi, if_true, sum_tri, y, dot_sub, dot_mul, dot_dot]
    simp only [dot_comm (b := tri (a_GX g) i)]
    ring

theorem a_quadW {u} (tu : Trial u) (k) :
    ∑ m ∈ range (a_r k), (dot a_M (a_Yf k m) (fun p => ip (a_χ p) u) * dot a_M (a_Wf · k m) (fun p => ip (a_χ p) u) +
      dot a_M (a_Yc k m) (fun p => ip (a_χ p) u) * dot a_M (a_Wc · k m) (fun p => ip (a_χ p) u)) =
    a_wt k * (wform (a_r k) (a_w k) (a_k k) (a_f k) (a_c k) (a_z k) (fun f g => ip f u * ip g u) -
      a_ia k * ip (sfun (a_r k) (a_f k) (a_c k) u) (sfun (a_r k) (a_f k) (a_c k) u)) := by
  rw [wform_eq (φ := a_f k) (χ := a_c k) (fun _ => trial_comb (a_tχ h) _) (fun _ => trial_comb (a_tχ h) _), mul_sum]
  refine sum_congr rfl fun m hm => ?_
  --> m : ℕ;  hm : m ∈ range (a_r k)  ⊢ (long)
  have e (m) {n} (hn : n ∈ range (a_r k)) : a_Gff k m n = ip (a_f k m) (a_f k n) ∧ a_Gfc k m n = ip (a_f k m) (a_c k n) ∧
      a_Gcc k m n = ip (a_c k m) (a_c k n) := by
    simp only [a_Gff, a_Gfc, a_Gcc, a_Sf, a_Sc, mem_range.1 hn, if_true, a_f, a_c, a_ipcc h, and_self]
  have df (m) : dot a_M (a_Yf k m) (fun p => ip (a_χ p) u) = ip (a_f k m) u := (ip_comb (a_tχ h) tu.rapid _).symm
  have dc (m) : dot a_M (a_Yc k m) (fun p => ip (a_χ p) u) = ip (a_c k m) u := (ip_comb (a_tχ h) tu.rapid _).symm
  simp only [a_Wf, a_Wc, mem_range.1 hm, if_true, dot_mul, dot_add, dot_sum, dot_sub, df, dc, fun m => e m hm]
  simp +contextual only [e]
  ring

theorem a_window {w} (tw : Trial w) (c : ℕ → ℝ) {u} (eu : u = fun x => w x + 1 * comb a_M a_χ c x) {k} (hk : k < a_nW) :
    ∑ m ∈ range (a_r k), (dot a_M (a_Uc · k m) c * dot a_M (a_Yf k m) (fun p => ip (a_χ p) u) -
      dot a_M (a_Uf · k m) c * dot a_M (a_Yc k m) (fun p => ip (a_χ p) u)) +
    a_wt k * (wform (a_r k) (a_w k) (a_k k) (a_f k) (a_c k) (a_z k) (fun f g => ip f u * ip g u) -
      a_ia k * ip (sfun (a_r k) (a_f k) (a_c k) u) (sfun (a_r k) (a_f k) (a_c k) u)) ≤
    a_wo k * winF (a_r k) (a_w k) (a_k k) (a_f k) (a_c k) (fun f y => a_g k y * f y) u +
      a_wo k * (a_cc k ^ 2 / (4 * a_eta k) * (∫ y, a_g k y ^ 2 * (comb a_M a_χ c y * comb a_M a_χ c y)) +
        a_eta k * (∫ y, a_g k y ^ 2 * w y ^ 2) + -a_cc k * ∫ y, a_g k y ^ 2 * (comb a_M a_χ c y * w y)) := by
  have tχ := a_tχ h
  --> tχ : ∀ p < a_M, Trial (a_χ p)
  have g0 := a_G0 h
  --> g0 : ∀ (x : Space), a_G 0 x = 1
  have gw := a_Gw h hk
  --> gw : ∀ (x : Space), a_G (a_wi k) x = a_g k x ∧ a_G (a_wj k) x = ga (4 * rtau (a_wb k)) (a_ce (a_wi k)) x ∧ a_G (a_wj k) x = a_g k x ^ 2
  have tg : Tempered (a_g k) := (funext fun x => (gw x).1) ▸ a_tG h _
  have tφ := trial_comb tχ c
  --> tφ : Trial (comb a_M a_χ c)
  have tu : Trial u := eu ▸ tw.add (tφ.const_mul 1)
  have tf (m) : Trial (a_f k m) := trial_comb tχ _
  have tc (m) : Trial (a_c k m) := trial_comb tχ _
  obtain ⟨f0, f1, f2, f3, f4, f5, f6, f7, f8, f9, f10, f11, f12, f13, f14, f15, f16, f17, f18, f19, f20, -⟩ := h
  --> f0 : ∀ p < a_M, 0 < a_ex (a_bc p);  f1 : ∀ j < a_nP, ∀ k < 3, 0 ≤ a_al j k
  --> f2 : 0 < a_nP ∧ ∀ k < 3, a_al 0 k = 0
  --> f3 : ∀ A < 12, ∀ j < rN, a_ni A j < a_nP ∧ a_pat (a_ni A j) = A ∧ ∀ k < 3, a_al (a_ni A j) k = rb j ∧ a_pof (a_ni A j) k = 0
  --> f4 : ∀ A < 6, ∀ n < un (uty A), a_ui A n < a_nP ∧ a_pat (a_ui A n) = uat A ∧ ∀ k < 3, a_al (a_ui A n) k = pick k (ua (uty A) n) (ua (uty A) n) (ub (uty A) n) ∧ a_pof (a_ui A n) k = pick k 0 0 (uz (uty A) n)
  --> f5 : ∀ t < rT, 0 ≤ a_lw t ∧ ∀ a < a_ln t, a_li t a < a_nP ∧ ∀ k < 3, a_al (a_li t a) k = rtau t
  --> f6 : ∀ k < a_nW, a_wi k < a_nP ∧ a_wj k < a_nP ∧ a_wb k < rT ∧ 0 ≤ a_wo k ∧ 0 < a_eta k ∧ a_wi k < a_nV ∧ a_pat (a_wj k) = a_pat (a_wi k) ∧ ∀ d < 3, a_al (a_wi k) d = 2 * rtau (a_wb k) ∧ a_al (a_wj k) d = 4 * rtau (a_wb k) ∧ a_pof (a_wj k) d = a_pof (a_wi k) d
  --> f7 : ∀ k < a_nW + a_nK, (∀ m < a_r k, 0 < a_w k m) ∧ ∑ m ∈ range (a_r k), a_w k m < 1
  --> f8 : ∀ j < a_nJ, a_ci j < a_nP ∧ 0 < a_cw j ∧ 0 < a_al (a_ci j) 0 ∧ ∀ k < 3, a_al (a_ci j) k = a_al (a_ci j) 0
  --> f9 : ∀ j < a_nP, 0 ≤ a_kap j ∧ 0 < a_eps j
  --> f10 : a_nS ≤ a_M ∧ (∀ z < a_nS, ∀ l < rQ + 1, max (rbe l) 0 < a_ex (a_bc z)) ∧ (∀ z < a_nS, 0 ≤ a_U z) ∧ (psd a_nS fun z y => (if z = y then a_U z else 0) - a_U z * a_sg (a_ex (a_bc z)) (a_ex (a_bc y)) (a_bd z y) * a_U y) ∧ psd a_nS fun z y => (if z = y then a_U z else 0) - ∑ k ∈ range a_nK, a_O k z * a_O k y
  --> f12 : a_nV ≤ a_nP ∧ (∀ j < a_nV, a_job j j 0 0 0 = 1) ∧ ∀ j < a_nP, j < a_nV ∨ a_vm j = 0
  --> f13 : ∀ g < a_nG, a_gw g < a_nP ∧ 0 < a_go g ∧ a_job (a_g0 g) 0 0 (a_gw g) (a_glo g) = 1 ∧ (∀ a < a_nf g, a_fi g a < a_M ∧ 0 < 2 * a_ex (a_bc (a_fi g a)) + a_glo g) ∧ (∀ i < a_gn g, a_gi g i < a_nP ∧ a_job (a_gm g i) (a_gi g i) 0 (a_gw g) (a_gl2 g) = 1 ∧ ∀ j < i + 1, a_job (a_gl g i j) (a_gi g i) (a_gi g j) (a_gw g) (a_gl2 g) = 1) ∧ ∀ p < a_M, 0 < 2 * a_ex (a_bc p) + a_gl2 g
  --> f14 : 0 < a_th2 ∧ 0 ≤ a_th3 ∧ a_th1 + a_th2 + a_th3 ≤ 1 / 2 - 136 * reH
  --> f16 : psd a_M fun i j => (if i = j then 1 else 0) - if i < j then 0 else ↑(Numerics.fold i j) * ∑ p ∈ range (min (j + 1) a_M), a_X j p * a_XK i p
  --> f17 : psd a_M fun i j => (if i = j then 1 else 0) - if i < j then 0 else ↑(Numerics.fold i j) * ∑ p ∈ range (min (j + 1) a_M), a_L j p * a_LG i p
  --> f18 : psd a_nJ fun j l => (if j = l then a_th2 / (a_cw j * √(a_al (a_ci j) 0 / π) ^ 3) - a_Je j else 0) - if j < l then 0 else ↑(Numerics.fold j l) * (nrep (a_al (a_ci j) 0) (a_al (a_ci l) 0) (∑ k ∈ range 3, (a_ce (a_ci j) k - a_ce (a_ci l) k) ^ 2) - a_JJ j l)
  --> f19 : ∀ g < (a_nG + 6) / 7, ∀ h < min 7 (a_nG - g * 7), a_frame (g * 7 + h) = 1
  --> f20 : psd (a_M + a_M) fun i j => if i < a_M then if j < a_M then a_CC i j else a_CM i (j - a_M) else if j < a_M then a_CM j (i - a_M) else a_MM (i - a_M) (j - a_M)
  obtain ⟨w1, -, -, w2, w3, w4, -⟩ := f6 k hk
  --> w1 : a_wi k < a_nP;  w2 : 0 ≤ a_wo k;  w3 : 0 < a_eta k;  w4 : a_wi k < a_nV
  have le := win_le tg (trial_sfun (r := a_r k) (u := u) tf tc) tφ tw w3 (a_cc k)
  rw [← eu] at le
  have v (b : ℕ → ℝ) : ip (fun y => a_g k y * comb a_M a_χ c y) (comb a_M a_χ b) =
      dot a_M (fun p => ∑ q ∈ range a_M, a_TA (a_lc (a_wi k)) p q * a_WB k (a_bc q) p * a_WB k (a_bc p) q * b q) c := by
    simp only [ip, mul_assoc (a_g k _)]
    --> ⊢ ∫ (y : Space), a_g k y * (comb a_M a_χ c y * comb a_M a_χ b y) = …
    rw [(hasI_comb (F := a_g k) (fun p hp q hq => (a_job_int (p := p) (q := q) (f12.2.1 _ w4) w1 f2.1 f2.1
      (by linarith [f0 p hp, f0 q hq])).cg fun x => by rw [g0, (gw x).1, mul_one, div_one]) c b).2]
    --> ⊢ ∑ p ∈ range a_M, ∑ q ∈ range a_M, c p * (a_TA (a_lc (a_wi k)) p q * a_TB (a_bc q) p (a_wi k) * a_TB (a_bc p) q (a_wi k)) * b q = …
    simp only [dot, sum_mul, a_WB]
    --> ⊢ … = ∑ p ∈ range a_M, ∑ i ∈ range a_M, a_TA (a_lc (a_wi k)) p i * a_TB (a_bc i) p (a_wi k) * a_TB (a_bc p) i (a_wi k) * b i * c p
    exact sum_congr rfl fun _ _ => sum_congr rfl fun _ _ => by ring
  have e : ∑ m ∈ range (a_r k), (dot a_M (a_Uc · k m) c * dot a_M (a_Yf k m) (fun p => ip (a_χ p) u) -
      dot a_M (a_Uf · k m) c * dot a_M (a_Yc k m) (fun p => ip (a_χ p) u)) =
      -(a_wo k * (1 + a_cc k / (2 * a_eta k))) * ∫ y, a_g k y * (comb a_M a_χ c y * sfun (a_r k) (a_f k) (a_c k) u y) := by
    simp only [← mul_assoc (a_g k _)]
    --> ⊢ … = … * ∫ (y : Space), a_g k y * comb a_M a_χ c y * sfun (a_r k) (a_f k) (a_c k) u y
    rw [← ip, ip_sfun tf tc (tφ.tempered_mul tg), mul_sum]
    --> ⊢ … = ∑ i ∈ range (a_r k), … * (ip (a_c k i) u * ip (fun x => a_g k x * comb a_M a_χ c x) (a_f k i) + -ip (a_f k i) u * ip (fun x => a_g k x * comb a_M a_χ c x) (a_c k i))
    refine sum_congr rfl fun m hm => ?_
    --> m : ℕ;  hm : m ∈ range (a_r k)
    --> ⊢ … = … * (ip (a_c k m) u * ip … (a_f k m) + -ip (a_f k m) u * ip … (a_c k m))
    simp only [a_f, a_c, v, ip_comb tχ tu.rapid, a_Uc, a_Uf, a_Vf, a_Vc, mem_range.1 hm, if_true, dot_mul]
    ring
  rw [e, winF, win_lin tf tc tg tu, a_wt, a_ia, if_pos hk, if_pos hk, a_z]
  linear_combination a_wo k * le

theorem a_sites {u} (tu : Trial u) :
    ∑ z ∈ range a_nS, ip (a_χ z) u * dot a_M (a_Sv z) (fun p => ip (a_χ p) u) +
      ∑ k ∈ range a_nK, wform (a_r (a_nW + k)) (a_w (a_nW + k)) (a_k (a_nW + k)) (a_f (a_nW + k)) (a_c (a_nW + k)) (a_z (a_nW + k))
        (fun f g => ip f u * ip g u) =
    ∑ k ∈ range a_nK, winF (a_r (a_nW + k)) (a_w (a_nW + k)) (a_k (a_nW + k)) (a_f (a_nW + k)) (a_c (a_nW + k))
        (fun g => comb a_nS a_χ fun z => a_O k z * ip (a_χ z) g) u +
      ∑ z ∈ range a_nS, (∑ k ∈ range a_nK, a_wc (a_nW + k) * a_O k z - a_U z * ip (a_χ z) (a_χ z) / 2) * (ip (a_χ z) u * ip (a_χ z) u) := by
  have tχ := a_tχ h
  --> tχ : ∀ p < a_M, Trial (a_χ p)
  have hS {p q} := a_ipS h (p := p) (q := q)
  --> hS : ∀ {p q : ℕ}, p < a_M → q < a_M → ip (a_χ p) (a_χ q) = a_S p q
  have hc {p} := a_ipc h (p := p)
  --> hc : ∀ {p : ℕ}, p < a_M → ∀ (b : ℕ → ℝ), ip (a_χ p) (comb a_M a_χ b) = ∑ q ∈ range a_M, a_S p q * b q
  obtain ⟨f0, f1, f2, f3, f4, f5, f6, f7, f8, f9, f10, f11, f12, f13, f14, f15, f16, f17, f18, f19, f20, -⟩ := h
  --> f0 : ∀ p < a_M, 0 < a_ex (a_bc p);  f1 : ∀ j < a_nP, ∀ k < 3, 0 ≤ a_al j k
  --> f2 : 0 < a_nP ∧ ∀ k < 3, a_al 0 k = 0
  --> f3 : ∀ A < 12, ∀ j < rN, a_ni A j < a_nP ∧ a_pat (a_ni A j) = A ∧ ∀ k < 3, a_al (a_ni A j) k = rb j ∧ a_pof (a_ni A j) k = 0
  --> f4 : ∀ A < 6, ∀ n < un (uty A), a_ui A n < a_nP ∧ a_pat (a_ui A n) = uat A ∧ ∀ k < 3, a_al (a_ui A n) k = pick k (ua (uty A) n) (ua (uty A) n) (ub (uty A) n) ∧ a_pof (a_ui A n) k = pick k 0 0 (uz (uty A) n)
  --> f5 : ∀ t < rT, 0 ≤ a_lw t ∧ ∀ a < a_ln t, a_li t a < a_nP ∧ ∀ k < 3, a_al (a_li t a) k = rtau t
  --> f6 : ∀ k < a_nW, a_wi k < a_nP ∧ a_wj k < a_nP ∧ a_wb k < rT ∧ 0 ≤ a_wo k ∧ 0 < a_eta k ∧ a_wi k < a_nV ∧ a_pat (a_wj k) = a_pat (a_wi k) ∧ ∀ d < 3, a_al (a_wi k) d = 2 * rtau (a_wb k) ∧ a_al (a_wj k) d = 4 * rtau (a_wb k) ∧ a_pof (a_wj k) d = a_pof (a_wi k) d
  --> f7 : ∀ k < a_nW + a_nK, (∀ m < a_r k, 0 < a_w k m) ∧ ∑ m ∈ range (a_r k), a_w k m < 1
  --> f8 : ∀ j < a_nJ, a_ci j < a_nP ∧ 0 < a_cw j ∧ 0 < a_al (a_ci j) 0 ∧ ∀ k < 3, a_al (a_ci j) k = a_al (a_ci j) 0
  --> f9 : ∀ j < a_nP, 0 ≤ a_kap j ∧ 0 < a_eps j
  --> f10 : a_nS ≤ a_M ∧ (∀ z < a_nS, ∀ l < rQ + 1, max (rbe l) 0 < a_ex (a_bc z)) ∧ (∀ z < a_nS, 0 ≤ a_U z) ∧ (psd a_nS fun z y => (if z = y then a_U z else 0) - a_U z * a_sg (a_ex (a_bc z)) (a_ex (a_bc y)) (a_bd z y) * a_U y) ∧ psd a_nS fun z y => (if z = y then a_U z else 0) - ∑ k ∈ range a_nK, a_O k z * a_O k y
  --> f12 : a_nV ≤ a_nP ∧ (∀ j < a_nV, a_job j j 0 0 0 = 1) ∧ ∀ j < a_nP, j < a_nV ∨ a_vm j = 0
  --> f13 : ∀ g < a_nG, a_gw g < a_nP ∧ 0 < a_go g ∧ a_job (a_g0 g) 0 0 (a_gw g) (a_glo g) = 1 ∧ (∀ a < a_nf g, a_fi g a < a_M ∧ 0 < 2 * a_ex (a_bc (a_fi g a)) + a_glo g) ∧ (∀ i < a_gn g, a_gi g i < a_nP ∧ a_job (a_gm g i) (a_gi g i) 0 (a_gw g) (a_gl2 g) = 1 ∧ ∀ j < i + 1, a_job (a_gl g i j) (a_gi g i) (a_gi g j) (a_gw g) (a_gl2 g) = 1) ∧ ∀ p < a_M, 0 < 2 * a_ex (a_bc p) + a_gl2 g
  --> f14 : 0 < a_th2 ∧ 0 ≤ a_th3 ∧ a_th1 + a_th2 + a_th3 ≤ 1 / 2 - 136 * reH
  --> f16 : psd a_M fun i j => (if i = j then 1 else 0) - if i < j then 0 else ↑(Numerics.fold i j) * ∑ p ∈ range (min (j + 1) a_M), a_X j p * a_XK i p
  --> f17 : psd a_M fun i j => (if i = j then 1 else 0) - if i < j then 0 else ↑(Numerics.fold i j) * ∑ p ∈ range (min (j + 1) a_M), a_L j p * a_LG i p
  --> f18 : psd a_nJ fun j l => (if j = l then a_th2 / (a_cw j * √(a_al (a_ci j) 0 / π) ^ 3) - a_Je j else 0) - if j < l then 0 else ↑(Numerics.fold j l) * (nrep (a_al (a_ci j) 0) (a_al (a_ci l) 0) (∑ k ∈ range 3, (a_ce (a_ci j) k - a_ce (a_ci l) k) ^ 2) - a_JJ j l)
  --> f19 : ∀ g < (a_nG + 6) / 7, ∀ h < min 7 (a_nG - g * 7), a_frame (g * 7 + h) = 1
  --> f20 : psd (a_M + a_M) fun i j => if i < a_M then if j < a_M then a_CC i j else a_CM i (j - a_M) else if j < a_M then a_CM j (i - a_M) else a_MM (i - a_M) (j - a_M)
  have le := f10.1
  --> le : a_nS ≤ a_M
  unfold winF
  rw [sum_add_distrib, add_right_comm]
  refine congrArg (· + _) ?_
  --> ⊢ … = ∑ x ∈ range a_nK, ∑ m ∈ range (a_r (a_nW + x)), (1 * (ip ((fun g => comb a_nS a_χ fun z => a_O x z * ip (a_χ z) g) (a_c (a_nW + x) m)) u * ip (a_f (a_nW + x) m) u) + -1 * (ip ((fun g => comb a_nS a_χ fun z => a_O x z * ip (a_χ z) g) (a_f (a_nW + x) m)) u * ip (a_c (a_nW + x) m) u)) + …
  simp only [ip_comb (n := a_nS) (fun p hp => tχ p (by omega)) tu.rapid]
  --> ⊢ … = ∑ x ∈ range a_nK, ∑ x_1 ∈ range (a_r (a_nW + x)), (1 * ((dot a_nS (fun z => a_O x z * ip (a_χ z) (a_c (a_nW + x) x_1)) fun p => ip (a_χ p) u) * ip (a_f (a_nW + x) x_1) u) + -1 * ((dot a_nS (fun z => a_O x z * ip (a_χ z) (a_f (a_nW + x) x_1)) fun p => ip (a_χ p) u) * ip (a_c (a_nW + x) x_1) u)) + …
  conv_rhs => simp only [dot, sum_mul (s := range a_nS), mul_sum (s := range a_nS), ← sum_add_distrib, sum_comm (t := range a_nS)]
  --> ⊢ … = ∑ x ∈ range a_nS, (∑ x_1 ∈ range a_nK, ∑ x_2 ∈ range (a_r (a_nW + x_1)), (1 * (a_O x_1 x * ip (a_χ x) (a_c (a_nW + x_1) x_2) * ip (a_χ x) u * ip (a_f (a_nW + x_1) x_2) u) + -1 * (a_O x_1 x * ip (a_χ x) (a_f (a_nW + x_1) x_2) * ip (a_χ x) u * ip (a_c (a_nW + x_1) x_2) u)) + (∑ k ∈ range a_nK, a_wc (a_nW + k) * a_O k x - a_U x * ip (a_χ x) (a_χ x) / 2) * (ip (a_χ x) u * ip (a_χ x) u))
  refine sum_congr rfl fun z hz => ?_
  --> z : ℕ;  hz : z ∈ range a_nS
  --> ⊢ (ip (a_χ z) u * …) = ∑ x ∈ range a_nK, ∑ x_1 ∈ range (a_r (a_nW + x)), (1 * (a_O x z * ip (a_χ z) (a_c (a_nW + x) x_1) * ip (a_χ z) u * ip (a_f (a_nW + x) x_1) u) + -1 * (a_O x z * ip (a_χ z) (a_f (a_nW + x) x_1) * ip (a_χ z) u * ip (a_c (a_nW + x) x_1) u)) + (∑ k ∈ range a_nK, a_wc (a_nW + k) * a_O k z - a_U z * ip (a_χ z) (a_χ z) / 2) * (ip (a_χ z) u * ip (a_χ z) u)
  have hz : z < a_M := (mem_range.1 hz).trans_le le
  unfold a_Sv
  simp only [dot_add, dot_sum, dot_mul, dot_sub, dot_one hz, a_Tf, a_Tc, hS hz hz]
  rw [mul_add]
  refine congrArg₂ _ ?_ (by ring)
  --> ⊢ ip (a_χ z) u * ∑ x ∈ range a_nK, ∑ x_1 ∈ range (a_r (a_nW + x)), a_O x z * ((a_Sc (a_nW + x) x_1 z * dot a_M (a_Yf (a_nW + x) x_1) fun p => ip (a_χ p) u) - a_Sf (a_nW + x) x_1 z * dot a_M (a_Yc (a_nW + x) x_1) fun p => ip (a_χ p) u) = …
  simp only [mul_sum]
  --> ⊢ ∑ x ∈ range a_nK, ∑ i ∈ range (a_r (a_nW + x)), ip (a_χ z) u * (a_O x z * ((a_Sc (a_nW + x) i z * dot a_M (a_Yf (a_nW + x) i) fun p => ip (a_χ p) u) - a_Sf (a_nW + x) i z * dot a_M (a_Yc (a_nW + x) i) fun p => ip (a_χ p) u)) = …
  refine sum_congr rfl fun k _ => sum_congr rfl fun m hm => ?_
  --> k : ℕ;  x✝ : k ∈ range a_nK;  m : ℕ;  hm : m ∈ range (a_r (a_nW + k))
  --> ⊢ ip (a_χ z) u * (a_O k z * ((a_Sc (a_nW + k) m z * dot a_M (a_Yf (a_nW + k) m) fun p => ip (a_χ p) u) - a_Sf (a_nW + k) m z * dot a_M (a_Yc (a_nW + k) m) fun p => ip (a_χ p) u)) = 1 * (a_O k z * ip (a_χ z) (a_c (a_nW + k) m) * ip (a_χ z) u * ip (a_f (a_nW + k) m) u) + -1 * (a_O k z * ip (a_χ z) (a_f (a_nW + k) m) * ip (a_χ z) u * ip (a_c (a_nW + k) m) u)
  simp only [a_f, a_c, hc hz, ip_comb tχ tu.rapid, a_Sf, a_Sc, mem_range.1 hm, if_true]
  --> ⊢ ip (a_χ z) u * (a_O k z * (((∑ q ∈ range a_M, a_S z q * a_Yc (a_nW + k) m q) * …) - (∑ q ∈ range a_M, a_S z q * a_Yf (a_nW + k) m q) * …)) = 1 * ((a_O k z * ∑ q ∈ range a_M, a_S z q * a_Yc (a_nW + k) m q) * ip (a_χ z) u * dot a_M (a_Yf (a_nW + k) m) fun p => ip (a_χ p) u) + -1 * ((a_O k z * ∑ q ∈ range a_M, a_S z q * a_Yf (a_nW + k) m q) * ip (a_χ z) u * dot a_M (a_Yc (a_nW + k) m) fun p => ip (a_χ p) u)
  ring

theorem a_pot {w φ} (tw : Trial w) (tφ : Trial φ) :
    (∫ x, a_F a_vm x * (φ x * φ x)) + ∑ g ∈ range a_nG,
      (2 * (∫ x, (∑ i ∈ range (a_gn g), a_gc g i * a_G (a_gi g i) x) * (φ x * w x)) + a_go g * ∫ x, a_G (a_gw g) x * w x ^ 2) +
    ∑ k ∈ range a_nW, a_wo k * (a_cc k ^ 2 / (4 * a_eta k) * (∫ y, a_g k y ^ 2 * (φ y * φ y)) +
        a_eta k * (∫ y, a_g k y ^ 2 * w y ^ 2) + -a_cc k * ∫ y, a_g k y ^ 2 * (φ y * w y)) ≤
    (∫ x, a_F a_vv x * (w x + 1 * φ x) ^ 2) + ∑ j ∈ range a_nJ, a_cw j * ∫ x, a_G (a_ci j) x * w x ^ 2 := by
  have tG := a_tG h
  --> tG : ∀ (j : ℕ), Tempered (a_G j)
  have i1 {F a b : Space → ℝ} (t : Tempered F) (ta : Trial a) (tb : Trial b) := hasI (F := fun x => F x * (a x * b x)) (by fun_prop)
  --> i1 : ∀ {F a b : Space → ℝ}, Tempered F → Trial a → Trial b → HasI (fun x => F x * (a x * b x)) (∫ (x : Space), F x * (a x * b x))
  have i2 {F a : Space → ℝ} (t : Tempered F) (ta : Trial a) := hasI (F := fun x => F x * a x ^ 2) (by fun_prop)
  --> i2 : ∀ {F a : Space → ℝ}, Tempered F → Trial a → HasI (fun x => F x * a x ^ 2) (∫ (x : Space), F x * a x ^ 2)
  have tg (k) (hk : k < a_nW) : Tempered fun x => a_g k x ^ 2 := (funext fun x => (a_Gw h hk x).2.2) ▸ tG _
  refine (((i1 (a_tF h _) tφ tφ).add (HasI.sum fun g _ => ((i1 (Tempered.sum _ fun j _ => (Tempered.const _).mul (tG _)) tφ tw).mul _).add
    ((i2 (tG _) tw).mul _))).add (HasI.sum fun k hk => ((((i1 (tg k hk) tφ tφ).mul _).add ((i2 (tg k hk) tw).mul _)).add
    ((i1 (tg k hk) tφ tw).mul _)).mul _)).le
    ((i2 (a_tF h _) (tw.add (tφ.const_mul 1))).add (HasI.sum fun j _ => (i2 (tG _) tw).mul _)) fun x => ?_
  --> x : Space
  --> ⊢ a_F a_vm x * (φ x * φ x) + ∑ p ∈ range a_nG, (2 * ((∑ i ∈ range (a_gn p), a_gc p i * a_G (a_gi p i) x) * (φ x * w x)) + a_go p * (a_G (a_gw p) x * w x ^ 2)) + ∑ p ∈ range a_nW, a_wo p * (a_cc p ^ 2 / (4 * a_eta p) * (a_g p x ^ 2 * (φ x * φ x)) + a_eta p * (a_g p x ^ 2 * w x ^ 2) + -a_cc p * (a_g p x ^ 2 * (φ x * w x))) ≤ a_F a_vv x * (w x + 1 * φ x) ^ 2 + ∑ p ∈ range a_nJ, a_cw p * (a_G (a_ci p) x * w x ^ 2)
  have p0 := a_pos h (q := 0) (by omega) x
  --> p0 : 0 ≤ a_F (a_cf 0) x
  have p1 := a_pos h (q := 1) (by omega) x
  --> p1 : 0 ≤ a_F (a_cf 1) x
  have p2 := a_pos h (q := 2) (by omega) x
  --> p2 : 0 ≤ a_F (a_cf 2) x
  have dv : a_F a_dv x = a_F a_dv x := rfl
  conv_rhs at dv => unfold a_dv
  --> dv : a_F a_dv x = a_F (fun j => (a_vv j - ∑ g ∈ range a_nG, ∑ i ∈ range (a_gn g), if a_gi g i = j then a_gc g i else 0) + ∑ k ∈ range a_nW, if a_wj k = j then a_wo k * a_cc k / 2 else 0) x
  unfold a_cf at p0 p1 p2
  unfold a_vm
  --> ⊢ a_F (fun j => a_vv j - a_kap j * a_eps j - ∑ k ∈ range a_nW, if a_wj k = j then a_wo k * (a_cc k ^ 2 / (4 * a_eta k)) else 0) x * (φ x * φ x) + … + … ≤ …
  simp only [a_F, Nat.reduceEqDiff, if_true, if_false, dot_sub, dot_add, dot_sum, a_one] at p0 p1 p2 dv ⊢
  --> p0 : 0 ≤ (dot a_nP a_kap fun j => a_G j x) - dot a_nP a_dv fun j => a_G j x
  --> p1 : 0 ≤ (dot a_nP a_kap fun j => a_G j x) + dot a_nP a_dv fun j => a_G j x
  --> p2 : 0 ≤ ((∑ x_1 ∈ range a_nJ, a_cw x_1 * a_G (a_ci x_1) x + dot a_nP a_vv fun j => a_G j x) - dot a_nP (fun p => a_kap p / a_eps p) fun j => a_G j x) - ∑ x_1 ∈ range a_nG, a_go x_1 * a_G (a_gw x_1) x - ∑ x_1 ∈ range a_nW, a_wo x_1 * a_eta x_1 * a_G (a_wj x_1) x
  --> dv : (dot a_nP a_dv fun j => a_G j x) = (dot a_nP a_vv fun j => a_G j x) - ∑ x_1 ∈ range a_nG, ∑ x_2 ∈ range (a_gn x_1), a_gc x_1 x_2 * a_G (a_gi x_1 x_2) x + ∑ x_1 ∈ range a_nW, a_wo x_1 * a_cc x_1 / 2 * a_G (a_wj x_1) x
  --> ⊢ (((dot a_nP a_vv fun j => a_G j x) - dot a_nP (fun p => a_kap p * a_eps p) fun j => a_G j x) - ∑ x_1 ∈ range a_nW, a_wo x_1 * (a_cc x_1 ^ 2 / (4 * a_eta x_1)) * a_G (a_wj x_1) x) * (φ x * φ x) + … + … ≤ (dot a_nP a_vv fun j => a_G j x) * (w x + 1 * φ x) ^ 2 + …
  have ew : ∑ k ∈ range a_nW, a_wo k * (a_cc k ^ 2 / (4 * a_eta k) * (a_g k x ^ 2 * (φ x * φ x)) +
      a_eta k * (a_g k x ^ 2 * w x ^ 2) + -a_cc k * (a_g k x ^ 2 * (φ x * w x))) =
      φ x ^ 2 * ∑ k ∈ range a_nW, a_wo k * (a_cc k ^ 2 / (4 * a_eta k)) * a_G (a_wj k) x +
      w x ^ 2 * ∑ k ∈ range a_nW, a_wo k * a_eta k * a_G (a_wj k) x -
      2 * φ x * w x * ∑ k ∈ range a_nW, a_wo k * a_cc k / 2 * a_G (a_wj k) x := by
    simp only [mul_sum, ← sum_add_distrib, ← sum_sub_distrib]
    --> ⊢ … = ∑ x_1 ∈ range a_nW, (φ x ^ 2 * (a_wo x_1 * (a_cc x_1 ^ 2 / (4 * a_eta x_1)) * a_G (a_wj x_1) x) + w x ^ 2 * (a_wo x_1 * a_eta x_1 * a_G (a_wj x_1) x) - 2 * φ x * w x * (a_wo x_1 * a_cc x_1 / 2 * a_G (a_wj x_1) x))
    exact sum_congr rfl fun k hk => by rw [(a_Gw h (mem_range.1 hk) x).2.2]; /-> k : ℕ;  hk : k ∈ range a_nW  ⊢ … = φ x ^ 2 * (a_wo k * (a_cc k ^ 2 / (4 * a_eta k)) * a_g k x ^ 2) + w x ^ 2 * (a_wo k * a_eta k * a_g k x ^ 2) - 2 * φ x * w x * (a_wo k * a_cc k / 2 * a_g k x ^ 2) -/ ring
  obtain ⟨f0, f1, f2, f3, f4, f5, f6, f7, f8, f9, f10, f11, f12, f13, f14, f15, f16, f17, f18, f19, f20, -⟩ := h
  --> f0 : ∀ p < a_M, 0 < a_ex (a_bc p);  f1 : ∀ j < a_nP, ∀ k < 3, 0 ≤ a_al j k
  --> f2 : 0 < a_nP ∧ ∀ k < 3, a_al 0 k = 0
  --> f3 : ∀ A < 12, ∀ j < rN, a_ni A j < a_nP ∧ a_pat (a_ni A j) = A ∧ ∀ k < 3, a_al (a_ni A j) k = rb j ∧ a_pof (a_ni A j) k = 0
  --> f4 : ∀ A < 6, ∀ n < un (uty A), a_ui A n < a_nP ∧ a_pat (a_ui A n) = uat A ∧ ∀ k < 3, a_al (a_ui A n) k = pick k (ua (uty A) n) (ua (uty A) n) (ub (uty A) n) ∧ a_pof (a_ui A n) k = pick k 0 0 (uz (uty A) n)
  --> f5 : ∀ t < rT, 0 ≤ a_lw t ∧ ∀ a < a_ln t, a_li t a < a_nP ∧ ∀ k < 3, a_al (a_li t a) k = rtau t
  --> f6 : ∀ k < a_nW, a_wi k < a_nP ∧ a_wj k < a_nP ∧ a_wb k < rT ∧ 0 ≤ a_wo k ∧ 0 < a_eta k ∧ a_wi k < a_nV ∧ a_pat (a_wj k) = a_pat (a_wi k) ∧ ∀ d < 3, a_al (a_wi k) d = 2 * rtau (a_wb k) ∧ a_al (a_wj k) d = 4 * rtau (a_wb k) ∧ a_pof (a_wj k) d = a_pof (a_wi k) d
  --> f7 : ∀ k < a_nW + a_nK, (∀ m < a_r k, 0 < a_w k m) ∧ ∑ m ∈ range (a_r k), a_w k m < 1
  --> f8 : ∀ j < a_nJ, a_ci j < a_nP ∧ 0 < a_cw j ∧ 0 < a_al (a_ci j) 0 ∧ ∀ k < 3, a_al (a_ci j) k = a_al (a_ci j) 0
  --> f9 : ∀ j < a_nP, 0 ≤ a_kap j ∧ 0 < a_eps j
  --> f10 : a_nS ≤ a_M ∧ (∀ z < a_nS, ∀ l < rQ + 1, max (rbe l) 0 < a_ex (a_bc z)) ∧ (∀ z < a_nS, 0 ≤ a_U z) ∧ (psd a_nS fun z y => (if z = y then a_U z else 0) - a_U z * a_sg (a_ex (a_bc z)) (a_ex (a_bc y)) (a_bd z y) * a_U y) ∧ psd a_nS fun z y => (if z = y then a_U z else 0) - ∑ k ∈ range a_nK, a_O k z * a_O k y
  --> f12 : a_nV ≤ a_nP ∧ (∀ j < a_nV, a_job j j 0 0 0 = 1) ∧ ∀ j < a_nP, j < a_nV ∨ a_vm j = 0
  --> f13 : ∀ g < a_nG, a_gw g < a_nP ∧ 0 < a_go g ∧ a_job (a_g0 g) 0 0 (a_gw g) (a_glo g) = 1 ∧ (∀ a < a_nf g, a_fi g a < a_M ∧ 0 < 2 * a_ex (a_bc (a_fi g a)) + a_glo g) ∧ (∀ i < a_gn g, a_gi g i < a_nP ∧ a_job (a_gm g i) (a_gi g i) 0 (a_gw g) (a_gl2 g) = 1 ∧ ∀ j < i + 1, a_job (a_gl g i j) (a_gi g i) (a_gi g j) (a_gw g) (a_gl2 g) = 1) ∧ ∀ p < a_M, 0 < 2 * a_ex (a_bc p) + a_gl2 g
  --> f14 : 0 < a_th2 ∧ 0 ≤ a_th3 ∧ a_th1 + a_th2 + a_th3 ≤ 1 / 2 - 136 * reH
  --> f16 : psd a_M fun i j => (if i = j then 1 else 0) - if i < j then 0 else ↑(Numerics.fold i j) * ∑ p ∈ range (min (j + 1) a_M), a_X j p * a_XK i p
  --> f17 : psd a_M fun i j => (if i = j then 1 else 0) - if i < j then 0 else ↑(Numerics.fold i j) * ∑ p ∈ range (min (j + 1) a_M), a_L j p * a_LG i p
  --> f18 : psd a_nJ fun j l => (if j = l then a_th2 / (a_cw j * √(a_al (a_ci j) 0 / π) ^ 3) - a_Je j else 0) - if j < l then 0 else ↑(Numerics.fold j l) * (nrep (a_al (a_ci j) 0) (a_al (a_ci l) 0) (∑ k ∈ range 3, (a_ce (a_ci j) k - a_ce (a_ci l) k) ^ 2) - a_JJ j l)
  --> f19 : ∀ g < (a_nG + 6) / 7, ∀ h < min 7 (a_nG - g * 7), a_frame (g * 7 + h) = 1
  --> f20 : psd (a_M + a_M) fun i j => if i < a_M then if j < a_M then a_CC i j else a_CM i (j - a_M) else if j < a_M then a_CM j (i - a_M) else a_MM (i - a_M) (j - a_M)
  have am (s : ℝ) : 2 * s * w x * dot a_nP a_kap (a_G · x) ≤
      s ^ 2 * dot a_nP (fun j => a_kap j * a_eps j) (a_G · x) + w x ^ 2 * dot a_nP (fun j => a_kap j / a_eps j) (a_G · x) := by
    simp only [dot, mul_sum, ← sum_add_distrib]
    --> ⊢ ∑ i ∈ range a_nP, 2 * s * w x * (a_kap i * a_G i x) ≤ ∑ x_1 ∈ range a_nP, (s ^ 2 * (a_kap x_1 * a_eps x_1 * a_G x_1 x) + w x ^ 2 * (a_kap x_1 / a_eps x_1 * a_G x_1 x))
    refine sum_le_sum fun j hj => ?_
    --> j : ℕ;  hj : j ∈ range a_nP
    --> ⊢ 2 * s * w x * (a_kap j * a_G j x) ≤ s ^ 2 * (a_kap j * a_eps j * a_G j x) + w x ^ 2 * (a_kap j / a_eps j * a_G j x)
    obtain ⟨a, b⟩ := f9 j (mem_range.1 hj)
    --> a : 0 ≤ a_kap j;  b : 0 < a_eps j
    have : 0 < a_G j x := a_G_eq (mem_range.1 hj) x ▸ exp_pos _
    rw [← sub_nonneg]
    --> ⊢ 0 ≤ … - 2 * s * w x * (a_kap j * a_G j x)
    refine le_of_le_of_eq (b := a_kap j * a_G j x * (a_eps j * s - w x) ^ 2 / a_eps j) (by positivity) ?_
    --> ⊢ a_kap j * a_G j x * (a_eps j * s - w x) ^ 2 / a_eps j = …
    field_simp; /-> ⊢ a_kap j * (a_eps j * s - w x) ^ 2 = a_kap j * (a_eps j ^ 2 * s ^ 2 + w x ^ 2 - a_eps j * s * w x * 2) -/ ring
  rw [ew, sum_add_distrib, ← mul_sum, ← sum_mul]
  --> ⊢ … + (2 * ((∑ i ∈ range a_nG, ∑ i_1 ∈ range (a_gn i), a_gc i i_1 * a_G (a_gi i i_1) x) * (φ x * w x)) + ∑ x_1 ∈ range a_nG, a_go x_1 * (a_G (a_gw x_1) x * w x ^ 2)) + (φ x ^ 2 * ∑ k ∈ range a_nW, a_wo k * (a_cc k ^ 2 / (4 * a_eta k)) * a_G (a_wj k) x + w x ^ 2 * ∑ k ∈ range a_nW, a_wo k * a_eta k * a_G (a_wj k) x - 2 * φ x * w x * ∑ k ∈ range a_nW, a_wo k * a_cc k / 2 * a_G (a_wj k) x) ≤ …
  simp only [← mul_assoc _ (a_G _ x) (w x ^ 2), ← sum_mul _ _ (w x ^ 2)]
  --> ⊢ … + (… + (∑ i ∈ range a_nG, a_go i * a_G (a_gw i) x) * w x ^ 2) + … ≤ … + (∑ i ∈ range a_nJ, a_cw i * a_G (a_ci i) x) * w x ^ 2
  rcases le_total 0 (φ x * w x) with s | s
  --> s : 0 ≤ φ x * w x
  · linear_combination am (φ x) + 2 * mul_nonneg s p1 + mul_nonneg (sq_nonneg (w x)) p2 + 2 * φ x * w x * dv
  --> s : φ x * w x ≤ 0
  · linear_combination am (-φ x) + 2 * mul_nonneg (neg_nonneg.2 s) p0 + mul_nonneg (sq_nonneg (w x)) p2 + 2 * φ x * w x * dv

theorem a_one_body {u} (tu : Trial u) : 0 ≤ (1 / 2 - 136 * reH) * kf u u + (∫ y, a_F a_vv y * u y ^ 2) +
    ∑ k ∈ range a_nW, a_wo k * winF (a_r k) (a_w k) (a_k k) (a_f k) (a_c k) (fun f y => a_g k y * f y) u +
    (∑ k ∈ range a_nK, winF (a_r (a_nW + k)) (a_w (a_nW + k)) (a_k (a_nW + k)) (a_f (a_nW + k)) (a_c (a_nW + k))
        (fun g => comb a_nS a_χ fun z => a_O k z * ip (a_χ z) g) u +
      ∑ z ∈ range a_nS, (∑ k ∈ range a_nK, a_wc (a_nW + k) * a_O k z - a_U z * ip (a_χ z) (a_χ z) / 2) * (ip (a_χ z) u * ip (a_χ z) u) +
      ∑ i ∈ range a_nR, 1 * (ip (comb a_M a_χ (a_R i)) u * ip (comb a_M a_χ (a_R i)) u)) := by
  have tχ := a_tχ h
  --> tχ : ∀ p < a_M, Trial (a_χ p)
  have tζ : ∀ i < a_nZ, Trial (a_ζ i) := fun _ _ => trial_comb tχ _
  have hZ (p) (hp : p < a_M) (i) : ip (a_χ p) (a_ζ i) = a_ZS p i := a_ipc h hp _
  obtain ⟨c, w, tw, ow, eu⟩ := exists_proj (σ := a_σ) tχ tζ tu (fun _ => rfl) hZ
  --> c : ℕ → ℝ;  w : Space → ℝ;  tw : Trial w;  ow : ∀ p < a_M, kf (a_χ p) w = -ip (a_σ p) w
  --> eu : ∀ (x : Space), u x = w x + 1 * comb a_M a_χ c x
  have eu := funext eu
  --> eu : u = fun x => w x + 1 * comb a_M a_χ c x
  have hy (p) (hp : p < a_M) : ip (a_χ p) w = ip (a_χ p) u - dot a_M (a_S · p) c := by
    rw [eu, ip_split tχ tw (tχ p hp), dot_comm, dot_congr fun q hq => (ip_comm _ _).trans (a_ipS h hq hp), dot_comm]; /-> ⊢ ip (a_χ p) w = ip (a_χ p) w + dot a_M (fun q => a_S q p) c - dot a_M (fun x => a_S x p) c -/ ring
  have s1 := a_pot h tw (trial_comb tχ c)
  rw [(hasI_comb (a_V_int h) c c).2, ← bil, ← bil_lowT (hasI_symm (a_V_int h))] at s1
  simp only [← congrFun eu] at s1
  have s2 := sum_le_sum (s := range a_nG) fun g hg => a_group h tw hy (mem_range.1 hg)
  have s3 := sum_le_sum (s := range a_nW) fun k hk => a_window h tw c eu (mem_range.1 hk)
  have s4 := a_sites h tu
  obtain ⟨s5, s6⟩ := a_compl h tw ow
  --> s5 : ∑ j ∈ range a_nJ, a_cw j * ∫ (x : Space), a_G (a_ci j) x * w x ^ 2 ≤ (a_th1 + a_th2) * kf w w
  --> s6 : ∑ i ∈ range a_M, (dot a_M (tri a_L i) fun p => ip (a_χ p) w) ^ 2 ≤ kf w w
  have qW := a_quadW h tu
  --> qW : ∀ (k : ℕ), ∑ m ∈ range (a_r k), (((dot a_M (a_Yf k m) fun p => ip (a_χ p) u) * dot a_M (fun x => a_Wf x k m) fun p => ip (a_χ p) u) + (dot a_M (a_Yc k m) fun p => ip (a_χ p) u) * dot a_M (fun x => a_Wc x k m) fun p => ip (a_χ p) u) = a_wt k * ((wform (a_r k) (a_w k) (a_k k) (a_f k) (a_c k) (a_z k) fun f g => ip f u * ip g u) - a_ia k * ip (sfun (a_r k) (a_f k) (a_c k) u) (sfun (a_r k) (a_f k) (a_c k) u))
  obtain ⟨f0, f1, f2, f3, f4, f5, f6, f7, f8, f9, f10, f11, f12, f13, f14, f15, f16, f17, f18, f19, f20, -⟩ := h
  --> f0 : ∀ p < a_M, 0 < a_ex (a_bc p);  f1 : ∀ j < a_nP, ∀ k < 3, 0 ≤ a_al j k
  --> f2 : 0 < a_nP ∧ ∀ k < 3, a_al 0 k = 0
  --> f3 : ∀ A < 12, ∀ j < rN, a_ni A j < a_nP ∧ a_pat (a_ni A j) = A ∧ ∀ k < 3, a_al (a_ni A j) k = rb j ∧ a_pof (a_ni A j) k = 0
  --> f4 : ∀ A < 6, ∀ n < un (uty A), a_ui A n < a_nP ∧ a_pat (a_ui A n) = uat A ∧ ∀ k < 3, a_al (a_ui A n) k = pick k (ua (uty A) n) (ua (uty A) n) (ub (uty A) n) ∧ a_pof (a_ui A n) k = pick k 0 0 (uz (uty A) n)
  --> f5 : ∀ t < rT, 0 ≤ a_lw t ∧ ∀ a < a_ln t, a_li t a < a_nP ∧ ∀ k < 3, a_al (a_li t a) k = rtau t
  --> f6 : ∀ k < a_nW, a_wi k < a_nP ∧ a_wj k < a_nP ∧ a_wb k < rT ∧ 0 ≤ a_wo k ∧ 0 < a_eta k ∧ a_wi k < a_nV ∧ a_pat (a_wj k) = a_pat (a_wi k) ∧ ∀ d < 3, a_al (a_wi k) d = 2 * rtau (a_wb k) ∧ a_al (a_wj k) d = 4 * rtau (a_wb k) ∧ a_pof (a_wj k) d = a_pof (a_wi k) d
  --> f7 : ∀ k < a_nW + a_nK, (∀ m < a_r k, 0 < a_w k m) ∧ ∑ m ∈ range (a_r k), a_w k m < 1
  --> f8 : ∀ j < a_nJ, a_ci j < a_nP ∧ 0 < a_cw j ∧ 0 < a_al (a_ci j) 0 ∧ ∀ k < 3, a_al (a_ci j) k = a_al (a_ci j) 0
  --> f9 : ∀ j < a_nP, 0 ≤ a_kap j ∧ 0 < a_eps j
  --> f10 : a_nS ≤ a_M ∧ (∀ z < a_nS, ∀ l < rQ + 1, max (rbe l) 0 < a_ex (a_bc z)) ∧ (∀ z < a_nS, 0 ≤ a_U z) ∧ (psd a_nS fun z y => (if z = y then a_U z else 0) - a_U z * a_sg (a_ex (a_bc z)) (a_ex (a_bc y)) (a_bd z y) * a_U y) ∧ psd a_nS fun z y => (if z = y then a_U z else 0) - ∑ k ∈ range a_nK, a_O k z * a_O k y
  --> f12 : a_nV ≤ a_nP ∧ (∀ j < a_nV, a_job j j 0 0 0 = 1) ∧ ∀ j < a_nP, j < a_nV ∨ a_vm j = 0
  --> f13 : ∀ g < a_nG, a_gw g < a_nP ∧ 0 < a_go g ∧ a_job (a_g0 g) 0 0 (a_gw g) (a_glo g) = 1 ∧ (∀ a < a_nf g, a_fi g a < a_M ∧ 0 < 2 * a_ex (a_bc (a_fi g a)) + a_glo g) ∧ (∀ i < a_gn g, a_gi g i < a_nP ∧ a_job (a_gm g i) (a_gi g i) 0 (a_gw g) (a_gl2 g) = 1 ∧ ∀ j < i + 1, a_job (a_gl g i j) (a_gi g i) (a_gi g j) (a_gw g) (a_gl2 g) = 1) ∧ ∀ p < a_M, 0 < 2 * a_ex (a_bc p) + a_gl2 g
  --> f14 : 0 < a_th2 ∧ 0 ≤ a_th3 ∧ a_th1 + a_th2 + a_th3 ≤ 1 / 2 - 136 * reH
  --> f16 : psd a_M fun i j => (if i = j then 1 else 0) - if i < j then 0 else ↑(Numerics.fold i j) * ∑ p ∈ range (min (j + 1) a_M), a_X j p * a_XK i p
  --> f17 : psd a_M fun i j => (if i = j then 1 else 0) - if i < j then 0 else ↑(Numerics.fold i j) * ∑ p ∈ range (min (j + 1) a_M), a_L j p * a_LG i p
  --> f18 : psd a_nJ fun j l => (if j = l then a_th2 / (a_cw j * √(a_al (a_ci j) 0 / π) ^ 3) - a_Je j else 0) - if j < l then 0 else ↑(Numerics.fold j l) * (nrep (a_al (a_ci j) 0) (a_al (a_ci l) 0) (∑ k ∈ range 3, (a_ce (a_ci j) k - a_ce (a_ci l) k) ^ 2) - a_JJ j l)
  --> f19 : ∀ g < (a_nG + 6) / 7, ∀ h < min 7 (a_nG - g * 7), a_frame (g * 7 + h) = 1
  --> f20 : psd (a_M + a_M) fun i j => if i < a_M then if j < a_M then a_CC i j else a_CM i (j - a_M) else if j < a_M then a_CM j (i - a_M) else a_MM (i - a_M) (j - a_M)
  have s7 := kf_split tχ tw ow c
  --> s7 : (kf (fun x => w x + 1 * comb a_M a_χ c x) fun x => w x + 1 * comb a_M a_χ c x) = kf w w + bil a_M (fun p q => kf (a_χ p) (a_χ q)) c c - 2 * dot a_M c fun p => ip (a_σ p) w
  have eK : bil a_M (fun p q => kf (a_χ p) (a_χ q)) c c = bil a_M a_K c c := quad_congr (fun p hp q hq => kf_ga (f0 p hp) (f0 q hq)) c
  have eZ : dot a_M c (fun p => ip (a_σ p) w) = ∑ i ∈ range a_nZ, dot a_M (a_ZS · i) c * dot a_M (a_Z i) (fun p => ip (a_χ p) u) -
      ∑ i ∈ range a_nZ, dot a_M (a_ZS · i) c ^ 2 := by
    simp only [a_σ, ip_comb tζ tw.rapid, dot_comm (a := a_ZS _)]
    --> ⊢ (dot a_M c fun p => dot a_nZ (fun p => ip (a_ζ p) w) (a_ZS p)) = …
    rw [dot_comm, dot_dot, ← sum_sub_distrib]
    --> ⊢ (dot a_nZ (fun p => ip (a_ζ p) w) fun p => dot a_M (fun x => a_ZS x p) c) = ∑ x ∈ range a_nZ, ((dot a_M (fun x_1 => a_ZS x_1 x) c * dot a_M (a_Z x) fun p => ip (a_χ p) u) - dot a_M (fun x_1 => a_ZS x_1 x) c ^ 2)
    refine sum_congr rfl fun i hi => ?_
    --> i : ℕ;  hi : i ∈ range a_nZ
    --> ⊢ (fun p => ip (a_ζ p) w) i * (fun p => dot a_M (fun x => a_ZS x p) c) i = (dot a_M (fun x => a_ZS x i) c * dot a_M (a_Z i) fun p => ip (a_χ p) u) - dot a_M (fun x => a_ZS x i) c ^ 2
    have := ip_split tχ tw (tζ i (mem_range.1 hi)) c
    --> this : (ip (a_ζ i) fun x => w x + 1 * comb a_M a_χ c x) = ip (a_ζ i) w + dot a_M (fun p => ip (a_ζ i) (a_χ p)) c
    rw [← eu, dot_comm, dot_congr fun p hp => (ip_comm _ _).trans (hZ p hp i), dot_comm] at this
    --> this : ip (a_ζ i) u = ip (a_ζ i) w + dot a_M (fun p => a_ZS p i) c
    rw [← ip_comb tχ tu.rapid, ← a_ζ, this]; /-> ⊢ … = dot a_M (fun x => a_ZS x i) c * (ip (a_ζ i) w + dot a_M (fun p => a_ZS p i) c) - dot a_M (fun x => a_ZS x i) c ^ 2 -/ ring
  rw [← eu, eK, eZ] at s7
  --> s7 : kf u u = kf w w + bil a_M a_K c c - 2 * ((∑ i ∈ range a_nZ, dot a_M (fun x => a_ZS x i) c * dot a_M (a_Z i) fun p => ip (a_χ p) u) - ∑ i ∈ range a_nZ, dot a_M (fun x => a_ZS x i) c ^ 2)
  have s8 := mul_le_mul_of_nonneg_right f14.2.2 (kf_nonneg (u := w))
  --> s8 : (a_th1 + a_th2 + a_th3) * kf w w ≤ (1 / 2 - 136 * reH) * kf w w
  have ps : 2 * bil a_M a_CM c (fun p => ip (a_χ p) u) ≤ bil a_M a_CC c c + bil a_M a_MM (fun p => ip (a_χ p) u) fun p => ip (a_χ p) u :=
    psd_schur f20 c _
  have eC : a_CC = fun p q => (1 / 2 - 136 * reH) * (a_K p q + 2 * lowT (fun p q => ∑ i ∈ range a_nZ, a_ZS p i * a_ZS q i) p q) +
    lowT a_V p q + ∑ g ∈ range a_nG,
    1 / a_go g * (lowT (fun p q => ∑ i ∈ range (a_nf g), a_E g p i * a_E g q i) p q - lowT (a_GA g) p q) +
    a_th3 * lowT (fun p q => ∑ i ∈ range a_M, a_LS p i * a_LS q i) p q := rfl
  have eM : a_MM = fun p q => ∑ k ∈ range (a_nW + a_nK), ∑ m ∈ range (a_r k), (a_Yf k m p * a_Wf q k m + a_Yc k m p * a_Wc q k m) +
    (if p < a_nS then a_Sv p q else 0) + ∑ i ∈ range a_nR, a_R i p * a_R i q +
    a_th3 * lowT (fun p q => ∑ i ∈ range a_M, a_Lt p i * a_Lt q i) p q +
    ∑ g ∈ range a_nG, 1 / a_go g * lowT (fun p q => ∑ i ∈ range (a_nf g), a_Xs g p i * a_Xs g q i) p q := rfl
  unfold a_CM a_Tf a_Tc at ps
  --> ps : (2 * bil a_M (fun p q => -1 / 2 * (∑ g ∈ range a_nG, 2 / a_go g * ∑ i ∈ range (a_nf g), a_E g p i * a_Xs g q i - 2 * (1 / 2 - 136 * reH) * ∑ i ∈ range a_nZ, a_ZS p i * a_Z i q - 2 * a_th3 * ∑ i ∈ range a_M, a_LS p i * a_Lt q i + ∑ k ∈ range a_nW, ∑ m ∈ range (a_r k), (a_Uc p k m * a_Yf k m q - a_Uf p k m * a_Yc k m q))) c fun p => ip (a_χ p) u) ≤ …
  rw [eC, eM] at ps
  simp only [bil_add, bil_sub, bil_mul, bil_sum, bil_outer, bil_gram, bil_rows f10.1, qW] at ps
  rw [sum_range_add] at ps
  have k1 (k) : a_wt (a_nW + k) = 1 ∧ a_ia (a_nW + k) = 0 := by simp [a_wt, a_ia]
  simp only [k1, one_mul, zero_mul, sub_zero] at ps
  have s9 (i) : dot a_M (tri a_L i) (fun p => ip (a_χ p) w) ^ 2 = dot a_M (a_LS · i) c ^ 2 +
      dot a_M (a_Lt · i) (fun p => ip (a_χ p) u) ^ 2 - 2 * (dot a_M (a_LS · i) c * dot a_M (a_Lt · i) fun p => ip (a_χ p) u) := by
    rw [dot_congr hy, dot_comm, dot_sub, show (a_Lt · i) = tri a_L i from rfl]
    --> ⊢ (dot a_M (fun p => ip (a_χ p) u) (tri a_L i) - dot a_M (fun p => dot a_M (fun x => a_S x p) c) (tri a_L i)) ^ 2 = dot a_M (fun x => a_LS x i) c ^ 2 + (dot a_M (tri a_L i) fun p => ip (a_χ p) u) ^ 2 - 2 * (dot a_M (fun x => a_LS x i) c * dot a_M (tri a_L i) fun p => ip (a_χ p) u)
    simp only [a_LS, sum_tri, dot_dot]
    --> ⊢ … = (dot a_M (tri a_L i) fun p => dot a_M (fun x => a_S x p) c) ^ 2 + … - 2 * ((dot a_M (tri a_L i) fun p => dot a_M (fun x => a_S x p) c) * …)
    simp only [dot_comm (b := tri a_L i)]; /-> ⊢ (… - dot a_M (tri a_L i) …) ^ 2 = (dot a_M (tri a_L i) fun p => dot a_M (fun x => a_S x p) c) ^ 2 + (dot a_M (tri a_L i) fun p => ip (a_χ p) u) ^ 2 - 2 * ((dot a_M (tri a_L i) fun p => dot a_M (fun x => a_S x p) c) * …) -/ ring
  simp only [s9, sum_sub_distrib, sum_add_distrib, ← mul_sum] at s6
  --> s6 : (∑ x ∈ range a_M, dot a_M (fun x_1 => a_LS x_1 x) c ^ 2 + ∑ x ∈ range a_M, (dot a_M (fun x_1 => a_Lt x_1 x) fun p => ip (a_χ p) u) ^ 2 - 2 * ∑ i ∈ range a_M, dot a_M (fun x => a_LS x i) c * dot a_M (fun x => a_Lt x i) fun p => ip (a_χ p) u) ≤ kf w w
  have s6 := mul_le_mul_of_nonneg_left s6 f14.2.1
  --> s6 : a_th3 * … ≤ a_th3 * kf w w
  rw [sum_add_distrib, sum_add_distrib] at s2
  rw [sum_add_distrib, sum_add_distrib] at s3
  simp only [one_mul, ip_comb tχ tu.rapid]
  --> ⊢ 0 ≤ … + (… + ∑ x ∈ range a_nR, (dot a_M (a_R x) fun p => ip (a_χ p) u) * dot a_M (a_R x) fun p => ip (a_χ p) u)
  linear_combination ps + s1 + s2 + s3 + s4 + s5 + s6 - (1 / 2 - 136 * reH) * s7 + s8

theorem a_plane (hR : Rad.Facts) (hH : HF.Facts) (hU : U.Facts) :
    AtLeast ((molecule 34 17 nuclei).perturb fun x => ∑ i, uP 0 (x i)) (molecule 34 17 nuclei).groundEnergy := by
  have tχ := a_tχ h
  --> tχ : ∀ p < a_M, Trial (a_χ p)
  have h' := h
  --> h' : Plane0.Facts
  obtain ⟨f0, f1, f2, f3, f4, f5, f6, f7, f8, f9, f10, f11, f12, f13, f14, f15, f16, f17, f18, f19, f20, -⟩ := h
  --> f0 : ∀ p < a_M, 0 < a_ex (a_bc p);  f1 : ∀ j < a_nP, ∀ k < 3, 0 ≤ a_al j k
  --> f2 : 0 < a_nP ∧ ∀ k < 3, a_al 0 k = 0
  --> f3 : ∀ A < 12, ∀ j < rN, a_ni A j < a_nP ∧ a_pat (a_ni A j) = A ∧ ∀ k < 3, a_al (a_ni A j) k = rb j ∧ a_pof (a_ni A j) k = 0
  --> f4 : ∀ A < 6, ∀ n < un (uty A), a_ui A n < a_nP ∧ a_pat (a_ui A n) = uat A ∧ ∀ k < 3, a_al (a_ui A n) k = pick k (ua (uty A) n) (ua (uty A) n) (ub (uty A) n) ∧ a_pof (a_ui A n) k = pick k 0 0 (uz (uty A) n)
  --> f5 : ∀ t < rT, 0 ≤ a_lw t ∧ ∀ a < a_ln t, a_li t a < a_nP ∧ ∀ k < 3, a_al (a_li t a) k = rtau t
  --> f6 : ∀ k < a_nW, a_wi k < a_nP ∧ a_wj k < a_nP ∧ a_wb k < rT ∧ 0 ≤ a_wo k ∧ 0 < a_eta k ∧ a_wi k < a_nV ∧ a_pat (a_wj k) = a_pat (a_wi k) ∧ ∀ d < 3, a_al (a_wi k) d = 2 * rtau (a_wb k) ∧ a_al (a_wj k) d = 4 * rtau (a_wb k) ∧ a_pof (a_wj k) d = a_pof (a_wi k) d
  --> f7 : ∀ k < a_nW + a_nK, (∀ m < a_r k, 0 < a_w k m) ∧ ∑ m ∈ range (a_r k), a_w k m < 1
  --> f8 : ∀ j < a_nJ, a_ci j < a_nP ∧ 0 < a_cw j ∧ 0 < a_al (a_ci j) 0 ∧ ∀ k < 3, a_al (a_ci j) k = a_al (a_ci j) 0
  --> f9 : ∀ j < a_nP, 0 ≤ a_kap j ∧ 0 < a_eps j
  --> f10 : a_nS ≤ a_M ∧ (∀ z < a_nS, ∀ l < rQ + 1, max (rbe l) 0 < a_ex (a_bc z)) ∧ (∀ z < a_nS, 0 ≤ a_U z) ∧ (psd a_nS fun z y => (if z = y then a_U z else 0) - a_U z * a_sg (a_ex (a_bc z)) (a_ex (a_bc y)) (a_bd z y) * a_U y) ∧ psd a_nS fun z y => (if z = y then a_U z else 0) - ∑ k ∈ range a_nK, a_O k z * a_O k y
  --> f12 : a_nV ≤ a_nP ∧ (∀ j < a_nV, a_job j j 0 0 0 = 1) ∧ ∀ j < a_nP, j < a_nV ∨ a_vm j = 0
  --> f13 : ∀ g < a_nG, a_gw g < a_nP ∧ 0 < a_go g ∧ a_job (a_g0 g) 0 0 (a_gw g) (a_glo g) = 1 ∧ (∀ a < a_nf g, a_fi g a < a_M ∧ 0 < 2 * a_ex (a_bc (a_fi g a)) + a_glo g) ∧ (∀ i < a_gn g, a_gi g i < a_nP ∧ a_job (a_gm g i) (a_gi g i) 0 (a_gw g) (a_gl2 g) = 1 ∧ ∀ j < i + 1, a_job (a_gl g i j) (a_gi g i) (a_gi g j) (a_gw g) (a_gl2 g) = 1) ∧ ∀ p < a_M, 0 < 2 * a_ex (a_bc p) + a_gl2 g
  --> f14 : 0 < a_th2 ∧ 0 ≤ a_th3 ∧ a_th1 + a_th2 + a_th3 ≤ 1 / 2 - 136 * reH
  --> f16 : psd a_M fun i j => (if i = j then 1 else 0) - if i < j then 0 else ↑(Numerics.fold i j) * ∑ p ∈ range (min (j + 1) a_M), a_X j p * a_XK i p
  --> f17 : psd a_M fun i j => (if i = j then 1 else 0) - if i < j then 0 else ↑(Numerics.fold i j) * ∑ p ∈ range (min (j + 1) a_M), a_L j p * a_LG i p
  --> f18 : psd a_nJ fun j l => (if j = l then a_th2 / (a_cw j * √(a_al (a_ci j) 0 / π) ^ 3) - a_Je j else 0) - if j < l then 0 else ↑(Numerics.fold j l) * (nrep (a_al (a_ci j) 0) (a_al (a_ci l) 0) (∑ k ∈ range 3, (a_ce (a_ci j) k - a_ce (a_ci l) k) ^ 2) - a_JJ j l)
  --> f19 : ∀ g < (a_nG + 6) / 7, ∀ h < min 7 (a_nG - g * 7), a_frame (g * 7 + h) = 1
  --> f20 : psd (a_M + a_M) fun i j => if i < a_M then if j < a_M then a_CC i j else a_CM i (j - a_M) else if j < a_M then a_CM j (i - a_M) else a_MM (i - a_M) (j - a_M)
  have rp (b) := (trial_comb tχ b).rapid
  --> rp : ∀ (b : ℕ → ℝ), Rapid (comb a_M a_χ b)
  refine many_body (nW := a_nW) (ln := a_ln) (wb := a_wb) (lw := a_lw) (wo := a_wo) (wc := a_wc) (lq := a_lq)
    (wP := fun k => a_ce (a_wi k)) (lP := fun t a => a_ce (a_li t a)) (μ := a_mu)
    (cS := ∑ k ∈ range a_nK, a_wc (a_nW + k) ^ 2 / 2 + ∑ i ∈ range a_nR, (0 + 2 * ip (comb a_M a_χ (a_R i)) (comb a_M a_χ (a_R i))))
    hR (fun t ht => (f5 t ht).1) (fun k hk => (f6 k hk).2.2.1) (fun k hk => (f6 k hk).2.2.2.1) (fun t ht y => ?_)
    (tempered_uP hU 0) (a_tF h' a_vv) (fun y => ?_) (fun ψ hP tψ nr => ⟨fun k hk => ?_, ?_⟩) (fun u tu => a_one_body h' tu) ?_
  --> t : ℕ;  ht : t < rT;  y : Space
  --> ⊢ ∑ k ∈ range a_nW, (if a_wb k = t then a_wo k else 0) * ga (4 * rtau (a_wb k)) (a_ce (a_wi k)) y ≤ rom t - a_lw t
  · have := a_pos h' (q := t + 4) (by omega) y
    --> this : 0 ≤ a_F (a_cf (t + 4)) y
    unfold a_F a_cf at this
    simp only [show t + 4 ≠ 0 by omega, show t + 4 ≠ 1 by omega, show t + 4 ≠ 2 by omega, show t + 4 ≠ 3 by omega,
      if_false, dot_sub, dot_sum, a_one, a_G0 h', Nat.add_sub_cancel, mul_one, sub_nonneg] at this
    --> this : ∑ x ∈ range a_nW, (if a_wb x = t then a_wo x else 0) * a_G (a_wj x) y ≤ rom t - a_lw t
    exact le_of_eq_of_le (sum_congr rfl fun k hk => by rw [(a_Gw h' (mem_range.1 hk) y).2.1]) this
  --> y : Space
  --> ⊢ a_F a_vv y = uP 0 y - ∑ A ∈ range 12, nZ A * ∑ j ∈ range rN, rnu j * ga (rb j) (nX A) y + ∑ t ∈ range rT, a_lw t * (∑ a ∈ range (a_ln t), a_lq t a * ga (rtau t) (a_ce (a_li t a)) y - 1 / 2) + ∑ k ∈ range a_nW, a_wo k * a_wc k * ga (2 * rtau (a_wb k)) (a_ce (a_wi k)) y - ∑ k ∈ range a_nW, a_wo k / 2 * ga (4 * rtau (a_wb k)) (a_ce (a_wi k)) y - a_mu
  · rw [a_F_vv, a_G0 h', mul_one, mul_one]
    --> ⊢ ∑ A ∈ range 6, ∑ n ∈ range (un (uty A)), uc 0 (uty A) n * a_G (a_ui A n) y - ∑ A ∈ range 12, nZ A * ∑ n ∈ range rN, rnu n * a_G (a_ni A n) y + ∑ t ∈ range rT, a_lw t * (∑ a ∈ range (a_ln t), a_lq t a * a_G (a_li t a) y - 1 / 2) + ∑ k ∈ range a_nW, a_wo k * a_wc k * a_G (a_wi k) y - ∑ k ∈ range a_nW, a_wo k / 2 * a_G (a_wj k) y - a_mu = …
    refine congrArg (· - _) (congrArg₂ _ (congrArg₂ _ (congrArg₂ _ (congrArg₂ _ ?_ ?_) ?_) ?_) ?_)
    --> ⊢ ∑ A ∈ range 6, ∑ n ∈ range (un (uty A)), uc 0 (uty A) n * a_G (a_ui A n) y = uP 0 y
    · refine sum_congr rfl fun A hA => sum_congr rfl fun n hn => congrArg _ ?_
      --> A : ℕ;  hA : A ∈ range 6;  n : ℕ;  hn : n ∈ range (un (uty A))
      --> ⊢ a_G (a_ui A n) y = ge (fun k => pick k (ua (uty A) n) (ua (uty A) n) (ub (uty A) n)) (fun k => nX (uat A) k + pick k 0 0 (uz (uty A) n)) (co y)
      obtain ⟨a, b, c⟩ := f4 A (mem_range.1 hA) n (mem_range.1 hn)
      --> a : a_ui A n < a_nP;  b : a_pat (a_ui A n) = uat A
      --> c : ∀ k < 3, a_al (a_ui A n) k = pick k (ua (uty A) n) (ua (uty A) n) (ub (uty A) n) ∧ a_pof (a_ui A n) k = pick k 0 0 (uz (uty A) n)
      exact (a_G_eq a y).trans (ge_cg (fun k hk => ⟨(c k hk).1, by rw [a_ce, b, (c k hk).2]⟩) _)
    --> ⊢ ∑ A ∈ range 12, nZ A * ∑ n ∈ range rN, rnu n * a_G (a_ni A n) y = ∑ A ∈ range 12, nZ A * ∑ j ∈ range rN, rnu j * ga (rb j) (nX A) y
    · refine sum_congr rfl fun A hA => congrArg _ (sum_congr rfl fun n hn => congrArg _ ?_)
      --> A : ℕ;  hA : A ∈ range 12;  n : ℕ;  hn : n ∈ range rN  ⊢ a_G (a_ni A n) y = ga (rb n) (nX A) y
      obtain ⟨a, b, c⟩ := f3 A (mem_range.1 hA) n (mem_range.1 hn)
      --> a : a_ni A n < a_nP;  b : a_pat (a_ni A n) = A
      --> c : ∀ k < 3, a_al (a_ni A n) k = rb n ∧ a_pof (a_ni A n) k = 0
      exact (a_G_eq a y).trans (ge_ga (fun k hk => ⟨(c k hk).1, by rw [a_ce, b, (c k hk).2, add_zero]⟩) _)
    --> ⊢ ∑ t ∈ range rT, a_lw t * (∑ a ∈ range (a_ln t), a_lq t a * a_G (a_li t a) y - 1 / 2) = ∑ t ∈ range rT, a_lw t * (∑ a ∈ range (a_ln t), a_lq t a * ga (rtau t) (a_ce (a_li t a)) y - 1 / 2)
    · refine sum_congr rfl fun t ht => congrArg _ (congrArg (· - _) (sum_congr rfl fun n hn => congrArg _ ?_))
      --> t : ℕ;  ht : t ∈ range rT;  n : ℕ;  hn : n ∈ range (a_ln t)
      --> ⊢ a_G (a_li t n) y = ga (rtau t) (a_ce (a_li t n)) y
      obtain ⟨a, c⟩ := (f5 t (mem_range.1 ht)).2 n (mem_range.1 hn)
      --> a : a_li t n < a_nP;  c : ∀ k < 3, a_al (a_li t n) k = rtau t
      exact (a_G_eq a y).trans (ge_ga (fun k hk => ⟨c k hk, rfl⟩) _)
    --> ⊢ ∑ k ∈ range a_nW, a_wo k * a_wc k * a_G (a_wi k) y = ∑ k ∈ range a_nW, a_wo k * a_wc k * ga (2 * rtau (a_wb k)) (a_ce (a_wi k)) y
    · exact sum_congr rfl fun k hk => congrArg _ (a_Gw h' (mem_range.1 hk) y).1
    --> ⊢ ∑ k ∈ range a_nW, a_wo k / 2 * a_G (a_wj k) y = ∑ k ∈ range a_nW, a_wo k / 2 * ga (4 * rtau (a_wb k)) (a_ce (a_wi k)) y
    · exact sum_congr rfl fun k hk => congrArg _ (a_Gw h' (mem_range.1 hk) y).2.1
  --> ψ : Config 34 → ℝ;  hP : Pauli 17 ψ;  tψ : Test ψ;  nr : ∫ (x : Config 34), ψ x ^ 2 = 1;  k : ℕ
  --> hk : k < a_nW
  --> ⊢ LEV ψ (winF (a_r k) (a_w k) (a_k k) (a_f k) (a_c k) fun f y => a_g k y * f y) fun x => (∑ i, ga (2 * rtau (a_wb k)) (a_ce (a_wi k)) (x i)) ^ 2 / 2 - a_wc k * ∑ i, ga (2 * rtau (a_wb k)) (a_ce (a_wi k)) (x i) + a_wc k ^ 2 / 2
  · have : 0 ≤ 2 * rtau (a_wb k) := by linarith [hR.2.2.1 _ (f6 k hk).2.2.1]
    exact lev_win hP tψ nr _ (fun _ => rp _) (fun _ => rp _) (f7 k (by omega)) (tempered_ga this _) (ga_le this) _
  --> ψ : Config 34 → ℝ;  hP : Pauli 17 ψ;  tψ : Test ψ;  nr : ∫ (x : Config 34), ψ x ^ 2 = 1  ⊢ (long)
  · simp only [← add_assoc (pairSum _ _)]
    exact (lev_sites (f := a_χ) (P := a_bP) (φ := fun k => a_f (a_nW + k)) (χ := fun k => a_c (a_nW + k)) (r := fun k => a_r (a_nW + k))
      (w := fun k => a_w (a_nW + k)) hP tψ nr hR f10.2.1 f10.2.2.2.1 (fun _ => rfl) f10.2.2.1 f10.2.2.2.2
      (fun _ _ => rp _) (fun _ _ => rp _) (fun k hk => f7 _ (by omega)) _ _).add (LEV.sum fun i _ => lev_occ hP tψ nr (rp _))
  --> ⊢ … ≤ nuclearRepulsion nuclei + 34 * a_mu - 1156 * rc1 - 561 * rc2 - ∑ t ∈ range rT, a_lw t * ((∑ a ∈ range (a_ln t), ∑ b ∈ range (a_ln t), a_lq t a * rexp (-rtau t * dd (a_ce (a_li t a)) (a_ce (a_li t b))) * a_lq t b) / 2) - ∑ k ∈ range a_nW, a_wo k * (a_wc k ^ 2 / 2) - (∑ k ∈ range a_nK, a_wc (a_nW + k) ^ 2 / 2 + ∑ i ∈ range a_nR, (0 + 2 * ip (comb a_M a_χ (a_R i)) (comb a_M a_χ (a_R i))))
  · refine (hf_upper hH).trans ?_
    --> ⊢ Eup ≤ nuclearRepulsion nuclei + 34 * a_mu - 1156 * rc1 - 561 * rc2 - ∑ t ∈ range rT, a_lw t * ((∑ a ∈ range (a_ln t), ∑ b ∈ range (a_ln t), a_lq t a * rexp (-rtau t * dd (a_ce (a_li t a)) (a_ce (a_li t b))) * a_lq t b) / 2) - ∑ k ∈ range a_nW, a_wo k * (a_wc k ^ 2 / 2) - (∑ k ∈ range a_nK, a_wc (a_nW + k) ^ 2 / 2 + ∑ i ∈ range a_nR, (0 + 2 * ip (comb a_M a_χ (a_R i)) (comb a_M a_χ (a_R i))))
    simp only [a_ipcc h']
    --> ⊢ Eup ≤ … - (… + ∑ x ∈ range a_nR, (0 + 2 * ∑ p ∈ range a_M, a_R x p * ∑ q ∈ range a_M, a_S p q * a_R x q))
    rw [nuclei_eq, nuclearRepulsion_nucleiOf]
    --> ⊢ Eup ≤ ∑ a ∈ range 12, ∑ b ∈ range a, nZ a * nZ b / √(∑ k ∈ range 3, (nX a k - nX b k) ^ 2) + 34 * a_mu - 1156 * rc1 - 561 * rc2 - … - … - …
    exact f15
end
end QM
end
end

-- Module Plane1
def Plane1.Facts : Prop :=
  (∀ «p» : ℕ, «p» < (Numerics.«b_M») → ((0 : ℝ) < (Numerics.«b_ex» (Numerics.«b_bc» «p»)))) ∧
  (∀ «j» : ℕ, «j» < (Numerics.«b_nP») → (∀ «k» : ℕ, «k» < (3 : ℕ) → ((0 : ℝ) ≤ (Numerics.«b_al» «j» «k»)))) ∧
  (((0 : ℕ) < (Numerics.«b_nP»)) ∧ (∀ «k» : ℕ, «k» < (3 : ℕ) → … (the rest restates the numerics in Lean)
section
/-! A lower bound on the energy of the molecule in the potential `uP 1`. -/
noncomputable section
namespace QM
open Finset Real Numerics

def b_χ (p : ℕ) : Space → ℝ := ga (b_ex (b_bc p)) (b_bP p)
def b_G (j : ℕ) (x : Space) : ℝ := if j < b_nP then ge (b_al j) (b_ce j) (co x) else 0
def b_F (c : ℕ → ℝ) (x : Space) : ℝ := dot b_nP c fun j => b_G j x
def b_f (k m : ℕ) : Space → ℝ := comb b_M b_χ (b_Yf k m)
def b_c (k m : ℕ) : Space → ℝ := comb b_M b_χ (b_Yc k m)
def b_ζ (i : ℕ) : Space → ℝ := comb b_M b_χ (b_Z i)
def b_σ (p : ℕ) : Space → ℝ := comb b_nZ b_ζ (b_ZS p)
def b_g (k : ℕ) : Space → ℝ := ga (2 * rtau (b_wb k)) (b_ce (b_wi k))

theorem b_one (i : ℕ) (r : ℝ) (x) : dot b_nP (fun j => if i = j then r else 0) (fun j => b_G j x) = r * b_G i x := by
  by_cases h : i < b_nP
  --> h : i < b_nP
  · exact dot_one h
  --> h : ¬i < b_nP
  · simp only [dot, ite_mul, zero_mul, sum_ite_eq, mem_range, h, if_false]; /-> ⊢ 0 = r * b_G i x -/ simp [b_G, h]

theorem b_G_eq {j : ℕ} (h : j < b_nP) (x) : b_G j x = ge (b_al j) (b_ce j) (co x) := if_pos h

theorem b_F_vv (x) : b_F b_vv x = ∑ A ∈ range 6, ∑ n ∈ range (un (uty A)), uc 1 (uty A) n * b_G (b_ui A n) x -
    ∑ A ∈ range 12, nZ A * ∑ n ∈ range rN, rnu n * b_G (b_ni A n) x +
    ∑ t ∈ range rT, b_lw t * (∑ a ∈ range (b_ln t), b_lq t a * b_G (b_li t a) x - 1 / 2 * b_G 0 x) +
    ∑ k ∈ range b_nW, b_wo k * b_wc k * b_G (b_wi k) x - ∑ k ∈ range b_nW, b_wo k / 2 * b_G (b_wj k) x - b_mu * b_G 0 x := by
  unfold b_F b_vv
  simp only [dot_sub, dot_add, dot_sum, dot_mul, b_one]

section
variable (h : Plane1.Facts)
include h

theorem b_tχ : ∀ p < b_M, Trial (b_χ p) := fun p hp => trial_ga (h.1 p hp) _

theorem b_tG (j) : Tempered (b_G j) := by
  by_cases e : j < b_nP
  --> e : j < b_nP
  · rw [funext (b_G_eq e)]; /-> ⊢ Tempered fun x => ge (b_al j) (b_ce j) (co x) -/ exact tempered_ge (h.2.1 j e) _
  --> e : ¬j < b_nP
  · unfold b_G; simp only [e, if_false]; fun_prop

theorem b_tF (c) : Tempered (b_F c) := Tempered.sum (range b_nP) fun j _ => (Tempered.const (c j)).mul (b_tG h j)

theorem b_G0 (x) : b_G 0 x = 1 := by
  rw [b_G_eq h.2.2.1.1, ge_ga fun k hk => ⟨h.2.2.1.2 k hk, rfl⟩]; /-> ⊢ ga 0 (b_ce 0) x = 1 -/ simp [ga]

theorem b_Gw {k} (hk : k < b_nW) (x) : b_G (b_wi k) x = b_g k x ∧ b_G (b_wj k) x = ga (4 * rtau (b_wb k)) (b_ce (b_wi k)) x ∧
    b_G (b_wj k) x = b_g k x ^ 2 := by
  obtain ⟨f0, f1, f2, f3, f4, f5, f6, f7, f8, f9, f10, f11, f12, f13, f14, f15, f16, f17, f18, f19, f20, -⟩ := h
  --> f0 : ∀ p < b_M, 0 < b_ex (b_bc p);  f1 : ∀ j < b_nP, ∀ k < 3, 0 ≤ b_al j k
  --> f2 : 0 < b_nP ∧ ∀ k < 3, b_al 0 k = 0
  --> f3 : ∀ A < 12, ∀ j < rN, b_ni A j < b_nP ∧ b_pat (b_ni A j) = A ∧ ∀ k < 3, b_al (b_ni A j) k = rb j ∧ b_pof (b_ni A j) k = 0
  --> f4 : ∀ A < 6, ∀ n < un (uty A), b_ui A n < b_nP ∧ b_pat (b_ui A n) = uat A ∧ ∀ k < 3, b_al (b_ui A n) k = pick k (ua (uty A) n) (ua (uty A) n) (ub (uty A) n) ∧ b_pof (b_ui A n) k = pick k 0 0 (uz (uty A) n)
  --> f5 : ∀ t < rT, 0 ≤ b_lw t ∧ ∀ a < b_ln t, b_li t a < b_nP ∧ ∀ k < 3, b_al (b_li t a) k = rtau t
  --> f6 : ∀ k < b_nW, b_wi k < b_nP ∧ b_wj k < b_nP ∧ b_wb k < rT ∧ 0 ≤ b_wo k ∧ 0 < b_eta k ∧ b_wi k < b_nV ∧ b_pat (b_wj k) = b_pat (b_wi k) ∧ ∀ d < 3, b_al (b_wi k) d = 2 * rtau (b_wb k) ∧ b_al (b_wj k) d = 4 * rtau (b_wb k) ∧ b_pof (b_wj k) d = b_pof (b_wi k) d
  --> f7 : ∀ k < b_nW + b_nK, (∀ m < b_r k, 0 < b_w k m) ∧ ∑ m ∈ range (b_r k), b_w k m < 1
  --> f8 : ∀ j < b_nJ, b_ci j < b_nP ∧ 0 < b_cw j ∧ 0 < b_al (b_ci j) 0 ∧ ∀ k < 3, b_al (b_ci j) k = b_al (b_ci j) 0
  --> f9 : ∀ j < b_nP, 0 ≤ b_kap j ∧ 0 < b_eps j
  --> f10 : b_nS ≤ b_M ∧ (∀ z < b_nS, ∀ l < rQ + 1, max (rbe l) 0 < b_ex (b_bc z)) ∧ (∀ z < b_nS, 0 ≤ b_U z) ∧ (psd b_nS fun z y => (if z = y then b_U z else 0) - b_U z * b_sg (b_ex (b_bc z)) (b_ex (b_bc y)) (b_bd z y) * b_U y) ∧ psd b_nS fun z y => (if z = y then b_U z else 0) - ∑ k ∈ range b_nK, b_O k z * b_O k y
  --> f12 : b_nV ≤ b_nP ∧ (∀ j < b_nV, b_job j j 0 0 0 = 1) ∧ ∀ j < b_nP, j < b_nV ∨ b_vm j = 0
  --> f13 : ∀ g < b_nG, b_gw g < b_nP ∧ 0 < b_go g ∧ b_job (b_g0 g) 0 0 (b_gw g) (b_glo g) = 1 ∧ (∀ a < b_nf g, b_fi g a < b_M ∧ 0 < 2 * b_ex (b_bc (b_fi g a)) + b_glo g) ∧ (∀ i < b_gn g, b_gi g i < b_nP ∧ b_job (b_gm g i) (b_gi g i) 0 (b_gw g) (b_gl2 g) = 1 ∧ ∀ j < i + 1, b_job (b_gl g i j) (b_gi g i) (b_gi g j) (b_gw g) (b_gl2 g) = 1) ∧ ∀ p < b_M, 0 < 2 * b_ex (b_bc p) + b_gl2 g
  --> f14 : 0 < b_th2 ∧ 0 ≤ b_th3 ∧ b_th1 + b_th2 + b_th3 ≤ 1 / 2 - 136 * reH
  --> f16 : psd b_M fun i j => (if i = j then 1 else 0) - if i < j then 0 else ↑(Numerics.fold i j) * ∑ p ∈ range (min (j + 1) b_M), b_X j p * b_XK i p
  --> f17 : psd b_M fun i j => (if i = j then 1 else 0) - if i < j then 0 else ↑(Numerics.fold i j) * ∑ p ∈ range (min (j + 1) b_M), b_L j p * b_LG i p
  --> f18 : psd b_nJ fun j l => (if j = l then b_th2 / (b_cw j * √(b_al (b_ci j) 0 / π) ^ 3) - b_Je j else 0) - if j < l then 0 else ↑(Numerics.fold j l) * (nrep (b_al (b_ci j) 0) (b_al (b_ci l) 0) (∑ k ∈ range 3, (b_ce (b_ci j) k - b_ce (b_ci l) k) ^ 2) - b_JJ j l)
  --> f19 : ∀ g < (b_nG + 6) / 7, ∀ h < min 7 (b_nG - g * 7), b_frame (g * 7 + h) = 1
  --> f20 : psd (b_M + b_M) fun i j => if i < b_M then if j < b_M then b_CC i j else b_CM i (j - b_M) else if j < b_M then b_CM j (i - b_M) else b_MM (i - b_M) (j - b_M)
  obtain ⟨a, b, -, -, -, -, e, d⟩ := f6 k hk
  --> a : b_wi k < b_nP;  b : b_wj k < b_nP;  e : b_pat (b_wj k) = b_pat (b_wi k)
  --> d : ∀ d < 3, b_al (b_wi k) d = 2 * rtau (b_wb k) ∧ b_al (b_wj k) d = 4 * rtau (b_wb k) ∧ b_pof (b_wj k) d = b_pof (b_wi k) d
  have : b_G (b_wj k) x = ga (4 * rtau (b_wb k)) (b_ce (b_wi k)) x :=
    (b_G_eq b x).trans (ge_ga (fun i hi => ⟨(d i hi).2.1, by simp only [b_ce, e, (d i hi).2.2]⟩) x)
  refine ⟨(b_G_eq a x).trans (ge_ga (fun i hi => ⟨(d i hi).1, rfl⟩) x), this, this.trans ?_⟩
  --> ⊢ ga (4 * rtau (b_wb k)) (b_ce (b_wi k)) x = b_g k x ^ 2
  simp only [b_g, ga, ← exp_nat_mul]; congr 1; push_cast; /-> ⊢ -(4 * rtau (b_wb k)) * ‖x - pt (b_ce (b_wi k))‖ ^ 2 = 2 * (-(2 * rtau (b_wb k)) * ‖x - pt (b_ce (b_wi k))‖ ^ 2) -/ ring

theorem b_pos {q} (hq : q < rT + 4) (x) : 0 ≤ b_F (b_cf q) x := by
  obtain ⟨f0, f1, f2, f3, f4, f5, f6, f7, f8, f9, f10, f11, f12, f13, f14, f15, f16, f17, f18, f19, f20, -⟩ := h
  --> f0 : ∀ p < b_M, 0 < b_ex (b_bc p);  f1 : ∀ j < b_nP, ∀ k < 3, 0 ≤ b_al j k
  --> f2 : 0 < b_nP ∧ ∀ k < 3, b_al 0 k = 0
  --> f3 : ∀ A < 12, ∀ j < rN, b_ni A j < b_nP ∧ b_pat (b_ni A j) = A ∧ ∀ k < 3, b_al (b_ni A j) k = rb j ∧ b_pof (b_ni A j) k = 0
  --> f4 : ∀ A < 6, ∀ n < un (uty A), b_ui A n < b_nP ∧ b_pat (b_ui A n) = uat A ∧ ∀ k < 3, b_al (b_ui A n) k = pick k (ua (uty A) n) (ua (uty A) n) (ub (uty A) n) ∧ b_pof (b_ui A n) k = pick k 0 0 (uz (uty A) n)
  --> f5 : ∀ t < rT, 0 ≤ b_lw t ∧ ∀ a < b_ln t, b_li t a < b_nP ∧ ∀ k < 3, b_al (b_li t a) k = rtau t
  --> f6 : ∀ k < b_nW, b_wi k < b_nP ∧ b_wj k < b_nP ∧ b_wb k < rT ∧ 0 ≤ b_wo k ∧ 0 < b_eta k ∧ b_wi k < b_nV ∧ b_pat (b_wj k) = b_pat (b_wi k) ∧ ∀ d < 3, b_al (b_wi k) d = 2 * rtau (b_wb k) ∧ b_al (b_wj k) d = 4 * rtau (b_wb k) ∧ b_pof (b_wj k) d = b_pof (b_wi k) d
  --> f7 : ∀ k < b_nW + b_nK, (∀ m < b_r k, 0 < b_w k m) ∧ ∑ m ∈ range (b_r k), b_w k m < 1
  --> f8 : ∀ j < b_nJ, b_ci j < b_nP ∧ 0 < b_cw j ∧ 0 < b_al (b_ci j) 0 ∧ ∀ k < 3, b_al (b_ci j) k = b_al (b_ci j) 0
  --> f9 : ∀ j < b_nP, 0 ≤ b_kap j ∧ 0 < b_eps j
  --> f10 : b_nS ≤ b_M ∧ (∀ z < b_nS, ∀ l < rQ + 1, max (rbe l) 0 < b_ex (b_bc z)) ∧ (∀ z < b_nS, 0 ≤ b_U z) ∧ (psd b_nS fun z y => (if z = y then b_U z else 0) - b_U z * b_sg (b_ex (b_bc z)) (b_ex (b_bc y)) (b_bd z y) * b_U y) ∧ psd b_nS fun z y => (if z = y then b_U z else 0) - ∑ k ∈ range b_nK, b_O k z * b_O k y
  --> f12 : b_nV ≤ b_nP ∧ (∀ j < b_nV, b_job j j 0 0 0 = 1) ∧ ∀ j < b_nP, j < b_nV ∨ b_vm j = 0
  --> f13 : ∀ g < b_nG, b_gw g < b_nP ∧ 0 < b_go g ∧ b_job (b_g0 g) 0 0 (b_gw g) (b_glo g) = 1 ∧ (∀ a < b_nf g, b_fi g a < b_M ∧ 0 < 2 * b_ex (b_bc (b_fi g a)) + b_glo g) ∧ (∀ i < b_gn g, b_gi g i < b_nP ∧ b_job (b_gm g i) (b_gi g i) 0 (b_gw g) (b_gl2 g) = 1 ∧ ∀ j < i + 1, b_job (b_gl g i j) (b_gi g i) (b_gi g j) (b_gw g) (b_gl2 g) = 1) ∧ ∀ p < b_M, 0 < 2 * b_ex (b_bc p) + b_gl2 g
  --> f14 : 0 < b_th2 ∧ 0 ≤ b_th3 ∧ b_th1 + b_th2 + b_th3 ≤ 1 / 2 - 136 * reH
  --> f16 : psd b_M fun i j => (if i = j then 1 else 0) - if i < j then 0 else ↑(Numerics.fold i j) * ∑ p ∈ range (min (j + 1) b_M), b_X j p * b_XK i p
  --> f17 : psd b_M fun i j => (if i = j then 1 else 0) - if i < j then 0 else ↑(Numerics.fold i j) * ∑ p ∈ range (min (j + 1) b_M), b_L j p * b_LG i p
  --> f18 : psd b_nJ fun j l => (if j = l then b_th2 / (b_cw j * √(b_al (b_ci j) 0 / π) ^ 3) - b_Je j else 0) - if j < l then 0 else ↑(Numerics.fold j l) * (nrep (b_al (b_ci j) 0) (b_al (b_ci l) 0) (∑ k ∈ range 3, (b_ce (b_ci j) k - b_ce (b_ci l) k) ^ 2) - b_JJ j l)
  --> f19 : ∀ g < (b_nG + 6) / 7, ∀ h < min 7 (b_nG - g * 7), b_frame (g * 7 + h) = 1
  --> f20 : psd (b_M + b_M) fun i j => if i < b_M then if j < b_M then b_CC i j else b_CM i (j - b_M) else if j < b_M then b_CM j (i - b_M) else b_MM (i - b_M) (j - b_M)
  obtain ⟨root, node, leaf⟩ := f11
  --> root : ∀ q < rT + 4, q < b_nB ∧ b_tq q = q ∧ ∀ k < 3, b_lo q k ≤ -65536 ∧ 65536 ≤ b_hi q k
  --> node : ∀ b < b_nB, b_tl b = 0 ∨ b < b_tl b ∧ b_tl b + 1 < b_nB ∧ b_tq (b_tl b) = b_tq b ∧ b_tq (b_tl b + 1) = b_tq b ∧ ∀ k < 3, b_lo (b_tl b) k ≤ b_lo b k ∧ b_hi b k ≤ b_hi (b_tl b + 1) k ∧ (k = b_tx b ∧ b_lo (b_tl b + 1) k ≤ b_hi (b_tl b) k ∨ b_hi b k ≤ b_hi (b_tl b) k ∧ b_lo (b_tl b + 1) k ≤ b_lo b k)
  --> leaf : ∀ b < b_nB, b_tl b ≠ 0 ∨ (∀ k < 3, 0 < b_tn b k ∧ b_lo b k < b_hi b k) ∧ (∀ l < b_tL b, b_ti (b_to b + l) < b_nP) ∧ (∀ l < b_tL b - 1, b_ti (b_to b + l) < b_ti (b_to b + (l + 1))) ∧ b_blk b = 1
  obtain ⟨r1, r2, r3⟩ := root q hq
  --> r1 : q < b_nB;  r2 : b_tq q = q;  r3 : ∀ k < 3, b_lo q k ≤ -65536 ∧ 65536 ≤ b_hi q k
  rw [b_F, dot_congr fun j hj => b_G_eq hj x]
  --> ⊢ 0 ≤ dot b_nP (b_cf q) fun j => ge (b_al j) (b_ce j) (co x)
  refine box_all f1 (fun y hy => ?_) _
  --> y : ℕ → ℝ;  hy : ∀ k < 3, -65536 ≤ y k ∧ y k ≤ 65536
  --> ⊢ ∑ j ∈ range b_nP, |b_cf q j| * tailF (b_al j) (b_ce j) ≤ ∑ j ∈ range b_nP, b_cf q j * ge (b_al j) (b_ce j) y
  refine r2 ▸ tree_all (x := y) (fun q => b_tail q ≤ ∑ j ∈ range b_nP, b_cf q j * ge (b_al j) (b_ce j) y) (fun b hb l e => ?_) node q r1
    fun k hk => ⟨(r3 k hk).1.trans (hy k hk).1, (hy k hk).2.trans (r3 k hk).2⟩
  --> b : ℕ;  hb : b < b_nB;  l : b_tl b = 0;  e : ∀ k < 3, b_lo b k ≤ y k ∧ y k ≤ b_hi b k
  --> ⊢ b_tail (b_tq b) ≤ ∑ j ∈ range b_nP, b_cf (b_tq b) j * ge (b_al j) (b_ce j) y
  obtain ⟨a1, a2, a3, a4⟩ := (leaf b hb).resolve_left (not_not.2 l)
  --> a1 : ∀ k < 3, 0 < b_tn b k ∧ b_lo b k < b_hi b k;  a2 : ∀ l < b_tL b, b_ti (b_to b + l) < b_nP
  --> a3 : ∀ l < b_tL b - 1, b_ti (b_to b + l) < b_ti (b_to b + (l + 1));  a4 : b_blk b = 1
  exact block_le (ix := fun l => b_ti (b_to b + l)) (n := b_tn b) f1 a1 a2 a3
    (fun i hi j hj k hk => of_ite (of_ite a4 i hi j hj) k hk) e

theorem b_ipS {p q} (hp : p < b_M) (hq : q < b_M) : ip (b_χ p) (b_χ q) = b_S p q := ip_ga (add_pos (h.1 p hp) (h.1 q hq))

theorem b_ipc {p} (hp : p < b_M) (b) : ip (b_χ p) (comb b_M b_χ b) = ∑ q ∈ range b_M, b_S p q * b q := by
  rw [ip_comm, ip_comb (b_tχ h) (b_tχ h p hp).rapid, dot_congr fun q hq => (ip_comm _ _).trans (b_ipS h hp hq), dot_comm]; /-> ⊢ dot b_M (fun q => b_S p q) b = ∑ q ∈ range b_M, b_S p q * b q -/ rfl

theorem b_ipcc (a b) : ip (comb b_M b_χ a) (comb b_M b_χ b) = ∑ p ∈ range b_M, a p * ∑ q ∈ range b_M, b_S p q * b q := by
  rw [ip_comb (b_tχ h) (trial_comb (b_tχ h) b).rapid, dot_congr fun p hp => b_ipc h hp b]; /-> ⊢ (dot b_M a fun p => ∑ q ∈ range b_M, b_S p q * b q) = ∑ p ∈ range b_M, a p * ∑ q ∈ range b_M, b_S p q * b q -/ rfl

omit h in
theorem b_TA_eq (c p q : ℕ) : b_TA c p q = triA (b_ex (b_bc p)) (b_ex (b_bc q)) (b_la c) (b_bP p) (b_bP q) := by
  unfold b_TA
  --> ⊢ (if p < q then b_TA0 c q p else b_TA0 c p q) = triA (b_ex (b_bc p)) (b_ex (b_bc q)) (b_la c) (b_bP p) (b_bP q)
  split_ifs with l
  --> l : p < q  ⊢ b_TA0 c q p = triA (b_ex (b_bc p)) (b_ex (b_bc q)) (b_la c) (b_bP p) (b_bP q)
  · simp only [b_TA0, if_neg (not_lt.2 l.le), triA, b_pre, b_ies, b_es, b_pw, b_bqs, b_bq, sum3, add_comm (b_ex (b_bc q)) (b_ex (b_bc p))]
    congr 2; ring
  --> l : ¬p < q  ⊢ b_TA0 c p q = triA (b_ex (b_bc p)) (b_ex (b_bc q)) (b_la c) (b_bP p) (b_bP q)
  · simp only [b_TA0, if_neg l, triA, b_pre, b_ies, b_es, b_pw, b_bqs, b_bq, sum3]
    congr 2; ring

omit h in
theorem b_job_int {l i j k p q : ℕ} {b : ℝ} (e : b_job l i j k b = 1) (hi : i < b_nP) (hj : j < b_nP) (hk : k < b_nP)
    (hb : 0 < b_ex (b_bc p) + b_ex (b_bc q) + b) : HasI (fun x => b_G i x * b_G j x / b_G k x * (b_χ p x * b_χ q x))
      (b_TA (b_lc l) p q * b_TB (b_bc q) p l * b_TB (b_bc p) q l) := by
  obtain ⟨rfl, rfl, rfl, c0, c1, c2, le⟩ := of_ite e
  --> hi : b_lj l 0 < b_nP;  hj : b_lj l 1 < b_nP;  hk : b_lj l 2 < b_nP
  --> e : b_job l (b_lj l 0) (b_lj l 1) (b_lj l 2) b = 1;  c0 : b_cj (b_lc l) 0 = b_pc (b_lj l 0)
  --> c1 : b_cj (b_lc l) 1 = b_pc (b_lj l 1);  c2 : b_cj (b_lc l) 2 = b_pc (b_lj l 2)
  --> le : ∀ d < 3, b ≤ b_la (b_lc l) d
  --> ⊢ HasI (fun x => b_G (b_lj l 0) x * b_G (b_lj l 1) x / b_G (b_lj l 2) x * (b_χ p x * b_χ q x)) …
  rw [b_TA_eq]
  --> ⊢ HasI … (triA (b_ex (b_bc p)) (b_ex (b_bc q)) (b_la (b_lc l)) (b_bP p) (b_bP q) * b_TB (b_bc q) p l * b_TB (b_bc p) q l)
  refine HasI.cg (int_tri (a := b_ex (b_bc p)) (b := b_ex (b_bc q)) (α := b_la (b_lc l)) (β := b_lb l) (b_lg l) (b_bP p) (b_bP q)
    fun d hd => by linarith [le d hd]) fun x => congrArg (· * _) ?_
  --> x : Space
  --> ⊢ gn (b_la (b_lc l)) (b_lb l) (b_lg l) x = b_G (b_lj l 0) x * b_G (b_lj l 1) x / b_G (b_lj l 2) x
  simp only [b_G_eq hi, b_G_eq hj, b_G_eq hk, ge_gn, gn, ← exp_add, ← exp_sub, b_la, b_lb, b_lg, b_al, c0, c1, c2, sum3, Fin.sum_univ_three]
  congr 1; ring

theorem b_V_int : ∀ p < b_M, ∀ q < b_M, HasI (fun x => b_F b_vm x * (b_χ p x * b_χ q x)) (b_V p q) := by
  intro p hp q hq
  --> p : ℕ;  hp : p < b_M;  q : ℕ;  hq : q < b_M
  have g0 := b_G0 h
  --> g0 : ∀ (x : Space), b_G 0 x = 1
  obtain ⟨f0, f1, f2, f3, f4, f5, f6, f7, f8, f9, f10, f11, f12, f13, f14, f15, f16, f17, f18, f19, f20, -⟩ := h
  --> f0 : ∀ p < b_M, 0 < b_ex (b_bc p);  f1 : ∀ j < b_nP, ∀ k < 3, 0 ≤ b_al j k
  --> f2 : 0 < b_nP ∧ ∀ k < 3, b_al 0 k = 0
  --> f3 : ∀ A < 12, ∀ j < rN, b_ni A j < b_nP ∧ b_pat (b_ni A j) = A ∧ ∀ k < 3, b_al (b_ni A j) k = rb j ∧ b_pof (b_ni A j) k = 0
  --> f4 : ∀ A < 6, ∀ n < un (uty A), b_ui A n < b_nP ∧ b_pat (b_ui A n) = uat A ∧ ∀ k < 3, b_al (b_ui A n) k = pick k (ua (uty A) n) (ua (uty A) n) (ub (uty A) n) ∧ b_pof (b_ui A n) k = pick k 0 0 (uz (uty A) n)
  --> f5 : ∀ t < rT, 0 ≤ b_lw t ∧ ∀ a < b_ln t, b_li t a < b_nP ∧ ∀ k < 3, b_al (b_li t a) k = rtau t
  --> f6 : ∀ k < b_nW, b_wi k < b_nP ∧ b_wj k < b_nP ∧ b_wb k < rT ∧ 0 ≤ b_wo k ∧ 0 < b_eta k ∧ b_wi k < b_nV ∧ b_pat (b_wj k) = b_pat (b_wi k) ∧ ∀ d < 3, b_al (b_wi k) d = 2 * rtau (b_wb k) ∧ b_al (b_wj k) d = 4 * rtau (b_wb k) ∧ b_pof (b_wj k) d = b_pof (b_wi k) d
  --> f7 : ∀ k < b_nW + b_nK, (∀ m < b_r k, 0 < b_w k m) ∧ ∑ m ∈ range (b_r k), b_w k m < 1
  --> f8 : ∀ j < b_nJ, b_ci j < b_nP ∧ 0 < b_cw j ∧ 0 < b_al (b_ci j) 0 ∧ ∀ k < 3, b_al (b_ci j) k = b_al (b_ci j) 0
  --> f9 : ∀ j < b_nP, 0 ≤ b_kap j ∧ 0 < b_eps j
  --> f10 : b_nS ≤ b_M ∧ (∀ z < b_nS, ∀ l < rQ + 1, max (rbe l) 0 < b_ex (b_bc z)) ∧ (∀ z < b_nS, 0 ≤ b_U z) ∧ (psd b_nS fun z y => (if z = y then b_U z else 0) - b_U z * b_sg (b_ex (b_bc z)) (b_ex (b_bc y)) (b_bd z y) * b_U y) ∧ psd b_nS fun z y => (if z = y then b_U z else 0) - ∑ k ∈ range b_nK, b_O k z * b_O k y
  --> f12 : b_nV ≤ b_nP ∧ (∀ j < b_nV, b_job j j 0 0 0 = 1) ∧ ∀ j < b_nP, j < b_nV ∨ b_vm j = 0
  --> f13 : ∀ g < b_nG, b_gw g < b_nP ∧ 0 < b_go g ∧ b_job (b_g0 g) 0 0 (b_gw g) (b_glo g) = 1 ∧ (∀ a < b_nf g, b_fi g a < b_M ∧ 0 < 2 * b_ex (b_bc (b_fi g a)) + b_glo g) ∧ (∀ i < b_gn g, b_gi g i < b_nP ∧ b_job (b_gm g i) (b_gi g i) 0 (b_gw g) (b_gl2 g) = 1 ∧ ∀ j < i + 1, b_job (b_gl g i j) (b_gi g i) (b_gi g j) (b_gw g) (b_gl2 g) = 1) ∧ ∀ p < b_M, 0 < 2 * b_ex (b_bc p) + b_gl2 g
  --> f14 : 0 < b_th2 ∧ 0 ≤ b_th3 ∧ b_th1 + b_th2 + b_th3 ≤ 1 / 2 - 136 * reH
  --> f16 : psd b_M fun i j => (if i = j then 1 else 0) - if i < j then 0 else ↑(Numerics.fold i j) * ∑ p ∈ range (min (j + 1) b_M), b_X j p * b_XK i p
  --> f17 : psd b_M fun i j => (if i = j then 1 else 0) - if i < j then 0 else ↑(Numerics.fold i j) * ∑ p ∈ range (min (j + 1) b_M), b_L j p * b_LG i p
  --> f18 : psd b_nJ fun j l => (if j = l then b_th2 / (b_cw j * √(b_al (b_ci j) 0 / π) ^ 3) - b_Je j else 0) - if j < l then 0 else ↑(Numerics.fold j l) * (nrep (b_al (b_ci j) 0) (b_al (b_ci l) 0) (∑ k ∈ range 3, (b_ce (b_ci j) k - b_ce (b_ci l) k) ^ 2) - b_JJ j l)
  --> f19 : ∀ g < (b_nG + 6) / 7, ∀ h < min 7 (b_nG - g * 7), b_frame (g * 7 + h) = 1
  --> f20 : psd (b_M + b_M) fun i j => if i < b_M then if j < b_M then b_CC i j else b_CM i (j - b_M) else if j < b_M then b_CM j (i - b_M) else b_MM (i - b_M) (j - b_M)
  refine (HasI.sum fun j hj => (b_job_int (f12.2.1 j hj) (hj.trans_le f12.1) f2.1 f2.1
    (by linarith [f0 p hp, f0 q hq])).mul (b_vm j)).cg fun x => ?_
  --> x : Space
  --> ⊢ ∑ p_1 ∈ range b_nV, b_vm p_1 * (b_G p_1 x * b_G 0 x / b_G 0 x * (b_χ p x * b_χ q x)) = b_F b_vm x * (b_χ p x * b_χ q x)
  rw [b_F, dot, sum_mul, ← sum_subset (range_subset_range.2 f12.1) fun j a b => by
    --> j : ℕ;  a : j ∈ range b_nP;  b : j ∉ range b_nV  ⊢ b_vm j * b_G j x * (b_χ p x * b_χ q x) = 0
    simp [(f12.2.2 j (mem_range.1 a)).resolve_left (mt mem_range.2 b)]]
  --> ⊢ … = ∑ x_1 ∈ range b_nV, b_vm x_1 * b_G x_1 x * (b_χ p x * b_χ q x)
  exact sum_congr rfl fun j _ => by rw [g0]; /-> j : ℕ;  x✝ : j ∈ range b_nV  ⊢ b_vm j * (b_G j x * 1 / 1 * (b_χ p x * b_χ q x)) = b_vm j * b_G j x * (b_χ p x * b_χ q x) -/ ring

theorem b_compl {w} (tw : Trial w) (ow : ∀ p < b_M, kf (b_χ p) w = -ip (b_σ p) w) :
    ∑ j ∈ range b_nJ, b_cw j * ∫ x, b_G (b_ci j) x * w x ^ 2 ≤ (b_th1 + b_th2) * kf w w ∧
    ∑ i ∈ range b_M, dot b_M (tri b_L i) (fun p => ip (b_χ p) w) ^ 2 ≤ kf w w := by
  have tχ := b_tχ h
  --> tχ : ∀ p < b_M, Trial (b_χ p)
  have tG := b_tG h
  --> tG : ∀ (j : ℕ), Tempered (b_G j)
  have g0 := b_G0 h
  --> g0 : ∀ (x : Space), b_G 0 x = 1
  have p3 := b_pos h (q := 3) (by omega)
  --> p3 : ∀ (x : Space), 0 ≤ b_F (b_cf 3) x
  have hS (p hp q hq) := b_ipS h (p := p) (q := q) hp hq
  --> hS : ∀ p < b_M, ∀ q < b_M, ip (b_χ p) (b_χ q) = b_S p q
  have hZ (p) (hp : p < b_M) (i) : ip (b_χ p) (b_ζ i) = b_ZS p i := b_ipc h hp _
  obtain ⟨f0, f1, f2, f3, f4, f5, f6, f7, f8, f9, f10, f11, f12, f13, f14, f15, f16, f17, f18, f19, f20, -⟩ := h
  --> f0 : ∀ p < b_M, 0 < b_ex (b_bc p);  f1 : ∀ j < b_nP, ∀ k < 3, 0 ≤ b_al j k
  --> f2 : 0 < b_nP ∧ ∀ k < 3, b_al 0 k = 0
  --> f3 : ∀ A < 12, ∀ j < rN, b_ni A j < b_nP ∧ b_pat (b_ni A j) = A ∧ ∀ k < 3, b_al (b_ni A j) k = rb j ∧ b_pof (b_ni A j) k = 0
  --> f4 : ∀ A < 6, ∀ n < un (uty A), b_ui A n < b_nP ∧ b_pat (b_ui A n) = uat A ∧ ∀ k < 3, b_al (b_ui A n) k = pick k (ua (uty A) n) (ua (uty A) n) (ub (uty A) n) ∧ b_pof (b_ui A n) k = pick k 0 0 (uz (uty A) n)
  --> f5 : ∀ t < rT, 0 ≤ b_lw t ∧ ∀ a < b_ln t, b_li t a < b_nP ∧ ∀ k < 3, b_al (b_li t a) k = rtau t
  --> f6 : ∀ k < b_nW, b_wi k < b_nP ∧ b_wj k < b_nP ∧ b_wb k < rT ∧ 0 ≤ b_wo k ∧ 0 < b_eta k ∧ b_wi k < b_nV ∧ b_pat (b_wj k) = b_pat (b_wi k) ∧ ∀ d < 3, b_al (b_wi k) d = 2 * rtau (b_wb k) ∧ b_al (b_wj k) d = 4 * rtau (b_wb k) ∧ b_pof (b_wj k) d = b_pof (b_wi k) d
  --> f7 : ∀ k < b_nW + b_nK, (∀ m < b_r k, 0 < b_w k m) ∧ ∑ m ∈ range (b_r k), b_w k m < 1
  --> f8 : ∀ j < b_nJ, b_ci j < b_nP ∧ 0 < b_cw j ∧ 0 < b_al (b_ci j) 0 ∧ ∀ k < 3, b_al (b_ci j) k = b_al (b_ci j) 0
  --> f9 : ∀ j < b_nP, 0 ≤ b_kap j ∧ 0 < b_eps j
  --> f10 : b_nS ≤ b_M ∧ (∀ z < b_nS, ∀ l < rQ + 1, max (rbe l) 0 < b_ex (b_bc z)) ∧ (∀ z < b_nS, 0 ≤ b_U z) ∧ (psd b_nS fun z y => (if z = y then b_U z else 0) - b_U z * b_sg (b_ex (b_bc z)) (b_ex (b_bc y)) (b_bd z y) * b_U y) ∧ psd b_nS fun z y => (if z = y then b_U z else 0) - ∑ k ∈ range b_nK, b_O k z * b_O k y
  --> f12 : b_nV ≤ b_nP ∧ (∀ j < b_nV, b_job j j 0 0 0 = 1) ∧ ∀ j < b_nP, j < b_nV ∨ b_vm j = 0
  --> f13 : ∀ g < b_nG, b_gw g < b_nP ∧ 0 < b_go g ∧ b_job (b_g0 g) 0 0 (b_gw g) (b_glo g) = 1 ∧ (∀ a < b_nf g, b_fi g a < b_M ∧ 0 < 2 * b_ex (b_bc (b_fi g a)) + b_glo g) ∧ (∀ i < b_gn g, b_gi g i < b_nP ∧ b_job (b_gm g i) (b_gi g i) 0 (b_gw g) (b_gl2 g) = 1 ∧ ∀ j < i + 1, b_job (b_gl g i j) (b_gi g i) (b_gi g j) (b_gw g) (b_gl2 g) = 1) ∧ ∀ p < b_M, 0 < 2 * b_ex (b_bc p) + b_gl2 g
  --> f14 : 0 < b_th2 ∧ 0 ≤ b_th3 ∧ b_th1 + b_th2 + b_th3 ≤ 1 / 2 - 136 * reH
  --> f16 : psd b_M fun i j => (if i = j then 1 else 0) - if i < j then 0 else ↑(Numerics.fold i j) * ∑ p ∈ range (min (j + 1) b_M), b_X j p * b_XK i p
  --> f17 : psd b_M fun i j => (if i = j then 1 else 0) - if i < j then 0 else ↑(Numerics.fold i j) * ∑ p ∈ range (min (j + 1) b_M), b_L j p * b_LG i p
  --> f18 : psd b_nJ fun j l => (if j = l then b_th2 / (b_cw j * √(b_al (b_ci j) 0 / π) ^ 3) - b_Je j else 0) - if j < l then 0 else ↑(Numerics.fold j l) * (nrep (b_al (b_ci j) 0) (b_al (b_ci l) 0) (∑ k ∈ range 3, (b_ce (b_ci j) k - b_ce (b_ci l) k) ^ 2) - b_JJ j l)
  --> f19 : ∀ g < (b_nG + 6) / 7, ∀ h < min 7 (b_nG - g * 7), b_frame (g * 7 + h) = 1
  --> f20 : psd (b_M + b_M) fun i j => if i < b_M then if j < b_M then b_CC i j else b_CM i (j - b_M) else if j < b_M then b_CM j (i - b_M) else b_MM (i - b_M) (j - b_M)
  have tζ : ∀ i < b_nZ, Trial (b_ζ i) := fun _ _ => trial_comb tχ _
  have tσ : ∀ p < b_M, Trial (b_σ p) := fun _ _ => trial_comb tζ _
  have hK : ∀ p < b_M, ∀ q < b_M, kf (b_χ p) (b_χ q) + ip (b_σ p) (b_χ q) + ip (b_χ p) (b_σ q) + cD (b_σ p) (b_σ q) = b_KA p q := by
    intro p hp q hq
    --> p : ℕ;  hp : p < b_M;  q : ℕ;  hq : q < b_M
    have e1 : kf (b_χ p) (b_χ q) = b_K p q := kf_ga (f0 p hp) (f0 q hq)
    have e2 {p} (hp : p < b_M) (q) : ip (b_χ p) (b_σ q) = dot b_nZ (b_ZS q) (b_ZS p) := by
      rw [b_σ, bi_ip.right tζ (tχ p hp)]; /-> ⊢ (dot b_nZ (b_ZS q) fun p_1 => ip (b_χ p) (b_ζ p_1)) = dot b_nZ (b_ZS q) (b_ZS p) -/ simp only [hZ p hp]
    have e3 : cD (b_σ p) (b_σ q) = dot b_nZ (b_ZS p) fun i => dot b_nZ (b_ZS q) (b_ZZ i) :=
      (bi_cD.left tζ (tσ q hq) _).trans <| dot_congr fun i hi => (bi_cD.right tζ (tζ i hi) _).trans <| dot_congr fun k hk =>
        (bi_cD.left tχ (tζ k hk) _).trans <| dot_congr (c := (b_GZ · k)) fun j hj => (bi_cD.right tχ (tχ j hj) _).trans <|
          dot_congr (c := b_Ga j) fun l hl => congrArg (· / (4 * π)) (rep_soft (f0 j hj) (f0 l hl) _ _)
    rw [e1, ip_comm, e2 hp, e2 hq, e3, dot_comm (a := b_ZS q) (b := b_ZS p)]
    --> ⊢ (b_K p q + dot b_nZ (b_ZS p) (b_ZS q) + dot b_nZ (b_ZS p) (b_ZS q) + dot b_nZ (b_ZS p) fun i => dot b_nZ (b_ZS q) (b_ZZ i)) = b_KA p q
    simp only [b_KA, b_ZY, dot, mul_add, sum_add_distrib]; /-> ⊢ b_K p q + ∑ p_1 ∈ range b_nZ, b_ZS p p_1 * b_ZS q p_1 + ∑ p_1 ∈ range b_nZ, b_ZS p p_1 * b_ZS q p_1 + ∑ p_1 ∈ range b_nZ, b_ZS p p_1 * ∑ p ∈ range b_nZ, b_ZS q p * b_ZZ p_1 p = b_K p q + (∑ p_1 ∈ range b_nZ, b_ZS p p_1 * b_ZS q p_1 + ∑ p_1 ∈ range b_nZ, b_ZS p p_1 * b_ZS q p_1 + ∑ p_1 ∈ range b_nZ, b_ZS p p_1 * ∑ p ∈ range b_nZ, b_ZS q p * b_ZZ p_1 p) -/ ring
  have hD {a : ℝ} (ha : 0 < a) (P p) : cD (ga a P) (b_σ p) =
      dot b_nZ (b_ZS p) fun i => dot b_M (b_Z i) fun q => nrep a (b_ex (b_bc q)) (dd P (b_bP q)) :=
    (bi_cD.right tζ (trial_ga ha P) _).trans <| dot_congr fun i _ => (bi_cD.right tχ (trial_ga ha P) _).trans <|
      dot_congr fun l hl => congrArg (· / (4 * π)) (rep_soft ha (f0 l hl) _ _)
  have fr : Frame b_M b_X b_KA := f16
  constructor
  --> ⊢ ∑ j ∈ range b_nJ, b_cw j * ∫ (x : Space), b_G (b_ci j) x * w x ^ 2 ≤ (b_th1 + b_th2) * kf w w
  · let f (j) := ga (b_al (b_ci j) 0) (b_ce (b_ci j))
    let d (j) := b_cw j * √(b_al (b_ci j) 0 / π) ^ 3
    have pa (j hj) := (f8 j hj).2.2.1
    --> pa : ∀ j < b_nJ, 0 < b_al (b_ci j) 0
    have tf (j hj) : Trial (f j) := trial_ga (pa j hj) _
    have hΓ (j) (hj : j < b_nJ) (k) (hk : k < b_nJ) : (∫ x, ∫ y, f j x * f k y / ‖x - y‖) / (4 * π) =
        nrep (b_al (b_ci j) 0) (b_al (b_ci k) 0) (dd (b_ce (b_ci j)) (b_ce (b_ci k))) :=
      congrArg (· / (4 * π)) (rep_soft (pa j hj) (pa k hk) _ _)
    have du := dual_perp (O := b_JO) tχ tσ hK tw ow fr tf
      (fun j hj p hp => congrArg₂ (· + ·) (ip_ga (add_pos (pa j hj) (f0 p hp))) (hD (pa j hj) _ p)) hΓ
      fun j => d j * ip (f j) w / b_th2
    --> du : ((2 * dot b_nJ (fun j => d j * ip (f j) w / b_th2) fun j => ip (f j) w) - bil b_nJ (fun j k => nrep (b_al (b_ci j) 0) (b_al (b_ci k) 0) (dd (b_ce (b_ci j)) (b_ce (b_ci k))) - ∑ i ∈ range b_M, (∑ p ∈ range (min (i + 1) b_M), b_X i p * b_JO j p) * ∑ p ∈ range (min (i + 1) b_M), b_X i p * b_JO k p) (fun j => d j * ip (f j) w / b_th2) fun j => d j * ip (f j) w / b_th2) ≤ kf w w
    have ps := (quad_le f18 fun j => d j * ip (f j) w / b_th2).trans_eq (quad_diagonal _ _)
    --> ps : (quad b_nJ (fun i j => if i < j then 0 else ↑(Numerics.fold i j) * (nrep (b_al (b_ci i) 0) (b_al (b_ci j) 0) (∑ k ∈ range 3, (b_ce (b_ci i) k - b_ce (b_ci j) k) ^ 2) - b_JJ i j)) fun j => d j * ip (f j) w / b_th2) ≤ ∑ i ∈ range b_nJ, (b_th2 / (b_cw i * √(b_al (b_ci i) 0 / π) ^ 3) - b_Je i) * (d i * ip (f i) w / b_th2) ^ 2
    change bil b_nJ (lowT fun j k => nrep (b_al (b_ci j) 0) (b_al (b_ci k) 0) (dd (b_ce (b_ci j)) (b_ce (b_ci k))) - b_JJ j k) _ _ ≤ _ at ps
    --> ps : (bil b_nJ (lowT fun j k => nrep (b_al (b_ci j) 0) (b_al (b_ci k) 0) (dd (b_ce (b_ci j)) (b_ce (b_ci k))) - b_JJ j k) (fun j => d j * ip (f j) w / b_th2) fun j => d j * ip (f j) w / b_th2) ≤ …
    rw [bil_lowT fun j hj k hk => congrArg₂ (· - ·) ((hΓ j hj k hk).symm.trans ((bi_cD.comm (tf j hj) (tf k hk)).trans (hΓ k hk j hj)))
      (by simp only [b_JJ, mul_comm (b_JN j _)]; ring), bil_sub] at ps
    --> ps : ((bil b_nJ (fun j k => …) (fun j => d j * ip (f j) w / b_th2) fun j => d j * ip (f j) w / b_th2) - bil b_nJ b_JJ (fun j => d j * ip (f j) w / b_th2) fun j => d j * ip (f j) w / b_th2) ≤ …
    have gr : bil b_nJ b_JJ _ _ ≤ _ + ∑ j ∈ range b_nJ, b_Je j * (d j * ip (f j) w / b_th2) ^ 2 :=
      gram_round (n := b_nJ) (M := b_M) b_JX b_JN b_Js fun j => d j * ip (f j) w / b_th2
    --> gr : (bil b_nJ b_JJ (fun j => d j * ip (f j) w / b_th2) fun j => d j * ip (f j) w / b_th2) ≤ (bil b_nJ (fun j l => ∑ i ∈ range b_M, b_JX j i * b_JX l i) (fun j => d j * ip (f j) w / b_th2) fun j => d j * ip (f j) w / b_th2) + ∑ j ∈ range b_nJ, b_Je j * (d j * ip (f j) w / b_th2) ^ 2
    simp only [b_JX] at gr
    --> gr : … ≤ (bil b_nJ (fun j l => ∑ i ∈ range b_M, (∑ p ∈ range (min (i + 1) b_M), b_X i p * b_JO j p) * ∑ p ∈ range (min (i + 1) b_M), b_X i p * b_JO l p) (fun j => d j * ip (f j) w / b_th2) fun j => d j * ip (f j) w / b_th2) + …
    simp only [sub_mul, sum_sub_distrib] at ps
    --> ps : … ≤ ∑ x ∈ range b_nJ, b_th2 / (b_cw x * √(b_al (b_ci x) 0 / π) ^ 3) * (d x * ip (f x) w / b_th2) ^ 2 - ∑ x ∈ range b_nJ, b_Je x * (d x * ip (f x) w / b_th2) ^ 2
    rw [bil_sub] at du
    --> du : … - ((bil b_nJ (fun j k => …) (fun j => d j * ip (f j) w / b_th2) fun j => d j * ip (f j) w / b_th2) - bil b_nJ (fun j k => …) (fun j => d j * ip (f j) w / b_th2) fun j => d j * ip (f j) w / b_th2) ≤ kf w w
    have du : 2 * dot b_nJ (fun j => d j * ip (f j) w / b_th2) (fun j => ip (f j) w) -
      ∑ j ∈ range b_nJ, b_th2 / (b_cw j * √(b_al (b_ci j) 0 / π) ^ 3) * (d j * ip (f j) w / b_th2) ^ 2 ≤ kf w w := by linarith
    have t0 := f14.1
    --> t0 : 0 < b_th2
    have a : ∑ j ∈ range b_nJ, d j * ip (f j) w ^ 2 ≤ b_th2 * kf w w := by
      refine le_trans (le_of_eq ?_) (mul_le_mul_of_nonneg_left du t0.le)
      --> ⊢ … = b_th2 * ((2 * dot b_nJ (fun j => d j * ip (f j) w / b_th2) fun j => ip (f j) w) - ∑ j ∈ range b_nJ, b_th2 / (b_cw j * √(b_al (b_ci j) 0 / π) ^ 3) * (d j * ip (f j) w / b_th2) ^ 2)
      rw [dot, mul_sum, ← sum_sub_distrib, mul_sum]
      --> ⊢ … = ∑ i ∈ range b_nJ, b_th2 * (2 * (d i * ip (f i) w / b_th2 * ip (f i) w) - b_th2 / (b_cw i * √(b_al (b_ci i) 0 / π) ^ 3) * (d i * ip (f i) w / b_th2) ^ 2)
      refine sum_congr rfl fun j hj => ?_
      --> j : ℕ;  hj : j ∈ range b_nJ
      --> ⊢ d j * ip (f j) w ^ 2 = b_th2 * (2 * (d j * ip (f j) w / b_th2 * ip (f j) w) - b_th2 / (b_cw j * √(b_al (b_ci j) 0 / π) ^ 3) * (d j * ip (f j) w / b_th2) ^ 2)
      have := pa j (mem_range.1 hj)
      --> this : 0 < b_al (b_ci j) 0
      have := (f8 j (mem_range.1 hj)).2.1
      --> this : 0 < b_cw j
      simp only [d]; field_simp; ring
    have b : ∑ j ∈ range b_nJ, b_cw j / (2 * b_al (b_ci j) 0) * ∫ x, b_G (b_ci j) x * gradSq w x ≤ b_th1 * kf w w := by
      rw [kf_self tw]
      --> ⊢ … ≤ b_th1 * ∫ (x : Space), gradSq w x
      have ig {g} (t : Tempered g) : Integrable fun x => g x * gradSq w x := by unfold gradSq; fun_prop
      refine (HasI.sum fun j _ => (hasI (ig (tG _))).mul _).le ((hasI (by unfold gradSq; fun_prop)).mul _) fun x => ?_
      --> x : Space
      --> ⊢ ∑ p ∈ range b_nJ, b_cw p / (2 * b_al (b_ci p) 0) * (b_G (b_ci p) x * gradSq w x) ≤ b_th1 * gradSq w x
      have := p3 x
      --> this : 0 ≤ b_F (b_cf 3) x
      unfold b_F b_cf at this
      simp only [Nat.reduceEqDiff, if_true, if_false, dot_sub, dot_sum, b_one, g0] at this
      --> this : 0 ≤ b_th1 * 1 - ∑ x_1 ∈ range b_nJ, b_cw x_1 / (2 * b_al (b_ci x_1) 0) * b_G (b_ci x_1) x
      simp only [← mul_assoc, ← sum_mul]
      --> ⊢ (∑ i ∈ range b_nJ, b_cw i / (2 * b_al (b_ci i) 0) * b_G (b_ci i) x) * gradSq w x ≤ b_th1 * gradSq w x
      exact mul_le_mul_of_nonneg_right (by linarith) (by unfold gradSq; positivity)
    rw [add_mul]
    --> ⊢ ∑ j ∈ range b_nJ, b_cw j * ∫ (x : Space), b_G (b_ci j) x * w x ^ 2 ≤ b_th1 * kf w w + b_th2 * kf w w
    refine le_trans ?_ (add_le_add b a)
    --> ⊢ … ≤ (∑ j ∈ range b_nJ, b_cw j / (2 * b_al (b_ci j) 0) * ∫ (x : Space), b_G (b_ci j) x * gradSq w x) + ∑ j ∈ range b_nJ, d j * ip (f j) w ^ 2
    rw [← sum_add_distrib]
    --> ⊢ … ≤ ∑ x ∈ range b_nJ, ((b_cw x / (2 * b_al (b_ci x) 0) * ∫ (x_1 : Space), b_G (b_ci x) x_1 * gradSq w x_1) + d x * ip (f x) w ^ 2)
    refine sum_le_sum fun j hj => ?_
    --> j : ℕ;  hj : j ∈ range b_nJ
    --> ⊢ … ≤ (b_cw j / (2 * b_al (b_ci j) 0) * ∫ (x : Space), b_G (b_ci j) x * gradSq w x) + d j * ip (f j) w ^ 2
    obtain ⟨j1, j2, j3, j4⟩ := f8 j (mem_range.1 hj)
    --> j1 : b_ci j < b_nP;  j2 : 0 < b_cw j;  j3 : 0 < b_al (b_ci j) 0
    --> j4 : ∀ k < 3, b_al (b_ci j) k = b_al (b_ci j) 0
    simp only [b_G_eq j1, ge_ga (P := b_ce (b_ci j)) fun k hk => ⟨j4 k hk, rfl⟩, d, f]
    --> ⊢ b_cw j * ∫ (x : Space), ga (b_al (b_ci j) 0) (b_ce (b_ci j)) x * w x ^ 2 ≤ (b_cw j / (2 * b_al (b_ci j) 0) * ∫ (x : Space), ga (b_al (b_ci j) 0) (b_ce (b_ci j)) x * gradSq w x) + b_cw j * √(b_al (b_ci j) 0 / π) ^ 3 * ip (ga (b_al (b_ci j) 0) (b_ce (b_ci j))) w ^ 2
    linear_combination b_cw j * poincare_ga (P := b_ce (b_ci j)) j3 tw
  --> ⊢ ∑ i ∈ range b_M, (dot b_M (tri b_L i) fun p => ip (b_χ p) w) ^ 2 ≤ kf w w
  · have hΓ (j) (hj : j < b_M) (k) (hk : k < b_M) : (∫ x, ∫ y, b_χ j x * b_χ k y / ‖x - y‖) / (4 * π) =
        nrep (b_ex (b_bc j)) (b_ex (b_bc k)) (b_bd j k) := congrArg (· / (4 * π)) (rep_soft (f0 j hj) (f0 k hk) _ _)
    obtain ⟨ξ, -, le⟩ := Frame.le (n := b_M) (X := b_L) (A := b_Gp) f17 (rep_symm tχ hΓ) fun p => ip (b_χ p) w
    --> ξ : ℕ → ℝ
    --> le : ∑ i ∈ range b_M, (dot b_M (tri b_L i) fun p => ip (b_χ p) w) ^ 2 ≤ (2 * dot b_M ξ fun p => ip (b_χ p) w) - bil b_M b_Gp ξ ξ
    exact le.trans (dual_perp (O := b_OB) tχ tσ hK tw ow fr tχ (fun j hj p hp => congrArg₂ (· + ·) (hS j hj p hp) (hD (f0 j hj) _ p)) hΓ ξ)

theorem b_group {w} (tw : Trial w) {c m : ℕ → ℝ} (hy : ∀ p < b_M, ip (b_χ p) w = m p - dot b_M (b_S · p) c) {g} (hg : g < b_nG) :
    1 / b_go g * (∑ i ∈ range (b_nf g), dot b_M (b_E g · i) c ^ 2 - bil b_M (lowT (b_GA g)) c c) +
      2 / b_go g * ∑ i ∈ range (b_nf g), dot b_M (b_E g · i) c * dot b_M (b_Xs g · i) m +
      1 / b_go g * ∑ i ∈ range (b_nf g), dot b_M (b_Xs g · i) m ^ 2 ≤
      2 * (∫ x, (∑ i ∈ range (b_gn g), b_gc g i * b_G (b_gi g i) x) * (comb b_M b_χ c x * w x)) + b_go g * ∫ x, b_G (b_gw g) x * w x ^ 2 := by
  have tχ := b_tχ h
  --> tχ : ∀ p < b_M, Trial (b_χ p)
  have tG := b_tG h
  --> tG : ∀ (j : ℕ), Tempered (b_G j)
  have g0 := b_G0 h
  --> g0 : ∀ (x : Space), b_G 0 x = 1
  obtain ⟨f0, f1, f2, f3, f4, f5, f6, f7, f8, f9, f10, f11, f12, f13, f14, f15, f16, f17, f18, f19, f20, -⟩ := h
  --> f0 : ∀ p < b_M, 0 < b_ex (b_bc p);  f1 : ∀ j < b_nP, ∀ k < 3, 0 ≤ b_al j k
  --> f2 : 0 < b_nP ∧ ∀ k < 3, b_al 0 k = 0
  --> f3 : ∀ A < 12, ∀ j < rN, b_ni A j < b_nP ∧ b_pat (b_ni A j) = A ∧ ∀ k < 3, b_al (b_ni A j) k = rb j ∧ b_pof (b_ni A j) k = 0
  --> f4 : ∀ A < 6, ∀ n < un (uty A), b_ui A n < b_nP ∧ b_pat (b_ui A n) = uat A ∧ ∀ k < 3, b_al (b_ui A n) k = pick k (ua (uty A) n) (ua (uty A) n) (ub (uty A) n) ∧ b_pof (b_ui A n) k = pick k 0 0 (uz (uty A) n)
  --> f5 : ∀ t < rT, 0 ≤ b_lw t ∧ ∀ a < b_ln t, b_li t a < b_nP ∧ ∀ k < 3, b_al (b_li t a) k = rtau t
  --> f6 : ∀ k < b_nW, b_wi k < b_nP ∧ b_wj k < b_nP ∧ b_wb k < rT ∧ 0 ≤ b_wo k ∧ 0 < b_eta k ∧ b_wi k < b_nV ∧ b_pat (b_wj k) = b_pat (b_wi k) ∧ ∀ d < 3, b_al (b_wi k) d = 2 * rtau (b_wb k) ∧ b_al (b_wj k) d = 4 * rtau (b_wb k) ∧ b_pof (b_wj k) d = b_pof (b_wi k) d
  --> f7 : ∀ k < b_nW + b_nK, (∀ m < b_r k, 0 < b_w k m) ∧ ∑ m ∈ range (b_r k), b_w k m < 1
  --> f8 : ∀ j < b_nJ, b_ci j < b_nP ∧ 0 < b_cw j ∧ 0 < b_al (b_ci j) 0 ∧ ∀ k < 3, b_al (b_ci j) k = b_al (b_ci j) 0
  --> f9 : ∀ j < b_nP, 0 ≤ b_kap j ∧ 0 < b_eps j
  --> f10 : b_nS ≤ b_M ∧ (∀ z < b_nS, ∀ l < rQ + 1, max (rbe l) 0 < b_ex (b_bc z)) ∧ (∀ z < b_nS, 0 ≤ b_U z) ∧ (psd b_nS fun z y => (if z = y then b_U z else 0) - b_U z * b_sg (b_ex (b_bc z)) (b_ex (b_bc y)) (b_bd z y) * b_U y) ∧ psd b_nS fun z y => (if z = y then b_U z else 0) - ∑ k ∈ range b_nK, b_O k z * b_O k y
  --> f12 : b_nV ≤ b_nP ∧ (∀ j < b_nV, b_job j j 0 0 0 = 1) ∧ ∀ j < b_nP, j < b_nV ∨ b_vm j = 0
  --> f13 : ∀ g < b_nG, b_gw g < b_nP ∧ 0 < b_go g ∧ b_job (b_g0 g) 0 0 (b_gw g) (b_glo g) = 1 ∧ (∀ a < b_nf g, b_fi g a < b_M ∧ 0 < 2 * b_ex (b_bc (b_fi g a)) + b_glo g) ∧ (∀ i < b_gn g, b_gi g i < b_nP ∧ b_job (b_gm g i) (b_gi g i) 0 (b_gw g) (b_gl2 g) = 1 ∧ ∀ j < i + 1, b_job (b_gl g i j) (b_gi g i) (b_gi g j) (b_gw g) (b_gl2 g) = 1) ∧ ∀ p < b_M, 0 < 2 * b_ex (b_bc p) + b_gl2 g
  --> f14 : 0 < b_th2 ∧ 0 ≤ b_th3 ∧ b_th1 + b_th2 + b_th3 ≤ 1 / 2 - 136 * reH
  --> f16 : psd b_M fun i j => (if i = j then 1 else 0) - if i < j then 0 else ↑(Numerics.fold i j) * ∑ p ∈ range (min (j + 1) b_M), b_X j p * b_XK i p
  --> f17 : psd b_M fun i j => (if i = j then 1 else 0) - if i < j then 0 else ↑(Numerics.fold i j) * ∑ p ∈ range (min (j + 1) b_M), b_L j p * b_LG i p
  --> f18 : psd b_nJ fun j l => (if j = l then b_th2 / (b_cw j * √(b_al (b_ci j) 0 / π) ^ 3) - b_Je j else 0) - if j < l then 0 else ↑(Numerics.fold j l) * (nrep (b_al (b_ci j) 0) (b_al (b_ci l) 0) (∑ k ∈ range 3, (b_ce (b_ci j) k - b_ce (b_ci l) k) ^ 2) - b_JJ j l)
  --> f19 : ∀ g < (b_nG + 6) / 7, ∀ h < min 7 (b_nG - g * 7), b_frame (g * 7 + h) = 1
  --> f20 : psd (b_M + b_M) fun i j => if i < b_M then if j < b_M then b_CC i j else b_CM i (j - b_M) else if j < b_M then b_CM j (i - b_M) else b_MM (i - b_M) (j - b_M)
  obtain ⟨g1, g2, g3, g4, g5, g6⟩ := f13 g hg
  --> g1 : b_gw g < b_nP;  g2 : 0 < b_go g;  g3 : b_job (b_g0 g) 0 0 (b_gw g) (b_glo g) = 1
  --> g4 : ∀ a < b_nf g, b_fi g a < b_M ∧ 0 < 2 * b_ex (b_bc (b_fi g a)) + b_glo g
  --> g5 : ∀ i < b_gn g, b_gi g i < b_nP ∧ b_job (b_gm g i) (b_gi g i) 0 (b_gw g) (b_gl2 g) = 1 ∧ ∀ j < i + 1, b_job (b_gl g i j) (b_gi g i) (b_gi g j) (b_gw g) (b_gl2 g) = 1
  --> g6 : ∀ p < b_M, 0 < 2 * b_ex (b_bc p) + b_gl2 g
  have key := group_le (A := b_GA g) (B := b_GB g) (C := b_GC g) (X := b_GX g) (f := fun a => b_χ (b_fi g a))
    (F := fun x => ∑ i ∈ range (b_gn g), b_gc g i * b_G (b_gi g i) x)
    tχ (fun a ha => tχ _ (g4 a ha).1) tw (Tempered.sum _ fun j _ => (Tempered.const _).mul (tG _)) (tG (b_gw g))
    (fun x => b_G_eq g1 x ▸ exp_pos _) g2
    (fun p hp q hq => (HasI.sum fun i hi => HasI.sum (n := min (i + 1) (b_gn g)) fun j hj =>
      (b_job_int ((g5 i hi).2.2 j (by omega)) (g5 i hi).1 (g5 j (by omega)).1 g1
        (by linarith [g6 p hp, g6 q hq])).mul (b_gq g i j)).cg fun x => by
        --> p : ℕ;  hp : p < b_M;  q : ℕ;  hq : q < b_M;  x : Space
        --> ⊢ ∑ p_1 ∈ range (b_gn g), ∑ p_2 ∈ range (min (p_1 + 1) (b_gn g)), b_gq g p_1 p_2 * (b_G (b_gi g p_1) x * b_G (b_gi g p_2) x / b_G (b_gw g) x * (b_χ p x * b_χ q x)) = … ^ 2 / b_G (b_gw g) x * (b_χ p x * b_χ q x)
        rw [← sq_lower]; simp only [sum_div, sum_mul, b_gq]
        --> ⊢ ∑ p_1 ∈ range (b_gn g), ∑ p_2 ∈ range (min (p_1 + 1) (b_gn g)), ↑(Numerics.fold p_1 p_2) * (b_gc g p_1 * b_gc g p_2) * … = ∑ x_1 ∈ range (b_gn g), ∑ i ∈ range (min (x_1 + 1) (b_gn g)), ↑(Numerics.fold x_1 i) * (b_gc g x_1 * b_gc g i) * (b_G (b_gi g x_1) x * b_G (b_gi g i) x) / b_G (b_gw g) x * (b_χ p x * b_χ q x)
        exact sum_congr rfl fun _ _ => sum_congr rfl fun _ _ => by ring)
    (fun p hp a ha => by
      --> p : ℕ;  hp : p < b_M;  a : ℕ;  ha : a < b_nf g
      --> ⊢ HasI (fun x => … / b_G (b_gw g) x * (b_χ p x * b_χ (b_fi g a) x)) (b_GB g p a)
      rw [b_GB, if_pos ha]
      --> ⊢ HasI … (∑ i ∈ range (b_gn g), b_gc g i * (b_TA (b_lc (b_gm g i)) p (b_fi g a) * b_TB (b_bc (b_fi g a)) p (b_gm g i) * b_TB (b_bc p) (b_fi g a) (b_gm g i)))
      refine (HasI.sum fun i hi => (b_job_int (g5 i hi).2.1 (g5 i hi).1 f2.1 g1
        (by linarith [g6 p hp, g6 _ (g4 a ha).1])).mul _).cg fun x => ?_
      --> x : Space
      --> ⊢ ∑ p_1 ∈ range (b_gn g), b_gc g p_1 * (b_G (b_gi g p_1) x * b_G 0 x / b_G (b_gw g) x * (b_χ p x * b_χ (b_fi g a) x)) = …
      simp only [sum_div, sum_mul, g0]
      --> ⊢ ∑ x_1 ∈ range (b_gn g), b_gc g x_1 * (b_G (b_gi g x_1) x * 1 / b_G (b_gw g) x * (b_χ p x * b_χ (b_fi g a) x)) = ∑ i ∈ range (b_gn g), b_gc g i * b_G (b_gi g i) x / b_G (b_gw g) x * (b_χ p x * b_χ (b_fi g a) x)
      exact sum_congr rfl fun _ _ => by ring)
    (fun a ha b hb => by
      --> a : ℕ;  ha : a < b_nf g;  b : ℕ;  hb : b < b_nf g
      --> ⊢ HasI (fun x => 1 / b_G (b_gw g) x * (b_χ (b_fi g a) x * b_χ (b_fi g b) x)) (b_GC g a b)
      exact (b_job_int g3 f2.1 f2.1 g1 (by linarith [(g4 a ha).2, (g4 b hb).2])).cg fun x => by rw [g0, mul_one])
    (psd_of_dominant (of_ite (show b_frame g = 1 by
      simpa only [Nat.div_add_mod'] using f19 (g / 7) (by omega) (g % 7) (by omega)))) c
  --> key : 1 / b_go g * ∑ i ∈ range (b_nf g), (dot b_M (fun p => dot (b_nf g) (tri (b_GX g) i) (b_GB g p)) c + b_go g * dot (b_nf g) (tri (b_GX g) i) fun j => ip (b_χ (b_fi g j)) w) ^ 2 - 1 / b_go g * bil b_M (lowT (b_GA g)) c c - b_go g * ∫ (x : Space), b_G (b_gw g) x * w x ^ 2 ≤ 2 * ∫ (x : Space), (∑ i ∈ range (b_gn g), b_gc g i * b_G (b_gi g i) x) * (comb b_M b_χ c x * w x)
  rw [sum_congr rfl (g := fun i => dot b_M (b_E g · i) c ^ 2 + 2 * (dot b_M (b_E g · i) c * dot b_M (b_Xs g · i) m) + dot b_M (b_Xs g · i) m ^ 2),
    sum_add_distrib, sum_add_distrib, ← mul_sum] at key
  --> key : 1 / b_go g * (∑ x ∈ range (b_nf g), dot b_M (fun x_1 => b_E g x_1 x) c ^ 2 + 2 * ∑ i ∈ range (b_nf g), dot b_M (fun x => b_E g x i) c * dot b_M (fun x => b_Xs g x i) m + ∑ x ∈ range (b_nf g), dot b_M (fun x_1 => b_Xs g x_1 x) m ^ 2) - … - … ≤ …
  · linear_combination key
  --> ⊢ ∀ x ∈ range (b_nf g), (dot b_M (fun p => dot (b_nf g) (tri (b_GX g) x) (b_GB g p)) c + b_go g * dot (b_nf g) (tri (b_GX g) x) fun j => ip (b_χ (b_fi g j)) w) ^ 2 = dot b_M (fun x_1 => b_E g x_1 x) c ^ 2 + 2 * (dot b_M (fun x_1 => b_E g x_1 x) c * dot b_M (fun x_1 => b_Xs g x_1 x) m) + dot b_M (fun x_1 => b_Xs g x_1 x) m ^ 2
  · intro i hi
    --> i : ℕ;  hi : i ∈ range (b_nf g)
    --> ⊢ (dot b_M (fun p => dot (b_nf g) (tri (b_GX g) i) (b_GB g p)) c + b_go g * dot (b_nf g) (tri (b_GX g) i) fun j => ip (b_χ (b_fi g j)) w) ^ 2 = dot b_M (fun x => b_E g x i) c ^ 2 + 2 * (dot b_M (fun x => b_E g x i) c * dot b_M (fun x => b_Xs g x i) m) + dot b_M (fun x => b_Xs g x i) m ^ 2
    have x : dot b_M (b_Xs g · i) m = b_go g * dot (b_nf g) (tri (b_GX g) i) fun a => m (b_fi g a) := by
      simp only [b_Xs, mem_range.1 hi, if_true, dot_mul]
      --> ⊢ b_go g * dot b_M (fun p => ∑ a ∈ range (b_nf g), if b_fi g a = p then if a ≤ i then b_GX g i a else 0 else 0) m = …
      exact congrArg _ (dot_push fun a ha => (g4 a ha).1)
    have y (p) : dot (b_nf g) (tri (b_GX g) i) (b_GD g p) =
        dot (b_nf g) (tri (b_GX g) i) (b_GB g p) - b_go g * dot (b_nf g) (tri (b_GX g) i) fun a => b_S p (b_fi g a) := by
      unfold b_GD; /-> ⊢ (dot (b_nf g) (tri (b_GX g) i) fun a => b_GB g p a - b_go g * b_S p (b_fi g a)) = … -/ simp only [dot_comm (a := tri (b_GX g) i), dot_sub, dot_mul]
    rw [x, dot_congr (n := b_nf g) fun a ha => hy _ (g4 a ha).1, dot_comm (n := b_nf g), dot_sub]
    --> ⊢ (… + b_go g * (dot (b_nf g) (fun a => m (b_fi g a)) (tri (b_GX g) i) - dot (b_nf g) (fun a => dot b_M (fun x => b_S x (b_fi g a)) c) (tri (b_GX g) i))) ^ 2 = dot b_M (fun x => b_E g x i) c ^ 2 + 2 * (dot b_M (fun x => b_E g x i) c * (b_go g * dot (b_nf g) (tri (b_GX g) i) fun a => m (b_fi g a))) + (b_go g * dot (b_nf g) (tri (b_GX g) i) fun a => m (b_fi g a)) ^ 2
    simp only [b_E, mem_range.1 hi, if_true, sum_tri, y, dot_sub, dot_mul, dot_dot]
    simp only [dot_comm (b := tri (b_GX g) i)]
    ring

theorem b_quadW {u} (tu : Trial u) (k) :
    ∑ m ∈ range (b_r k), (dot b_M (b_Yf k m) (fun p => ip (b_χ p) u) * dot b_M (b_Wf · k m) (fun p => ip (b_χ p) u) +
      dot b_M (b_Yc k m) (fun p => ip (b_χ p) u) * dot b_M (b_Wc · k m) (fun p => ip (b_χ p) u)) =
    b_wt k * (wform (b_r k) (b_w k) (b_k k) (b_f k) (b_c k) (b_z k) (fun f g => ip f u * ip g u) -
      b_ia k * ip (sfun (b_r k) (b_f k) (b_c k) u) (sfun (b_r k) (b_f k) (b_c k) u)) := by
  rw [wform_eq (φ := b_f k) (χ := b_c k) (fun _ => trial_comb (b_tχ h) _) (fun _ => trial_comb (b_tχ h) _), mul_sum]
  refine sum_congr rfl fun m hm => ?_
  --> m : ℕ;  hm : m ∈ range (b_r k)  ⊢ (long)
  have e (m) {n} (hn : n ∈ range (b_r k)) : b_Gff k m n = ip (b_f k m) (b_f k n) ∧ b_Gfc k m n = ip (b_f k m) (b_c k n) ∧
      b_Gcc k m n = ip (b_c k m) (b_c k n) := by
    simp only [b_Gff, b_Gfc, b_Gcc, b_Sf, b_Sc, mem_range.1 hn, if_true, b_f, b_c, b_ipcc h, and_self]
  have df (m) : dot b_M (b_Yf k m) (fun p => ip (b_χ p) u) = ip (b_f k m) u := (ip_comb (b_tχ h) tu.rapid _).symm
  have dc (m) : dot b_M (b_Yc k m) (fun p => ip (b_χ p) u) = ip (b_c k m) u := (ip_comb (b_tχ h) tu.rapid _).symm
  simp only [b_Wf, b_Wc, mem_range.1 hm, if_true, dot_mul, dot_add, dot_sum, dot_sub, df, dc, fun m => e m hm]
  simp +contextual only [e]
  ring

theorem b_window {w} (tw : Trial w) (c : ℕ → ℝ) {u} (eu : u = fun x => w x + 1 * comb b_M b_χ c x) {k} (hk : k < b_nW) :
    ∑ m ∈ range (b_r k), (dot b_M (b_Uc · k m) c * dot b_M (b_Yf k m) (fun p => ip (b_χ p) u) -
      dot b_M (b_Uf · k m) c * dot b_M (b_Yc k m) (fun p => ip (b_χ p) u)) +
    b_wt k * (wform (b_r k) (b_w k) (b_k k) (b_f k) (b_c k) (b_z k) (fun f g => ip f u * ip g u) -
      b_ia k * ip (sfun (b_r k) (b_f k) (b_c k) u) (sfun (b_r k) (b_f k) (b_c k) u)) ≤
    b_wo k * winF (b_r k) (b_w k) (b_k k) (b_f k) (b_c k) (fun f y => b_g k y * f y) u +
      b_wo k * (b_cc k ^ 2 / (4 * b_eta k) * (∫ y, b_g k y ^ 2 * (comb b_M b_χ c y * comb b_M b_χ c y)) +
        b_eta k * (∫ y, b_g k y ^ 2 * w y ^ 2) + -b_cc k * ∫ y, b_g k y ^ 2 * (comb b_M b_χ c y * w y)) := by
  have tχ := b_tχ h
  --> tχ : ∀ p < b_M, Trial (b_χ p)
  have g0 := b_G0 h
  --> g0 : ∀ (x : Space), b_G 0 x = 1
  have gw := b_Gw h hk
  --> gw : ∀ (x : Space), b_G (b_wi k) x = b_g k x ∧ b_G (b_wj k) x = ga (4 * rtau (b_wb k)) (b_ce (b_wi k)) x ∧ b_G (b_wj k) x = b_g k x ^ 2
  have tg : Tempered (b_g k) := (funext fun x => (gw x).1) ▸ b_tG h _
  have tφ := trial_comb tχ c
  --> tφ : Trial (comb b_M b_χ c)
  have tu : Trial u := eu ▸ tw.add (tφ.const_mul 1)
  have tf (m) : Trial (b_f k m) := trial_comb tχ _
  have tc (m) : Trial (b_c k m) := trial_comb tχ _
  obtain ⟨f0, f1, f2, f3, f4, f5, f6, f7, f8, f9, f10, f11, f12, f13, f14, f15, f16, f17, f18, f19, f20, -⟩ := h
  --> f0 : ∀ p < b_M, 0 < b_ex (b_bc p);  f1 : ∀ j < b_nP, ∀ k < 3, 0 ≤ b_al j k
  --> f2 : 0 < b_nP ∧ ∀ k < 3, b_al 0 k = 0
  --> f3 : ∀ A < 12, ∀ j < rN, b_ni A j < b_nP ∧ b_pat (b_ni A j) = A ∧ ∀ k < 3, b_al (b_ni A j) k = rb j ∧ b_pof (b_ni A j) k = 0
  --> f4 : ∀ A < 6, ∀ n < un (uty A), b_ui A n < b_nP ∧ b_pat (b_ui A n) = uat A ∧ ∀ k < 3, b_al (b_ui A n) k = pick k (ua (uty A) n) (ua (uty A) n) (ub (uty A) n) ∧ b_pof (b_ui A n) k = pick k 0 0 (uz (uty A) n)
  --> f5 : ∀ t < rT, 0 ≤ b_lw t ∧ ∀ a < b_ln t, b_li t a < b_nP ∧ ∀ k < 3, b_al (b_li t a) k = rtau t
  --> f6 : ∀ k < b_nW, b_wi k < b_nP ∧ b_wj k < b_nP ∧ b_wb k < rT ∧ 0 ≤ b_wo k ∧ 0 < b_eta k ∧ b_wi k < b_nV ∧ b_pat (b_wj k) = b_pat (b_wi k) ∧ ∀ d < 3, b_al (b_wi k) d = 2 * rtau (b_wb k) ∧ b_al (b_wj k) d = 4 * rtau (b_wb k) ∧ b_pof (b_wj k) d = b_pof (b_wi k) d
  --> f7 : ∀ k < b_nW + b_nK, (∀ m < b_r k, 0 < b_w k m) ∧ ∑ m ∈ range (b_r k), b_w k m < 1
  --> f8 : ∀ j < b_nJ, b_ci j < b_nP ∧ 0 < b_cw j ∧ 0 < b_al (b_ci j) 0 ∧ ∀ k < 3, b_al (b_ci j) k = b_al (b_ci j) 0
  --> f9 : ∀ j < b_nP, 0 ≤ b_kap j ∧ 0 < b_eps j
  --> f10 : b_nS ≤ b_M ∧ (∀ z < b_nS, ∀ l < rQ + 1, max (rbe l) 0 < b_ex (b_bc z)) ∧ (∀ z < b_nS, 0 ≤ b_U z) ∧ (psd b_nS fun z y => (if z = y then b_U z else 0) - b_U z * b_sg (b_ex (b_bc z)) (b_ex (b_bc y)) (b_bd z y) * b_U y) ∧ psd b_nS fun z y => (if z = y then b_U z else 0) - ∑ k ∈ range b_nK, b_O k z * b_O k y
  --> f12 : b_nV ≤ b_nP ∧ (∀ j < b_nV, b_job j j 0 0 0 = 1) ∧ ∀ j < b_nP, j < b_nV ∨ b_vm j = 0
  --> f13 : ∀ g < b_nG, b_gw g < b_nP ∧ 0 < b_go g ∧ b_job (b_g0 g) 0 0 (b_gw g) (b_glo g) = 1 ∧ (∀ a < b_nf g, b_fi g a < b_M ∧ 0 < 2 * b_ex (b_bc (b_fi g a)) + b_glo g) ∧ (∀ i < b_gn g, b_gi g i < b_nP ∧ b_job (b_gm g i) (b_gi g i) 0 (b_gw g) (b_gl2 g) = 1 ∧ ∀ j < i + 1, b_job (b_gl g i j) (b_gi g i) (b_gi g j) (b_gw g) (b_gl2 g) = 1) ∧ ∀ p < b_M, 0 < 2 * b_ex (b_bc p) + b_gl2 g
  --> f14 : 0 < b_th2 ∧ 0 ≤ b_th3 ∧ b_th1 + b_th2 + b_th3 ≤ 1 / 2 - 136 * reH
  --> f16 : psd b_M fun i j => (if i = j then 1 else 0) - if i < j then 0 else ↑(Numerics.fold i j) * ∑ p ∈ range (min (j + 1) b_M), b_X j p * b_XK i p
  --> f17 : psd b_M fun i j => (if i = j then 1 else 0) - if i < j then 0 else ↑(Numerics.fold i j) * ∑ p ∈ range (min (j + 1) b_M), b_L j p * b_LG i p
  --> f18 : psd b_nJ fun j l => (if j = l then b_th2 / (b_cw j * √(b_al (b_ci j) 0 / π) ^ 3) - b_Je j else 0) - if j < l then 0 else ↑(Numerics.fold j l) * (nrep (b_al (b_ci j) 0) (b_al (b_ci l) 0) (∑ k ∈ range 3, (b_ce (b_ci j) k - b_ce (b_ci l) k) ^ 2) - b_JJ j l)
  --> f19 : ∀ g < (b_nG + 6) / 7, ∀ h < min 7 (b_nG - g * 7), b_frame (g * 7 + h) = 1
  --> f20 : psd (b_M + b_M) fun i j => if i < b_M then if j < b_M then b_CC i j else b_CM i (j - b_M) else if j < b_M then b_CM j (i - b_M) else b_MM (i - b_M) (j - b_M)
  obtain ⟨w1, -, -, w2, w3, w4, -⟩ := f6 k hk
  --> w1 : b_wi k < b_nP;  w2 : 0 ≤ b_wo k;  w3 : 0 < b_eta k;  w4 : b_wi k < b_nV
  have le := win_le tg (trial_sfun (r := b_r k) (u := u) tf tc) tφ tw w3 (b_cc k)
  rw [← eu] at le
  have v (b : ℕ → ℝ) : ip (fun y => b_g k y * comb b_M b_χ c y) (comb b_M b_χ b) =
      dot b_M (fun p => ∑ q ∈ range b_M, b_TA (b_lc (b_wi k)) p q * b_WB k (b_bc q) p * b_WB k (b_bc p) q * b q) c := by
    simp only [ip, mul_assoc (b_g k _)]
    --> ⊢ ∫ (y : Space), b_g k y * (comb b_M b_χ c y * comb b_M b_χ b y) = …
    rw [(hasI_comb (F := b_g k) (fun p hp q hq => (b_job_int (p := p) (q := q) (f12.2.1 _ w4) w1 f2.1 f2.1
      (by linarith [f0 p hp, f0 q hq])).cg fun x => by rw [g0, (gw x).1, mul_one, div_one]) c b).2]
    --> ⊢ ∑ p ∈ range b_M, ∑ q ∈ range b_M, c p * (b_TA (b_lc (b_wi k)) p q * b_TB (b_bc q) p (b_wi k) * b_TB (b_bc p) q (b_wi k)) * b q = …
    simp only [dot, sum_mul, b_WB]
    --> ⊢ … = ∑ p ∈ range b_M, ∑ i ∈ range b_M, b_TA (b_lc (b_wi k)) p i * b_TB (b_bc i) p (b_wi k) * b_TB (b_bc p) i (b_wi k) * b i * c p
    exact sum_congr rfl fun _ _ => sum_congr rfl fun _ _ => by ring
  have e : ∑ m ∈ range (b_r k), (dot b_M (b_Uc · k m) c * dot b_M (b_Yf k m) (fun p => ip (b_χ p) u) -
      dot b_M (b_Uf · k m) c * dot b_M (b_Yc k m) (fun p => ip (b_χ p) u)) =
      -(b_wo k * (1 + b_cc k / (2 * b_eta k))) * ∫ y, b_g k y * (comb b_M b_χ c y * sfun (b_r k) (b_f k) (b_c k) u y) := by
    simp only [← mul_assoc (b_g k _)]
    --> ⊢ … = … * ∫ (y : Space), b_g k y * comb b_M b_χ c y * sfun (b_r k) (b_f k) (b_c k) u y
    rw [← ip, ip_sfun tf tc (tφ.tempered_mul tg), mul_sum]
    --> ⊢ … = ∑ i ∈ range (b_r k), … * (ip (b_c k i) u * ip (fun x => b_g k x * comb b_M b_χ c x) (b_f k i) + -ip (b_f k i) u * ip (fun x => b_g k x * comb b_M b_χ c x) (b_c k i))
    refine sum_congr rfl fun m hm => ?_
    --> m : ℕ;  hm : m ∈ range (b_r k)
    --> ⊢ … = … * (ip (b_c k m) u * ip … (b_f k m) + -ip (b_f k m) u * ip … (b_c k m))
    simp only [b_f, b_c, v, ip_comb tχ tu.rapid, b_Uc, b_Uf, b_Vf, b_Vc, mem_range.1 hm, if_true, dot_mul]
    ring
  rw [e, winF, win_lin tf tc tg tu, b_wt, b_ia, if_pos hk, if_pos hk, b_z]
  linear_combination b_wo k * le

theorem b_sites {u} (tu : Trial u) :
    ∑ z ∈ range b_nS, ip (b_χ z) u * dot b_M (b_Sv z) (fun p => ip (b_χ p) u) +
      ∑ k ∈ range b_nK, wform (b_r (b_nW + k)) (b_w (b_nW + k)) (b_k (b_nW + k)) (b_f (b_nW + k)) (b_c (b_nW + k)) (b_z (b_nW + k))
        (fun f g => ip f u * ip g u) =
    ∑ k ∈ range b_nK, winF (b_r (b_nW + k)) (b_w (b_nW + k)) (b_k (b_nW + k)) (b_f (b_nW + k)) (b_c (b_nW + k))
        (fun g => comb b_nS b_χ fun z => b_O k z * ip (b_χ z) g) u +
      ∑ z ∈ range b_nS, (∑ k ∈ range b_nK, b_wc (b_nW + k) * b_O k z - b_U z * ip (b_χ z) (b_χ z) / 2) * (ip (b_χ z) u * ip (b_χ z) u) := by
  have tχ := b_tχ h
  --> tχ : ∀ p < b_M, Trial (b_χ p)
  have hS {p q} := b_ipS h (p := p) (q := q)
  --> hS : ∀ {p q : ℕ}, p < b_M → q < b_M → ip (b_χ p) (b_χ q) = b_S p q
  have hc {p} := b_ipc h (p := p)
  --> hc : ∀ {p : ℕ}, p < b_M → ∀ (b : ℕ → ℝ), ip (b_χ p) (comb b_M b_χ b) = ∑ q ∈ range b_M, b_S p q * b q
  obtain ⟨f0, f1, f2, f3, f4, f5, f6, f7, f8, f9, f10, f11, f12, f13, f14, f15, f16, f17, f18, f19, f20, -⟩ := h
  --> f0 : ∀ p < b_M, 0 < b_ex (b_bc p);  f1 : ∀ j < b_nP, ∀ k < 3, 0 ≤ b_al j k
  --> f2 : 0 < b_nP ∧ ∀ k < 3, b_al 0 k = 0
  --> f3 : ∀ A < 12, ∀ j < rN, b_ni A j < b_nP ∧ b_pat (b_ni A j) = A ∧ ∀ k < 3, b_al (b_ni A j) k = rb j ∧ b_pof (b_ni A j) k = 0
  --> f4 : ∀ A < 6, ∀ n < un (uty A), b_ui A n < b_nP ∧ b_pat (b_ui A n) = uat A ∧ ∀ k < 3, b_al (b_ui A n) k = pick k (ua (uty A) n) (ua (uty A) n) (ub (uty A) n) ∧ b_pof (b_ui A n) k = pick k 0 0 (uz (uty A) n)
  --> f5 : ∀ t < rT, 0 ≤ b_lw t ∧ ∀ a < b_ln t, b_li t a < b_nP ∧ ∀ k < 3, b_al (b_li t a) k = rtau t
  --> f6 : ∀ k < b_nW, b_wi k < b_nP ∧ b_wj k < b_nP ∧ b_wb k < rT ∧ 0 ≤ b_wo k ∧ 0 < b_eta k ∧ b_wi k < b_nV ∧ b_pat (b_wj k) = b_pat (b_wi k) ∧ ∀ d < 3, b_al (b_wi k) d = 2 * rtau (b_wb k) ∧ b_al (b_wj k) d = 4 * rtau (b_wb k) ∧ b_pof (b_wj k) d = b_pof (b_wi k) d
  --> f7 : ∀ k < b_nW + b_nK, (∀ m < b_r k, 0 < b_w k m) ∧ ∑ m ∈ range (b_r k), b_w k m < 1
  --> f8 : ∀ j < b_nJ, b_ci j < b_nP ∧ 0 < b_cw j ∧ 0 < b_al (b_ci j) 0 ∧ ∀ k < 3, b_al (b_ci j) k = b_al (b_ci j) 0
  --> f9 : ∀ j < b_nP, 0 ≤ b_kap j ∧ 0 < b_eps j
  --> f10 : b_nS ≤ b_M ∧ (∀ z < b_nS, ∀ l < rQ + 1, max (rbe l) 0 < b_ex (b_bc z)) ∧ (∀ z < b_nS, 0 ≤ b_U z) ∧ (psd b_nS fun z y => (if z = y then b_U z else 0) - b_U z * b_sg (b_ex (b_bc z)) (b_ex (b_bc y)) (b_bd z y) * b_U y) ∧ psd b_nS fun z y => (if z = y then b_U z else 0) - ∑ k ∈ range b_nK, b_O k z * b_O k y
  --> f12 : b_nV ≤ b_nP ∧ (∀ j < b_nV, b_job j j 0 0 0 = 1) ∧ ∀ j < b_nP, j < b_nV ∨ b_vm j = 0
  --> f13 : ∀ g < b_nG, b_gw g < b_nP ∧ 0 < b_go g ∧ b_job (b_g0 g) 0 0 (b_gw g) (b_glo g) = 1 ∧ (∀ a < b_nf g, b_fi g a < b_M ∧ 0 < 2 * b_ex (b_bc (b_fi g a)) + b_glo g) ∧ (∀ i < b_gn g, b_gi g i < b_nP ∧ b_job (b_gm g i) (b_gi g i) 0 (b_gw g) (b_gl2 g) = 1 ∧ ∀ j < i + 1, b_job (b_gl g i j) (b_gi g i) (b_gi g j) (b_gw g) (b_gl2 g) = 1) ∧ ∀ p < b_M, 0 < 2 * b_ex (b_bc p) + b_gl2 g
  --> f14 : 0 < b_th2 ∧ 0 ≤ b_th3 ∧ b_th1 + b_th2 + b_th3 ≤ 1 / 2 - 136 * reH
  --> f16 : psd b_M fun i j => (if i = j then 1 else 0) - if i < j then 0 else ↑(Numerics.fold i j) * ∑ p ∈ range (min (j + 1) b_M), b_X j p * b_XK i p
  --> f17 : psd b_M fun i j => (if i = j then 1 else 0) - if i < j then 0 else ↑(Numerics.fold i j) * ∑ p ∈ range (min (j + 1) b_M), b_L j p * b_LG i p
  --> f18 : psd b_nJ fun j l => (if j = l then b_th2 / (b_cw j * √(b_al (b_ci j) 0 / π) ^ 3) - b_Je j else 0) - if j < l then 0 else ↑(Numerics.fold j l) * (nrep (b_al (b_ci j) 0) (b_al (b_ci l) 0) (∑ k ∈ range 3, (b_ce (b_ci j) k - b_ce (b_ci l) k) ^ 2) - b_JJ j l)
  --> f19 : ∀ g < (b_nG + 6) / 7, ∀ h < min 7 (b_nG - g * 7), b_frame (g * 7 + h) = 1
  --> f20 : psd (b_M + b_M) fun i j => if i < b_M then if j < b_M then b_CC i j else b_CM i (j - b_M) else if j < b_M then b_CM j (i - b_M) else b_MM (i - b_M) (j - b_M)
  have le := f10.1
  --> le : b_nS ≤ b_M
  unfold winF
  rw [sum_add_distrib, add_right_comm]
  refine congrArg (· + _) ?_
  --> ⊢ … = ∑ x ∈ range b_nK, ∑ m ∈ range (b_r (b_nW + x)), (1 * (ip ((fun g => comb b_nS b_χ fun z => b_O x z * ip (b_χ z) g) (b_c (b_nW + x) m)) u * ip (b_f (b_nW + x) m) u) + -1 * (ip ((fun g => comb b_nS b_χ fun z => b_O x z * ip (b_χ z) g) (b_f (b_nW + x) m)) u * ip (b_c (b_nW + x) m) u)) + …
  simp only [ip_comb (n := b_nS) (fun p hp => tχ p (by omega)) tu.rapid]
  --> ⊢ … = ∑ x ∈ range b_nK, ∑ x_1 ∈ range (b_r (b_nW + x)), (1 * ((dot b_nS (fun z => b_O x z * ip (b_χ z) (b_c (b_nW + x) x_1)) fun p => ip (b_χ p) u) * ip (b_f (b_nW + x) x_1) u) + -1 * ((dot b_nS (fun z => b_O x z * ip (b_χ z) (b_f (b_nW + x) x_1)) fun p => ip (b_χ p) u) * ip (b_c (b_nW + x) x_1) u)) + …
  conv_rhs => simp only [dot, sum_mul (s := range b_nS), mul_sum (s := range b_nS), ← sum_add_distrib, sum_comm (t := range b_nS)]
  --> ⊢ … = ∑ x ∈ range b_nS, (∑ x_1 ∈ range b_nK, ∑ x_2 ∈ range (b_r (b_nW + x_1)), (1 * (b_O x_1 x * ip (b_χ x) (b_c (b_nW + x_1) x_2) * ip (b_χ x) u * ip (b_f (b_nW + x_1) x_2) u) + -1 * (b_O x_1 x * ip (b_χ x) (b_f (b_nW + x_1) x_2) * ip (b_χ x) u * ip (b_c (b_nW + x_1) x_2) u)) + (∑ k ∈ range b_nK, b_wc (b_nW + k) * b_O k x - b_U x * ip (b_χ x) (b_χ x) / 2) * (ip (b_χ x) u * ip (b_χ x) u))
  refine sum_congr rfl fun z hz => ?_
  --> z : ℕ;  hz : z ∈ range b_nS
  --> ⊢ (ip (b_χ z) u * …) = ∑ x ∈ range b_nK, ∑ x_1 ∈ range (b_r (b_nW + x)), (1 * (b_O x z * ip (b_χ z) (b_c (b_nW + x) x_1) * ip (b_χ z) u * ip (b_f (b_nW + x) x_1) u) + -1 * (b_O x z * ip (b_χ z) (b_f (b_nW + x) x_1) * ip (b_χ z) u * ip (b_c (b_nW + x) x_1) u)) + (∑ k ∈ range b_nK, b_wc (b_nW + k) * b_O k z - b_U z * ip (b_χ z) (b_χ z) / 2) * (ip (b_χ z) u * ip (b_χ z) u)
  have hz : z < b_M := (mem_range.1 hz).trans_le le
  unfold b_Sv
  simp only [dot_add, dot_sum, dot_mul, dot_sub, dot_one hz, b_Tf, b_Tc, hS hz hz]
  rw [mul_add]
  refine congrArg₂ _ ?_ (by ring)
  --> ⊢ ip (b_χ z) u * ∑ x ∈ range b_nK, ∑ x_1 ∈ range (b_r (b_nW + x)), b_O x z * ((b_Sc (b_nW + x) x_1 z * dot b_M (b_Yf (b_nW + x) x_1) fun p => ip (b_χ p) u) - b_Sf (b_nW + x) x_1 z * dot b_M (b_Yc (b_nW + x) x_1) fun p => ip (b_χ p) u) = …
  simp only [mul_sum]
  --> ⊢ ∑ x ∈ range b_nK, ∑ i ∈ range (b_r (b_nW + x)), ip (b_χ z) u * (b_O x z * ((b_Sc (b_nW + x) i z * dot b_M (b_Yf (b_nW + x) i) fun p => ip (b_χ p) u) - b_Sf (b_nW + x) i z * dot b_M (b_Yc (b_nW + x) i) fun p => ip (b_χ p) u)) = …
  refine sum_congr rfl fun k _ => sum_congr rfl fun m hm => ?_
  --> k : ℕ;  x✝ : k ∈ range b_nK;  m : ℕ;  hm : m ∈ range (b_r (b_nW + k))
  --> ⊢ ip (b_χ z) u * (b_O k z * ((b_Sc (b_nW + k) m z * dot b_M (b_Yf (b_nW + k) m) fun p => ip (b_χ p) u) - b_Sf (b_nW + k) m z * dot b_M (b_Yc (b_nW + k) m) fun p => ip (b_χ p) u)) = 1 * (b_O k z * ip (b_χ z) (b_c (b_nW + k) m) * ip (b_χ z) u * ip (b_f (b_nW + k) m) u) + -1 * (b_O k z * ip (b_χ z) (b_f (b_nW + k) m) * ip (b_χ z) u * ip (b_c (b_nW + k) m) u)
  simp only [b_f, b_c, hc hz, ip_comb tχ tu.rapid, b_Sf, b_Sc, mem_range.1 hm, if_true]
  --> ⊢ ip (b_χ z) u * (b_O k z * (((∑ q ∈ range b_M, b_S z q * b_Yc (b_nW + k) m q) * …) - (∑ q ∈ range b_M, b_S z q * b_Yf (b_nW + k) m q) * …)) = 1 * ((b_O k z * ∑ q ∈ range b_M, b_S z q * b_Yc (b_nW + k) m q) * ip (b_χ z) u * dot b_M (b_Yf (b_nW + k) m) fun p => ip (b_χ p) u) + -1 * ((b_O k z * ∑ q ∈ range b_M, b_S z q * b_Yf (b_nW + k) m q) * ip (b_χ z) u * dot b_M (b_Yc (b_nW + k) m) fun p => ip (b_χ p) u)
  ring

theorem b_pot {w φ} (tw : Trial w) (tφ : Trial φ) :
    (∫ x, b_F b_vm x * (φ x * φ x)) + ∑ g ∈ range b_nG,
      (2 * (∫ x, (∑ i ∈ range (b_gn g), b_gc g i * b_G (b_gi g i) x) * (φ x * w x)) + b_go g * ∫ x, b_G (b_gw g) x * w x ^ 2) +
    ∑ k ∈ range b_nW, b_wo k * (b_cc k ^ 2 / (4 * b_eta k) * (∫ y, b_g k y ^ 2 * (φ y * φ y)) +
        b_eta k * (∫ y, b_g k y ^ 2 * w y ^ 2) + -b_cc k * ∫ y, b_g k y ^ 2 * (φ y * w y)) ≤
    (∫ x, b_F b_vv x * (w x + 1 * φ x) ^ 2) + ∑ j ∈ range b_nJ, b_cw j * ∫ x, b_G (b_ci j) x * w x ^ 2 := by
  have tG := b_tG h
  --> tG : ∀ (j : ℕ), Tempered (b_G j)
  have i1 {F a b : Space → ℝ} (t : Tempered F) (ta : Trial a) (tb : Trial b) := hasI (F := fun x => F x * (a x * b x)) (by fun_prop)
  --> i1 : ∀ {F a b : Space → ℝ}, Tempered F → Trial a → Trial b → HasI (fun x => F x * (a x * b x)) (∫ (x : Space), F x * (a x * b x))
  have i2 {F a : Space → ℝ} (t : Tempered F) (ta : Trial a) := hasI (F := fun x => F x * a x ^ 2) (by fun_prop)
  --> i2 : ∀ {F a : Space → ℝ}, Tempered F → Trial a → HasI (fun x => F x * a x ^ 2) (∫ (x : Space), F x * a x ^ 2)
  have tg (k) (hk : k < b_nW) : Tempered fun x => b_g k x ^ 2 := (funext fun x => (b_Gw h hk x).2.2) ▸ tG _
  refine (((i1 (b_tF h _) tφ tφ).add (HasI.sum fun g _ => ((i1 (Tempered.sum _ fun j _ => (Tempered.const _).mul (tG _)) tφ tw).mul _).add
    ((i2 (tG _) tw).mul _))).add (HasI.sum fun k hk => ((((i1 (tg k hk) tφ tφ).mul _).add ((i2 (tg k hk) tw).mul _)).add
    ((i1 (tg k hk) tφ tw).mul _)).mul _)).le
    ((i2 (b_tF h _) (tw.add (tφ.const_mul 1))).add (HasI.sum fun j _ => (i2 (tG _) tw).mul _)) fun x => ?_
  --> x : Space
  --> ⊢ b_F b_vm x * (φ x * φ x) + ∑ p ∈ range b_nG, (2 * ((∑ i ∈ range (b_gn p), b_gc p i * b_G (b_gi p i) x) * (φ x * w x)) + b_go p * (b_G (b_gw p) x * w x ^ 2)) + ∑ p ∈ range b_nW, b_wo p * (b_cc p ^ 2 / (4 * b_eta p) * (b_g p x ^ 2 * (φ x * φ x)) + b_eta p * (b_g p x ^ 2 * w x ^ 2) + -b_cc p * (b_g p x ^ 2 * (φ x * w x))) ≤ b_F b_vv x * (w x + 1 * φ x) ^ 2 + ∑ p ∈ range b_nJ, b_cw p * (b_G (b_ci p) x * w x ^ 2)
  have p0 := b_pos h (q := 0) (by omega) x
  --> p0 : 0 ≤ b_F (b_cf 0) x
  have p1 := b_pos h (q := 1) (by omega) x
  --> p1 : 0 ≤ b_F (b_cf 1) x
  have p2 := b_pos h (q := 2) (by omega) x
  --> p2 : 0 ≤ b_F (b_cf 2) x
  have dv : b_F b_dv x = b_F b_dv x := rfl
  conv_rhs at dv => unfold b_dv
  --> dv : b_F b_dv x = b_F (fun j => (b_vv j - ∑ g ∈ range b_nG, ∑ i ∈ range (b_gn g), if b_gi g i = j then b_gc g i else 0) + ∑ k ∈ range b_nW, if b_wj k = j then b_wo k * b_cc k / 2 else 0) x
  unfold b_cf at p0 p1 p2
  unfold b_vm
  --> ⊢ b_F (fun j => b_vv j - b_kap j * b_eps j - ∑ k ∈ range b_nW, if b_wj k = j then b_wo k * (b_cc k ^ 2 / (4 * b_eta k)) else 0) x * (φ x * φ x) + … + … ≤ …
  simp only [b_F, Nat.reduceEqDiff, if_true, if_false, dot_sub, dot_add, dot_sum, b_one] at p0 p1 p2 dv ⊢
  --> p0 : 0 ≤ (dot b_nP b_kap fun j => b_G j x) - dot b_nP b_dv fun j => b_G j x
  --> p1 : 0 ≤ (dot b_nP b_kap fun j => b_G j x) + dot b_nP b_dv fun j => b_G j x
  --> p2 : 0 ≤ ((∑ x_1 ∈ range b_nJ, b_cw x_1 * b_G (b_ci x_1) x + dot b_nP b_vv fun j => b_G j x) - dot b_nP (fun p => b_kap p / b_eps p) fun j => b_G j x) - ∑ x_1 ∈ range b_nG, b_go x_1 * b_G (b_gw x_1) x - ∑ x_1 ∈ range b_nW, b_wo x_1 * b_eta x_1 * b_G (b_wj x_1) x
  --> dv : (dot b_nP b_dv fun j => b_G j x) = (dot b_nP b_vv fun j => b_G j x) - ∑ x_1 ∈ range b_nG, ∑ x_2 ∈ range (b_gn x_1), b_gc x_1 x_2 * b_G (b_gi x_1 x_2) x + ∑ x_1 ∈ range b_nW, b_wo x_1 * b_cc x_1 / 2 * b_G (b_wj x_1) x
  --> ⊢ (((dot b_nP b_vv fun j => b_G j x) - dot b_nP (fun p => b_kap p * b_eps p) fun j => b_G j x) - ∑ x_1 ∈ range b_nW, b_wo x_1 * (b_cc x_1 ^ 2 / (4 * b_eta x_1)) * b_G (b_wj x_1) x) * (φ x * φ x) + … + … ≤ (dot b_nP b_vv fun j => b_G j x) * (w x + 1 * φ x) ^ 2 + …
  have ew : ∑ k ∈ range b_nW, b_wo k * (b_cc k ^ 2 / (4 * b_eta k) * (b_g k x ^ 2 * (φ x * φ x)) +
      b_eta k * (b_g k x ^ 2 * w x ^ 2) + -b_cc k * (b_g k x ^ 2 * (φ x * w x))) =
      φ x ^ 2 * ∑ k ∈ range b_nW, b_wo k * (b_cc k ^ 2 / (4 * b_eta k)) * b_G (b_wj k) x +
      w x ^ 2 * ∑ k ∈ range b_nW, b_wo k * b_eta k * b_G (b_wj k) x -
      2 * φ x * w x * ∑ k ∈ range b_nW, b_wo k * b_cc k / 2 * b_G (b_wj k) x := by
    simp only [mul_sum, ← sum_add_distrib, ← sum_sub_distrib]
    --> ⊢ … = ∑ x_1 ∈ range b_nW, (φ x ^ 2 * (b_wo x_1 * (b_cc x_1 ^ 2 / (4 * b_eta x_1)) * b_G (b_wj x_1) x) + w x ^ 2 * (b_wo x_1 * b_eta x_1 * b_G (b_wj x_1) x) - 2 * φ x * w x * (b_wo x_1 * b_cc x_1 / 2 * b_G (b_wj x_1) x))
    exact sum_congr rfl fun k hk => by rw [(b_Gw h (mem_range.1 hk) x).2.2]; /-> k : ℕ;  hk : k ∈ range b_nW  ⊢ … = φ x ^ 2 * (b_wo k * (b_cc k ^ 2 / (4 * b_eta k)) * b_g k x ^ 2) + w x ^ 2 * (b_wo k * b_eta k * b_g k x ^ 2) - 2 * φ x * w x * (b_wo k * b_cc k / 2 * b_g k x ^ 2) -/ ring
  obtain ⟨f0, f1, f2, f3, f4, f5, f6, f7, f8, f9, f10, f11, f12, f13, f14, f15, f16, f17, f18, f19, f20, -⟩ := h
  --> f0 : ∀ p < b_M, 0 < b_ex (b_bc p);  f1 : ∀ j < b_nP, ∀ k < 3, 0 ≤ b_al j k
  --> f2 : 0 < b_nP ∧ ∀ k < 3, b_al 0 k = 0
  --> f3 : ∀ A < 12, ∀ j < rN, b_ni A j < b_nP ∧ b_pat (b_ni A j) = A ∧ ∀ k < 3, b_al (b_ni A j) k = rb j ∧ b_pof (b_ni A j) k = 0
  --> f4 : ∀ A < 6, ∀ n < un (uty A), b_ui A n < b_nP ∧ b_pat (b_ui A n) = uat A ∧ ∀ k < 3, b_al (b_ui A n) k = pick k (ua (uty A) n) (ua (uty A) n) (ub (uty A) n) ∧ b_pof (b_ui A n) k = pick k 0 0 (uz (uty A) n)
  --> f5 : ∀ t < rT, 0 ≤ b_lw t ∧ ∀ a < b_ln t, b_li t a < b_nP ∧ ∀ k < 3, b_al (b_li t a) k = rtau t
  --> f6 : ∀ k < b_nW, b_wi k < b_nP ∧ b_wj k < b_nP ∧ b_wb k < rT ∧ 0 ≤ b_wo k ∧ 0 < b_eta k ∧ b_wi k < b_nV ∧ b_pat (b_wj k) = b_pat (b_wi k) ∧ ∀ d < 3, b_al (b_wi k) d = 2 * rtau (b_wb k) ∧ b_al (b_wj k) d = 4 * rtau (b_wb k) ∧ b_pof (b_wj k) d = b_pof (b_wi k) d
  --> f7 : ∀ k < b_nW + b_nK, (∀ m < b_r k, 0 < b_w k m) ∧ ∑ m ∈ range (b_r k), b_w k m < 1
  --> f8 : ∀ j < b_nJ, b_ci j < b_nP ∧ 0 < b_cw j ∧ 0 < b_al (b_ci j) 0 ∧ ∀ k < 3, b_al (b_ci j) k = b_al (b_ci j) 0
  --> f9 : ∀ j < b_nP, 0 ≤ b_kap j ∧ 0 < b_eps j
  --> f10 : b_nS ≤ b_M ∧ (∀ z < b_nS, ∀ l < rQ + 1, max (rbe l) 0 < b_ex (b_bc z)) ∧ (∀ z < b_nS, 0 ≤ b_U z) ∧ (psd b_nS fun z y => (if z = y then b_U z else 0) - b_U z * b_sg (b_ex (b_bc z)) (b_ex (b_bc y)) (b_bd z y) * b_U y) ∧ psd b_nS fun z y => (if z = y then b_U z else 0) - ∑ k ∈ range b_nK, b_O k z * b_O k y
  --> f12 : b_nV ≤ b_nP ∧ (∀ j < b_nV, b_job j j 0 0 0 = 1) ∧ ∀ j < b_nP, j < b_nV ∨ b_vm j = 0
  --> f13 : ∀ g < b_nG, b_gw g < b_nP ∧ 0 < b_go g ∧ b_job (b_g0 g) 0 0 (b_gw g) (b_glo g) = 1 ∧ (∀ a < b_nf g, b_fi g a < b_M ∧ 0 < 2 * b_ex (b_bc (b_fi g a)) + b_glo g) ∧ (∀ i < b_gn g, b_gi g i < b_nP ∧ b_job (b_gm g i) (b_gi g i) 0 (b_gw g) (b_gl2 g) = 1 ∧ ∀ j < i + 1, b_job (b_gl g i j) (b_gi g i) (b_gi g j) (b_gw g) (b_gl2 g) = 1) ∧ ∀ p < b_M, 0 < 2 * b_ex (b_bc p) + b_gl2 g
  --> f14 : 0 < b_th2 ∧ 0 ≤ b_th3 ∧ b_th1 + b_th2 + b_th3 ≤ 1 / 2 - 136 * reH
  --> f16 : psd b_M fun i j => (if i = j then 1 else 0) - if i < j then 0 else ↑(Numerics.fold i j) * ∑ p ∈ range (min (j + 1) b_M), b_X j p * b_XK i p
  --> f17 : psd b_M fun i j => (if i = j then 1 else 0) - if i < j then 0 else ↑(Numerics.fold i j) * ∑ p ∈ range (min (j + 1) b_M), b_L j p * b_LG i p
  --> f18 : psd b_nJ fun j l => (if j = l then b_th2 / (b_cw j * √(b_al (b_ci j) 0 / π) ^ 3) - b_Je j else 0) - if j < l then 0 else ↑(Numerics.fold j l) * (nrep (b_al (b_ci j) 0) (b_al (b_ci l) 0) (∑ k ∈ range 3, (b_ce (b_ci j) k - b_ce (b_ci l) k) ^ 2) - b_JJ j l)
  --> f19 : ∀ g < (b_nG + 6) / 7, ∀ h < min 7 (b_nG - g * 7), b_frame (g * 7 + h) = 1
  --> f20 : psd (b_M + b_M) fun i j => if i < b_M then if j < b_M then b_CC i j else b_CM i (j - b_M) else if j < b_M then b_CM j (i - b_M) else b_MM (i - b_M) (j - b_M)
  have am (s : ℝ) : 2 * s * w x * dot b_nP b_kap (b_G · x) ≤
      s ^ 2 * dot b_nP (fun j => b_kap j * b_eps j) (b_G · x) + w x ^ 2 * dot b_nP (fun j => b_kap j / b_eps j) (b_G · x) := by
    simp only [dot, mul_sum, ← sum_add_distrib]
    --> ⊢ ∑ i ∈ range b_nP, 2 * s * w x * (b_kap i * b_G i x) ≤ ∑ x_1 ∈ range b_nP, (s ^ 2 * (b_kap x_1 * b_eps x_1 * b_G x_1 x) + w x ^ 2 * (b_kap x_1 / b_eps x_1 * b_G x_1 x))
    refine sum_le_sum fun j hj => ?_
    --> j : ℕ;  hj : j ∈ range b_nP
    --> ⊢ 2 * s * w x * (b_kap j * b_G j x) ≤ s ^ 2 * (b_kap j * b_eps j * b_G j x) + w x ^ 2 * (b_kap j / b_eps j * b_G j x)
    obtain ⟨a, b⟩ := f9 j (mem_range.1 hj)
    --> a : 0 ≤ b_kap j;  b : 0 < b_eps j
    have : 0 < b_G j x := b_G_eq (mem_range.1 hj) x ▸ exp_pos _
    rw [← sub_nonneg]
    --> ⊢ 0 ≤ … - 2 * s * w x * (b_kap j * b_G j x)
    refine le_of_le_of_eq (b := b_kap j * b_G j x * (b_eps j * s - w x) ^ 2 / b_eps j) (by positivity) ?_
    --> ⊢ b_kap j * b_G j x * (b_eps j * s - w x) ^ 2 / b_eps j = …
    field_simp; /-> ⊢ b_kap j * (b_eps j * s - w x) ^ 2 = b_kap j * (b_eps j ^ 2 * s ^ 2 + w x ^ 2 - b_eps j * s * w x * 2) -/ ring
  rw [ew, sum_add_distrib, ← mul_sum, ← sum_mul]
  --> ⊢ … + (2 * ((∑ i ∈ range b_nG, ∑ i_1 ∈ range (b_gn i), b_gc i i_1 * b_G (b_gi i i_1) x) * (φ x * w x)) + ∑ x_1 ∈ range b_nG, b_go x_1 * (b_G (b_gw x_1) x * w x ^ 2)) + (φ x ^ 2 * ∑ k ∈ range b_nW, b_wo k * (b_cc k ^ 2 / (4 * b_eta k)) * b_G (b_wj k) x + w x ^ 2 * ∑ k ∈ range b_nW, b_wo k * b_eta k * b_G (b_wj k) x - 2 * φ x * w x * ∑ k ∈ range b_nW, b_wo k * b_cc k / 2 * b_G (b_wj k) x) ≤ …
  simp only [← mul_assoc _ (b_G _ x) (w x ^ 2), ← sum_mul _ _ (w x ^ 2)]
  --> ⊢ … + (… + (∑ i ∈ range b_nG, b_go i * b_G (b_gw i) x) * w x ^ 2) + … ≤ … + (∑ i ∈ range b_nJ, b_cw i * b_G (b_ci i) x) * w x ^ 2
  rcases le_total 0 (φ x * w x) with s | s
  --> s : 0 ≤ φ x * w x
  · linear_combination am (φ x) + 2 * mul_nonneg s p1 + mul_nonneg (sq_nonneg (w x)) p2 + 2 * φ x * w x * dv
  --> s : φ x * w x ≤ 0
  · linear_combination am (-φ x) + 2 * mul_nonneg (neg_nonneg.2 s) p0 + mul_nonneg (sq_nonneg (w x)) p2 + 2 * φ x * w x * dv

theorem b_one_body {u} (tu : Trial u) : 0 ≤ (1 / 2 - 136 * reH) * kf u u + (∫ y, b_F b_vv y * u y ^ 2) +
    ∑ k ∈ range b_nW, b_wo k * winF (b_r k) (b_w k) (b_k k) (b_f k) (b_c k) (fun f y => b_g k y * f y) u +
    (∑ k ∈ range b_nK, winF (b_r (b_nW + k)) (b_w (b_nW + k)) (b_k (b_nW + k)) (b_f (b_nW + k)) (b_c (b_nW + k))
        (fun g => comb b_nS b_χ fun z => b_O k z * ip (b_χ z) g) u +
      ∑ z ∈ range b_nS, (∑ k ∈ range b_nK, b_wc (b_nW + k) * b_O k z - b_U z * ip (b_χ z) (b_χ z) / 2) * (ip (b_χ z) u * ip (b_χ z) u) +
      ∑ i ∈ range b_nR, 1 * (ip (comb b_M b_χ (b_R i)) u * ip (comb b_M b_χ (b_R i)) u)) := by
  have tχ := b_tχ h
  --> tχ : ∀ p < b_M, Trial (b_χ p)
  have tζ : ∀ i < b_nZ, Trial (b_ζ i) := fun _ _ => trial_comb tχ _
  have hZ (p) (hp : p < b_M) (i) : ip (b_χ p) (b_ζ i) = b_ZS p i := b_ipc h hp _
  obtain ⟨c, w, tw, ow, eu⟩ := exists_proj (σ := b_σ) tχ tζ tu (fun _ => rfl) hZ
  --> c : ℕ → ℝ;  w : Space → ℝ;  tw : Trial w;  ow : ∀ p < b_M, kf (b_χ p) w = -ip (b_σ p) w
  --> eu : ∀ (x : Space), u x = w x + 1 * comb b_M b_χ c x
  have eu := funext eu
  --> eu : u = fun x => w x + 1 * comb b_M b_χ c x
  have hy (p) (hp : p < b_M) : ip (b_χ p) w = ip (b_χ p) u - dot b_M (b_S · p) c := by
    rw [eu, ip_split tχ tw (tχ p hp), dot_comm, dot_congr fun q hq => (ip_comm _ _).trans (b_ipS h hq hp), dot_comm]; /-> ⊢ ip (b_χ p) w = ip (b_χ p) w + dot b_M (fun q => b_S q p) c - dot b_M (fun x => b_S x p) c -/ ring
  have s1 := b_pot h tw (trial_comb tχ c)
  rw [(hasI_comb (b_V_int h) c c).2, ← bil, ← bil_lowT (hasI_symm (b_V_int h))] at s1
  simp only [← congrFun eu] at s1
  have s2 := sum_le_sum (s := range b_nG) fun g hg => b_group h tw hy (mem_range.1 hg)
  have s3 := sum_le_sum (s := range b_nW) fun k hk => b_window h tw c eu (mem_range.1 hk)
  have s4 := b_sites h tu
  obtain ⟨s5, s6⟩ := b_compl h tw ow
  --> s5 : ∑ j ∈ range b_nJ, b_cw j * ∫ (x : Space), b_G (b_ci j) x * w x ^ 2 ≤ (b_th1 + b_th2) * kf w w
  --> s6 : ∑ i ∈ range b_M, (dot b_M (tri b_L i) fun p => ip (b_χ p) w) ^ 2 ≤ kf w w
  have qW := b_quadW h tu
  --> qW : ∀ (k : ℕ), ∑ m ∈ range (b_r k), (((dot b_M (b_Yf k m) fun p => ip (b_χ p) u) * dot b_M (fun x => b_Wf x k m) fun p => ip (b_χ p) u) + (dot b_M (b_Yc k m) fun p => ip (b_χ p) u) * dot b_M (fun x => b_Wc x k m) fun p => ip (b_χ p) u) = b_wt k * ((wform (b_r k) (b_w k) (b_k k) (b_f k) (b_c k) (b_z k) fun f g => ip f u * ip g u) - b_ia k * ip (sfun (b_r k) (b_f k) (b_c k) u) (sfun (b_r k) (b_f k) (b_c k) u))
  obtain ⟨f0, f1, f2, f3, f4, f5, f6, f7, f8, f9, f10, f11, f12, f13, f14, f15, f16, f17, f18, f19, f20, -⟩ := h
  --> f0 : ∀ p < b_M, 0 < b_ex (b_bc p);  f1 : ∀ j < b_nP, ∀ k < 3, 0 ≤ b_al j k
  --> f2 : 0 < b_nP ∧ ∀ k < 3, b_al 0 k = 0
  --> f3 : ∀ A < 12, ∀ j < rN, b_ni A j < b_nP ∧ b_pat (b_ni A j) = A ∧ ∀ k < 3, b_al (b_ni A j) k = rb j ∧ b_pof (b_ni A j) k = 0
  --> f4 : ∀ A < 6, ∀ n < un (uty A), b_ui A n < b_nP ∧ b_pat (b_ui A n) = uat A ∧ ∀ k < 3, b_al (b_ui A n) k = pick k (ua (uty A) n) (ua (uty A) n) (ub (uty A) n) ∧ b_pof (b_ui A n) k = pick k 0 0 (uz (uty A) n)
  --> f5 : ∀ t < rT, 0 ≤ b_lw t ∧ ∀ a < b_ln t, b_li t a < b_nP ∧ ∀ k < 3, b_al (b_li t a) k = rtau t
  --> f6 : ∀ k < b_nW, b_wi k < b_nP ∧ b_wj k < b_nP ∧ b_wb k < rT ∧ 0 ≤ b_wo k ∧ 0 < b_eta k ∧ b_wi k < b_nV ∧ b_pat (b_wj k) = b_pat (b_wi k) ∧ ∀ d < 3, b_al (b_wi k) d = 2 * rtau (b_wb k) ∧ b_al (b_wj k) d = 4 * rtau (b_wb k) ∧ b_pof (b_wj k) d = b_pof (b_wi k) d
  --> f7 : ∀ k < b_nW + b_nK, (∀ m < b_r k, 0 < b_w k m) ∧ ∑ m ∈ range (b_r k), b_w k m < 1
  --> f8 : ∀ j < b_nJ, b_ci j < b_nP ∧ 0 < b_cw j ∧ 0 < b_al (b_ci j) 0 ∧ ∀ k < 3, b_al (b_ci j) k = b_al (b_ci j) 0
  --> f9 : ∀ j < b_nP, 0 ≤ b_kap j ∧ 0 < b_eps j
  --> f10 : b_nS ≤ b_M ∧ (∀ z < b_nS, ∀ l < rQ + 1, max (rbe l) 0 < b_ex (b_bc z)) ∧ (∀ z < b_nS, 0 ≤ b_U z) ∧ (psd b_nS fun z y => (if z = y then b_U z else 0) - b_U z * b_sg (b_ex (b_bc z)) (b_ex (b_bc y)) (b_bd z y) * b_U y) ∧ psd b_nS fun z y => (if z = y then b_U z else 0) - ∑ k ∈ range b_nK, b_O k z * b_O k y
  --> f12 : b_nV ≤ b_nP ∧ (∀ j < b_nV, b_job j j 0 0 0 = 1) ∧ ∀ j < b_nP, j < b_nV ∨ b_vm j = 0
  --> f13 : ∀ g < b_nG, b_gw g < b_nP ∧ 0 < b_go g ∧ b_job (b_g0 g) 0 0 (b_gw g) (b_glo g) = 1 ∧ (∀ a < b_nf g, b_fi g a < b_M ∧ 0 < 2 * b_ex (b_bc (b_fi g a)) + b_glo g) ∧ (∀ i < b_gn g, b_gi g i < b_nP ∧ b_job (b_gm g i) (b_gi g i) 0 (b_gw g) (b_gl2 g) = 1 ∧ ∀ j < i + 1, b_job (b_gl g i j) (b_gi g i) (b_gi g j) (b_gw g) (b_gl2 g) = 1) ∧ ∀ p < b_M, 0 < 2 * b_ex (b_bc p) + b_gl2 g
  --> f14 : 0 < b_th2 ∧ 0 ≤ b_th3 ∧ b_th1 + b_th2 + b_th3 ≤ 1 / 2 - 136 * reH
  --> f16 : psd b_M fun i j => (if i = j then 1 else 0) - if i < j then 0 else ↑(Numerics.fold i j) * ∑ p ∈ range (min (j + 1) b_M), b_X j p * b_XK i p
  --> f17 : psd b_M fun i j => (if i = j then 1 else 0) - if i < j then 0 else ↑(Numerics.fold i j) * ∑ p ∈ range (min (j + 1) b_M), b_L j p * b_LG i p
  --> f18 : psd b_nJ fun j l => (if j = l then b_th2 / (b_cw j * √(b_al (b_ci j) 0 / π) ^ 3) - b_Je j else 0) - if j < l then 0 else ↑(Numerics.fold j l) * (nrep (b_al (b_ci j) 0) (b_al (b_ci l) 0) (∑ k ∈ range 3, (b_ce (b_ci j) k - b_ce (b_ci l) k) ^ 2) - b_JJ j l)
  --> f19 : ∀ g < (b_nG + 6) / 7, ∀ h < min 7 (b_nG - g * 7), b_frame (g * 7 + h) = 1
  --> f20 : psd (b_M + b_M) fun i j => if i < b_M then if j < b_M then b_CC i j else b_CM i (j - b_M) else if j < b_M then b_CM j (i - b_M) else b_MM (i - b_M) (j - b_M)
  have s7 := kf_split tχ tw ow c
  --> s7 : (kf (fun x => w x + 1 * comb b_M b_χ c x) fun x => w x + 1 * comb b_M b_χ c x) = kf w w + bil b_M (fun p q => kf (b_χ p) (b_χ q)) c c - 2 * dot b_M c fun p => ip (b_σ p) w
  have eK : bil b_M (fun p q => kf (b_χ p) (b_χ q)) c c = bil b_M b_K c c := quad_congr (fun p hp q hq => kf_ga (f0 p hp) (f0 q hq)) c
  have eZ : dot b_M c (fun p => ip (b_σ p) w) = ∑ i ∈ range b_nZ, dot b_M (b_ZS · i) c * dot b_M (b_Z i) (fun p => ip (b_χ p) u) -
      ∑ i ∈ range b_nZ, dot b_M (b_ZS · i) c ^ 2 := by
    simp only [b_σ, ip_comb tζ tw.rapid, dot_comm (a := b_ZS _)]
    --> ⊢ (dot b_M c fun p => dot b_nZ (fun p => ip (b_ζ p) w) (b_ZS p)) = …
    rw [dot_comm, dot_dot, ← sum_sub_distrib]
    --> ⊢ (dot b_nZ (fun p => ip (b_ζ p) w) fun p => dot b_M (fun x => b_ZS x p) c) = ∑ x ∈ range b_nZ, ((dot b_M (fun x_1 => b_ZS x_1 x) c * dot b_M (b_Z x) fun p => ip (b_χ p) u) - dot b_M (fun x_1 => b_ZS x_1 x) c ^ 2)
    refine sum_congr rfl fun i hi => ?_
    --> i : ℕ;  hi : i ∈ range b_nZ
    --> ⊢ (fun p => ip (b_ζ p) w) i * (fun p => dot b_M (fun x => b_ZS x p) c) i = (dot b_M (fun x => b_ZS x i) c * dot b_M (b_Z i) fun p => ip (b_χ p) u) - dot b_M (fun x => b_ZS x i) c ^ 2
    have := ip_split tχ tw (tζ i (mem_range.1 hi)) c
    --> this : (ip (b_ζ i) fun x => w x + 1 * comb b_M b_χ c x) = ip (b_ζ i) w + dot b_M (fun p => ip (b_ζ i) (b_χ p)) c
    rw [← eu, dot_comm, dot_congr fun p hp => (ip_comm _ _).trans (hZ p hp i), dot_comm] at this
    --> this : ip (b_ζ i) u = ip (b_ζ i) w + dot b_M (fun p => b_ZS p i) c
    rw [← ip_comb tχ tu.rapid, ← b_ζ, this]; /-> ⊢ … = dot b_M (fun x => b_ZS x i) c * (ip (b_ζ i) w + dot b_M (fun p => b_ZS p i) c) - dot b_M (fun x => b_ZS x i) c ^ 2 -/ ring
  rw [← eu, eK, eZ] at s7
  --> s7 : kf u u = kf w w + bil b_M b_K c c - 2 * ((∑ i ∈ range b_nZ, dot b_M (fun x => b_ZS x i) c * dot b_M (b_Z i) fun p => ip (b_χ p) u) - ∑ i ∈ range b_nZ, dot b_M (fun x => b_ZS x i) c ^ 2)
  have s8 := mul_le_mul_of_nonneg_right f14.2.2 (kf_nonneg (u := w))
  --> s8 : (b_th1 + b_th2 + b_th3) * kf w w ≤ (1 / 2 - 136 * reH) * kf w w
  have ps : 2 * bil b_M b_CM c (fun p => ip (b_χ p) u) ≤ bil b_M b_CC c c + bil b_M b_MM (fun p => ip (b_χ p) u) fun p => ip (b_χ p) u :=
    psd_schur f20 c _
  have eC : b_CC = fun p q => (1 / 2 - 136 * reH) * (b_K p q + 2 * lowT (fun p q => ∑ i ∈ range b_nZ, b_ZS p i * b_ZS q i) p q) +
    lowT b_V p q + ∑ g ∈ range b_nG,
    1 / b_go g * (lowT (fun p q => ∑ i ∈ range (b_nf g), b_E g p i * b_E g q i) p q - lowT (b_GA g) p q) +
    b_th3 * lowT (fun p q => ∑ i ∈ range b_M, b_LS p i * b_LS q i) p q := rfl
  have eM : b_MM = fun p q => ∑ k ∈ range (b_nW + b_nK), ∑ m ∈ range (b_r k), (b_Yf k m p * b_Wf q k m + b_Yc k m p * b_Wc q k m) +
    (if p < b_nS then b_Sv p q else 0) + ∑ i ∈ range b_nR, b_R i p * b_R i q +
    b_th3 * lowT (fun p q => ∑ i ∈ range b_M, b_Lt p i * b_Lt q i) p q +
    ∑ g ∈ range b_nG, 1 / b_go g * lowT (fun p q => ∑ i ∈ range (b_nf g), b_Xs g p i * b_Xs g q i) p q := rfl
  unfold b_CM b_Tf b_Tc at ps
  --> ps : (2 * bil b_M (fun p q => -1 / 2 * (∑ g ∈ range b_nG, 2 / b_go g * ∑ i ∈ range (b_nf g), b_E g p i * b_Xs g q i - 2 * (1 / 2 - 136 * reH) * ∑ i ∈ range b_nZ, b_ZS p i * b_Z i q - 2 * b_th3 * ∑ i ∈ range b_M, b_LS p i * b_Lt q i + ∑ k ∈ range b_nW, ∑ m ∈ range (b_r k), (b_Uc p k m * b_Yf k m q - b_Uf p k m * b_Yc k m q))) c fun p => ip (b_χ p) u) ≤ …
  rw [eC, eM] at ps
  simp only [bil_add, bil_sub, bil_mul, bil_sum, bil_outer, bil_gram, bil_rows f10.1, qW] at ps
  rw [sum_range_add] at ps
  have k1 (k) : b_wt (b_nW + k) = 1 ∧ b_ia (b_nW + k) = 0 := by simp [b_wt, b_ia]
  simp only [k1, one_mul, zero_mul, sub_zero] at ps
  have s9 (i) : dot b_M (tri b_L i) (fun p => ip (b_χ p) w) ^ 2 = dot b_M (b_LS · i) c ^ 2 +
      dot b_M (b_Lt · i) (fun p => ip (b_χ p) u) ^ 2 - 2 * (dot b_M (b_LS · i) c * dot b_M (b_Lt · i) fun p => ip (b_χ p) u) := by
    rw [dot_congr hy, dot_comm, dot_sub, show (b_Lt · i) = tri b_L i from rfl]
    --> ⊢ (dot b_M (fun p => ip (b_χ p) u) (tri b_L i) - dot b_M (fun p => dot b_M (fun x => b_S x p) c) (tri b_L i)) ^ 2 = dot b_M (fun x => b_LS x i) c ^ 2 + (dot b_M (tri b_L i) fun p => ip (b_χ p) u) ^ 2 - 2 * (dot b_M (fun x => b_LS x i) c * dot b_M (tri b_L i) fun p => ip (b_χ p) u)
    simp only [b_LS, sum_tri, dot_dot]
    --> ⊢ … = (dot b_M (tri b_L i) fun p => dot b_M (fun x => b_S x p) c) ^ 2 + … - 2 * ((dot b_M (tri b_L i) fun p => dot b_M (fun x => b_S x p) c) * …)
    simp only [dot_comm (b := tri b_L i)]; /-> ⊢ (… - dot b_M (tri b_L i) …) ^ 2 = (dot b_M (tri b_L i) fun p => dot b_M (fun x => b_S x p) c) ^ 2 + (dot b_M (tri b_L i) fun p => ip (b_χ p) u) ^ 2 - 2 * ((dot b_M (tri b_L i) fun p => dot b_M (fun x => b_S x p) c) * …) -/ ring
  simp only [s9, sum_sub_distrib, sum_add_distrib, ← mul_sum] at s6
  --> s6 : (∑ x ∈ range b_M, dot b_M (fun x_1 => b_LS x_1 x) c ^ 2 + ∑ x ∈ range b_M, (dot b_M (fun x_1 => b_Lt x_1 x) fun p => ip (b_χ p) u) ^ 2 - 2 * ∑ i ∈ range b_M, dot b_M (fun x => b_LS x i) c * dot b_M (fun x => b_Lt x i) fun p => ip (b_χ p) u) ≤ kf w w
  have s6 := mul_le_mul_of_nonneg_left s6 f14.2.1
  --> s6 : b_th3 * … ≤ b_th3 * kf w w
  rw [sum_add_distrib, sum_add_distrib] at s2
  rw [sum_add_distrib, sum_add_distrib] at s3
  simp only [one_mul, ip_comb tχ tu.rapid]
  --> ⊢ 0 ≤ … + (… + ∑ x ∈ range b_nR, (dot b_M (b_R x) fun p => ip (b_χ p) u) * dot b_M (b_R x) fun p => ip (b_χ p) u)
  linear_combination ps + s1 + s2 + s3 + s4 + s5 + s6 - (1 / 2 - 136 * reH) * s7 + s8

theorem b_plane (hR : Rad.Facts) (hH : HF.Facts) (hU : U.Facts) :
    AtLeast ((molecule 34 17 nuclei).perturb fun x => ∑ i, uP 1 (x i)) (molecule 34 17 nuclei).groundEnergy := by
  have tχ := b_tχ h
  --> tχ : ∀ p < b_M, Trial (b_χ p)
  have h' := h
  --> h' : Plane1.Facts
  obtain ⟨f0, f1, f2, f3, f4, f5, f6, f7, f8, f9, f10, f11, f12, f13, f14, f15, f16, f17, f18, f19, f20, -⟩ := h
  --> f0 : ∀ p < b_M, 0 < b_ex (b_bc p);  f1 : ∀ j < b_nP, ∀ k < 3, 0 ≤ b_al j k
  --> f2 : 0 < b_nP ∧ ∀ k < 3, b_al 0 k = 0
  --> f3 : ∀ A < 12, ∀ j < rN, b_ni A j < b_nP ∧ b_pat (b_ni A j) = A ∧ ∀ k < 3, b_al (b_ni A j) k = rb j ∧ b_pof (b_ni A j) k = 0
  --> f4 : ∀ A < 6, ∀ n < un (uty A), b_ui A n < b_nP ∧ b_pat (b_ui A n) = uat A ∧ ∀ k < 3, b_al (b_ui A n) k = pick k (ua (uty A) n) (ua (uty A) n) (ub (uty A) n) ∧ b_pof (b_ui A n) k = pick k 0 0 (uz (uty A) n)
  --> f5 : ∀ t < rT, 0 ≤ b_lw t ∧ ∀ a < b_ln t, b_li t a < b_nP ∧ ∀ k < 3, b_al (b_li t a) k = rtau t
  --> f6 : ∀ k < b_nW, b_wi k < b_nP ∧ b_wj k < b_nP ∧ b_wb k < rT ∧ 0 ≤ b_wo k ∧ 0 < b_eta k ∧ b_wi k < b_nV ∧ b_pat (b_wj k) = b_pat (b_wi k) ∧ ∀ d < 3, b_al (b_wi k) d = 2 * rtau (b_wb k) ∧ b_al (b_wj k) d = 4 * rtau (b_wb k) ∧ b_pof (b_wj k) d = b_pof (b_wi k) d
  --> f7 : ∀ k < b_nW + b_nK, (∀ m < b_r k, 0 < b_w k m) ∧ ∑ m ∈ range (b_r k), b_w k m < 1
  --> f8 : ∀ j < b_nJ, b_ci j < b_nP ∧ 0 < b_cw j ∧ 0 < b_al (b_ci j) 0 ∧ ∀ k < 3, b_al (b_ci j) k = b_al (b_ci j) 0
  --> f9 : ∀ j < b_nP, 0 ≤ b_kap j ∧ 0 < b_eps j
  --> f10 : b_nS ≤ b_M ∧ (∀ z < b_nS, ∀ l < rQ + 1, max (rbe l) 0 < b_ex (b_bc z)) ∧ (∀ z < b_nS, 0 ≤ b_U z) ∧ (psd b_nS fun z y => (if z = y then b_U z else 0) - b_U z * b_sg (b_ex (b_bc z)) (b_ex (b_bc y)) (b_bd z y) * b_U y) ∧ psd b_nS fun z y => (if z = y then b_U z else 0) - ∑ k ∈ range b_nK, b_O k z * b_O k y
  --> f12 : b_nV ≤ b_nP ∧ (∀ j < b_nV, b_job j j 0 0 0 = 1) ∧ ∀ j < b_nP, j < b_nV ∨ b_vm j = 0
  --> f13 : ∀ g < b_nG, b_gw g < b_nP ∧ 0 < b_go g ∧ b_job (b_g0 g) 0 0 (b_gw g) (b_glo g) = 1 ∧ (∀ a < b_nf g, b_fi g a < b_M ∧ 0 < 2 * b_ex (b_bc (b_fi g a)) + b_glo g) ∧ (∀ i < b_gn g, b_gi g i < b_nP ∧ b_job (b_gm g i) (b_gi g i) 0 (b_gw g) (b_gl2 g) = 1 ∧ ∀ j < i + 1, b_job (b_gl g i j) (b_gi g i) (b_gi g j) (b_gw g) (b_gl2 g) = 1) ∧ ∀ p < b_M, 0 < 2 * b_ex (b_bc p) + b_gl2 g
  --> f14 : 0 < b_th2 ∧ 0 ≤ b_th3 ∧ b_th1 + b_th2 + b_th3 ≤ 1 / 2 - 136 * reH
  --> f16 : psd b_M fun i j => (if i = j then 1 else 0) - if i < j then 0 else ↑(Numerics.fold i j) * ∑ p ∈ range (min (j + 1) b_M), b_X j p * b_XK i p
  --> f17 : psd b_M fun i j => (if i = j then 1 else 0) - if i < j then 0 else ↑(Numerics.fold i j) * ∑ p ∈ range (min (j + 1) b_M), b_L j p * b_LG i p
  --> f18 : psd b_nJ fun j l => (if j = l then b_th2 / (b_cw j * √(b_al (b_ci j) 0 / π) ^ 3) - b_Je j else 0) - if j < l then 0 else ↑(Numerics.fold j l) * (nrep (b_al (b_ci j) 0) (b_al (b_ci l) 0) (∑ k ∈ range 3, (b_ce (b_ci j) k - b_ce (b_ci l) k) ^ 2) - b_JJ j l)
  --> f19 : ∀ g < (b_nG + 6) / 7, ∀ h < min 7 (b_nG - g * 7), b_frame (g * 7 + h) = 1
  --> f20 : psd (b_M + b_M) fun i j => if i < b_M then if j < b_M then b_CC i j else b_CM i (j - b_M) else if j < b_M then b_CM j (i - b_M) else b_MM (i - b_M) (j - b_M)
  have rp (b) := (trial_comb tχ b).rapid
  --> rp : ∀ (b : ℕ → ℝ), Rapid (comb b_M b_χ b)
  refine many_body (nW := b_nW) (ln := b_ln) (wb := b_wb) (lw := b_lw) (wo := b_wo) (wc := b_wc) (lq := b_lq)
    (wP := fun k => b_ce (b_wi k)) (lP := fun t a => b_ce (b_li t a)) (μ := b_mu)
    (cS := ∑ k ∈ range b_nK, b_wc (b_nW + k) ^ 2 / 2 + ∑ i ∈ range b_nR, (0 + 2 * ip (comb b_M b_χ (b_R i)) (comb b_M b_χ (b_R i))))
    hR (fun t ht => (f5 t ht).1) (fun k hk => (f6 k hk).2.2.1) (fun k hk => (f6 k hk).2.2.2.1) (fun t ht y => ?_)
    (tempered_uP hU 1) (b_tF h' b_vv) (fun y => ?_) (fun ψ hP tψ nr => ⟨fun k hk => ?_, ?_⟩) (fun u tu => b_one_body h' tu) ?_
  --> t : ℕ;  ht : t < rT;  y : Space
  --> ⊢ ∑ k ∈ range b_nW, (if b_wb k = t then b_wo k else 0) * ga (4 * rtau (b_wb k)) (b_ce (b_wi k)) y ≤ rom t - b_lw t
  · have := b_pos h' (q := t + 4) (by omega) y
    --> this : 0 ≤ b_F (b_cf (t + 4)) y
    unfold b_F b_cf at this
    simp only [show t + 4 ≠ 0 by omega, show t + 4 ≠ 1 by omega, show t + 4 ≠ 2 by omega, show t + 4 ≠ 3 by omega,
      if_false, dot_sub, dot_sum, b_one, b_G0 h', Nat.add_sub_cancel, mul_one, sub_nonneg] at this
    --> this : ∑ x ∈ range b_nW, (if b_wb x = t then b_wo x else 0) * b_G (b_wj x) y ≤ rom t - b_lw t
    exact le_of_eq_of_le (sum_congr rfl fun k hk => by rw [(b_Gw h' (mem_range.1 hk) y).2.1]) this
  --> y : Space
  --> ⊢ b_F b_vv y = uP 1 y - ∑ A ∈ range 12, nZ A * ∑ j ∈ range rN, rnu j * ga (rb j) (nX A) y + ∑ t ∈ range rT, b_lw t * (∑ a ∈ range (b_ln t), b_lq t a * ga (rtau t) (b_ce (b_li t a)) y - 1 / 2) + ∑ k ∈ range b_nW, b_wo k * b_wc k * ga (2 * rtau (b_wb k)) (b_ce (b_wi k)) y - ∑ k ∈ range b_nW, b_wo k / 2 * ga (4 * rtau (b_wb k)) (b_ce (b_wi k)) y - b_mu
  · rw [b_F_vv, b_G0 h', mul_one, mul_one]
    --> ⊢ ∑ A ∈ range 6, ∑ n ∈ range (un (uty A)), uc 1 (uty A) n * b_G (b_ui A n) y - ∑ A ∈ range 12, nZ A * ∑ n ∈ range rN, rnu n * b_G (b_ni A n) y + ∑ t ∈ range rT, b_lw t * (∑ a ∈ range (b_ln t), b_lq t a * b_G (b_li t a) y - 1 / 2) + ∑ k ∈ range b_nW, b_wo k * b_wc k * b_G (b_wi k) y - ∑ k ∈ range b_nW, b_wo k / 2 * b_G (b_wj k) y - b_mu = …
    refine congrArg (· - _) (congrArg₂ _ (congrArg₂ _ (congrArg₂ _ (congrArg₂ _ ?_ ?_) ?_) ?_) ?_)
    --> ⊢ ∑ A ∈ range 6, ∑ n ∈ range (un (uty A)), uc 1 (uty A) n * b_G (b_ui A n) y = uP 1 y
    · refine sum_congr rfl fun A hA => sum_congr rfl fun n hn => congrArg _ ?_
      --> A : ℕ;  hA : A ∈ range 6;  n : ℕ;  hn : n ∈ range (un (uty A))
      --> ⊢ b_G (b_ui A n) y = ge (fun k => pick k (ua (uty A) n) (ua (uty A) n) (ub (uty A) n)) (fun k => nX (uat A) k + pick k 0 0 (uz (uty A) n)) (co y)
      obtain ⟨a, b, c⟩ := f4 A (mem_range.1 hA) n (mem_range.1 hn)
      --> a : b_ui A n < b_nP;  b : b_pat (b_ui A n) = uat A
      --> c : ∀ k < 3, b_al (b_ui A n) k = pick k (ua (uty A) n) (ua (uty A) n) (ub (uty A) n) ∧ b_pof (b_ui A n) k = pick k 0 0 (uz (uty A) n)
      exact (b_G_eq a y).trans (ge_cg (fun k hk => ⟨(c k hk).1, by rw [b_ce, b, (c k hk).2]⟩) _)
    --> ⊢ ∑ A ∈ range 12, nZ A * ∑ n ∈ range rN, rnu n * b_G (b_ni A n) y = ∑ A ∈ range 12, nZ A * ∑ j ∈ range rN, rnu j * ga (rb j) (nX A) y
    · refine sum_congr rfl fun A hA => congrArg _ (sum_congr rfl fun n hn => congrArg _ ?_)
      --> A : ℕ;  hA : A ∈ range 12;  n : ℕ;  hn : n ∈ range rN  ⊢ b_G (b_ni A n) y = ga (rb n) (nX A) y
      obtain ⟨a, b, c⟩ := f3 A (mem_range.1 hA) n (mem_range.1 hn)
      --> a : b_ni A n < b_nP;  b : b_pat (b_ni A n) = A
      --> c : ∀ k < 3, b_al (b_ni A n) k = rb n ∧ b_pof (b_ni A n) k = 0
      exact (b_G_eq a y).trans (ge_ga (fun k hk => ⟨(c k hk).1, by rw [b_ce, b, (c k hk).2, add_zero]⟩) _)
    --> ⊢ ∑ t ∈ range rT, b_lw t * (∑ a ∈ range (b_ln t), b_lq t a * b_G (b_li t a) y - 1 / 2) = ∑ t ∈ range rT, b_lw t * (∑ a ∈ range (b_ln t), b_lq t a * ga (rtau t) (b_ce (b_li t a)) y - 1 / 2)
    · refine sum_congr rfl fun t ht => congrArg _ (congrArg (· - _) (sum_congr rfl fun n hn => congrArg _ ?_))
      --> t : ℕ;  ht : t ∈ range rT;  n : ℕ;  hn : n ∈ range (b_ln t)
      --> ⊢ b_G (b_li t n) y = ga (rtau t) (b_ce (b_li t n)) y
      obtain ⟨a, c⟩ := (f5 t (mem_range.1 ht)).2 n (mem_range.1 hn)
      --> a : b_li t n < b_nP;  c : ∀ k < 3, b_al (b_li t n) k = rtau t
      exact (b_G_eq a y).trans (ge_ga (fun k hk => ⟨c k hk, rfl⟩) _)
    --> ⊢ ∑ k ∈ range b_nW, b_wo k * b_wc k * b_G (b_wi k) y = ∑ k ∈ range b_nW, b_wo k * b_wc k * ga (2 * rtau (b_wb k)) (b_ce (b_wi k)) y
    · exact sum_congr rfl fun k hk => congrArg _ (b_Gw h' (mem_range.1 hk) y).1
    --> ⊢ ∑ k ∈ range b_nW, b_wo k / 2 * b_G (b_wj k) y = ∑ k ∈ range b_nW, b_wo k / 2 * ga (4 * rtau (b_wb k)) (b_ce (b_wi k)) y
    · exact sum_congr rfl fun k hk => congrArg _ (b_Gw h' (mem_range.1 hk) y).2.1
  --> ψ : Config 34 → ℝ;  hP : Pauli 17 ψ;  tψ : Test ψ;  nr : ∫ (x : Config 34), ψ x ^ 2 = 1;  k : ℕ
  --> hk : k < b_nW
  --> ⊢ LEV ψ (winF (b_r k) (b_w k) (b_k k) (b_f k) (b_c k) fun f y => b_g k y * f y) fun x => (∑ i, ga (2 * rtau (b_wb k)) (b_ce (b_wi k)) (x i)) ^ 2 / 2 - b_wc k * ∑ i, ga (2 * rtau (b_wb k)) (b_ce (b_wi k)) (x i) + b_wc k ^ 2 / 2
  · have : 0 ≤ 2 * rtau (b_wb k) := by linarith [hR.2.2.1 _ (f6 k hk).2.2.1]
    exact lev_win hP tψ nr _ (fun _ => rp _) (fun _ => rp _) (f7 k (by omega)) (tempered_ga this _) (ga_le this) _
  --> ψ : Config 34 → ℝ;  hP : Pauli 17 ψ;  tψ : Test ψ;  nr : ∫ (x : Config 34), ψ x ^ 2 = 1  ⊢ (long)
  · simp only [← add_assoc (pairSum _ _)]
    exact (lev_sites (f := b_χ) (P := b_bP) (φ := fun k => b_f (b_nW + k)) (χ := fun k => b_c (b_nW + k)) (r := fun k => b_r (b_nW + k))
      (w := fun k => b_w (b_nW + k)) hP tψ nr hR f10.2.1 f10.2.2.2.1 (fun _ => rfl) f10.2.2.1 f10.2.2.2.2
      (fun _ _ => rp _) (fun _ _ => rp _) (fun k hk => f7 _ (by omega)) _ _).add (LEV.sum fun i _ => lev_occ hP tψ nr (rp _))
  --> ⊢ … ≤ nuclearRepulsion nuclei + 34 * b_mu - 1156 * rc1 - 561 * rc2 - ∑ t ∈ range rT, b_lw t * ((∑ a ∈ range (b_ln t), ∑ b ∈ range (b_ln t), b_lq t a * rexp (-rtau t * dd (b_ce (b_li t a)) (b_ce (b_li t b))) * b_lq t b) / 2) - ∑ k ∈ range b_nW, b_wo k * (b_wc k ^ 2 / 2) - (∑ k ∈ range b_nK, b_wc (b_nW + k) ^ 2 / 2 + ∑ i ∈ range b_nR, (0 + 2 * ip (comb b_M b_χ (b_R i)) (comb b_M b_χ (b_R i))))
  · refine (hf_upper hH).trans ?_
    --> ⊢ Eup ≤ nuclearRepulsion nuclei + 34 * b_mu - 1156 * rc1 - 561 * rc2 - ∑ t ∈ range rT, b_lw t * ((∑ a ∈ range (b_ln t), ∑ b ∈ range (b_ln t), b_lq t a * rexp (-rtau t * dd (b_ce (b_li t a)) (b_ce (b_li t b))) * b_lq t b) / 2) - ∑ k ∈ range b_nW, b_wo k * (b_wc k ^ 2 / 2) - (∑ k ∈ range b_nK, b_wc (b_nW + k) ^ 2 / 2 + ∑ i ∈ range b_nR, (0 + 2 * ip (comb b_M b_χ (b_R i)) (comb b_M b_χ (b_R i))))
    simp only [b_ipcc h']
    --> ⊢ Eup ≤ … - (… + ∑ x ∈ range b_nR, (0 + 2 * ∑ p ∈ range b_M, b_R x p * ∑ q ∈ range b_M, b_S p q * b_R x q))
    rw [nuclei_eq, nuclearRepulsion_nucleiOf]
    --> ⊢ Eup ≤ ∑ a ∈ range 12, ∑ b ∈ range a, nZ a * nZ b / √(∑ k ∈ range 3, (nX a k - nX b k) ^ 2) + 34 * b_mu - 1156 * rc1 - 561 * rc2 - … - … - …
    exact f15
end
end QM
end
end

-- Module Main
def Main.Facts : Prop :=
  (((Numerics.«iJ») = (2 : ℕ)) ∧ ((((((Numerics.«oO») / (4 : ℝ)) + (((0.11 : ℝ) ^ (2 : ℕ)) / ((4 : ℝ) * (Numerics.«oO»)))) - ((0.11 : ℝ) / (2 : ℝ))) + ((((0.024 : ℝ) ^ (2 : ℕ)) / ((4 : ℝ) * (Numerics.«oO»))) * (Numerics.«oC»))) < (0.028581097 : ℝ))) ∧
  True
theorem Facts.HF (h : _root_.Facts) : HF.Facts :=
  ⟨h.1, h.2.1, h.2.2.1, trivial⟩
theorem Facts.U (h : _root_.Facts) : U.Facts :=
  ⟨h.2.2.2.1, trivial⟩
theorem Facts.Inner (h : _root_.Facts) : Inner.Facts :=
  ⟨h.2.2.2.2.1, h.2.2.2.2.2.1, h.2.2.2.2.2.2.1, h.2.2.2.2.2.2.2.1, trivial⟩
theorem Facts.Outer (h : _root_.Facts) : Outer.Facts := …  -- left out, as it's much like another proof
theorem Facts.Rad (h : _root_.Facts) : Rad.Facts := …  -- left out, as it's much like another proof
theorem Facts.Plane0 (h : _root_.Facts) : Plane0.Facts :=
  ⟨h.2.2.2.2.2.2.2.2.2.2.2.2.2.2.2.2.2.2.2.2.2.2.2.1, h.2.2.2.2.2.2.2.2.2.2.2.2.2.2.2.2.2.2.2.2.2.2.2.2.1, h.2.2.2.2.2.2.2.2.2.2.2.2.2.2.2.2.2.2.2.2.2.2.2.2.2.1, h.2.2.2.2.2.2.2.2.2.2.2.2.2.2.2.2.2.2.2.2.2.2.2.2.2.2.1, h.2.2.2.2.2.2.2.2.2.2.2.2.2.2.2.2.2.2.2.2.2.2.2.2.2.2.2.1, h.2.2.2.2.2.2.2.2.2.2.2.2.2.2.2.2.2.2.2.2.2.2.2.2.2.2.2.2.1, h.2.2.2.2.2.2.2.2.2.2.2.2.2.2.2.2.2.2.2.2.2.2.2.2.2.2.2.2.2.1, h.2.2.2.2.2.2.2.2.2.2.2.2.2.2.2.2.2.2.2.2.2.2.2.2.2.2.2.2.2.2.1, h.2.2.2.2.2.2.2.2.2.2.2.2.2.2.2.2.2.2.2.2.2.2.2.2.2.2.2.2.2.2.2.1, h.2.2.2.2.2.2.2.2.2.2.2.2.2.2.2.2.2.2.2.2.2.2.2.2.2.2.2.2.2.2.2.2.1, h.2.2.2.2.2.2.2.2.2.2.2.2.2.2.2.2.2.2.2.2.2.2.2.2.2.2.2.2.2.2.2.2.2.1, h.2.2.2.2.2.2.2.2.2.2.2.2.2.2.2.2.2.2.2.2.2.2.2.2.2.2.2.2.2.2.2.2.2.2.1, h.2.2.2.2.2.2.2.2.2.2.2.2.2.2.2.2.2.2.2.2.2.2.2.2.2.2.2.2.2.2.2.2.2.2.2.1, h.2.2.2.2.2.2.2.2.2.2.2.2.2.2.2.2.2.2.2.2.2.2.2.2.2.2.2.2.2.2.2.2.2.2.2.2.1, h.2.2.2.2.2.2.2.2.2.2.2.2.2.2.2.2.2.2.2.2.2.2.2.2.2.2.2.2.2.2.2.2.2.2.2.2.2.1, h.2.2.2.2.2.2.2.2.2.2.2.2.2.2.2.2.2.2.2.2.2.2.2.2.2.2.2.2.2.2.2.2.2.2.2.2.2.2.1, h.2.2.2.2.2.2.2.2.2.2.2.2.2.2.2.2.2.2.2.2.2.2.2.2.2.2.2.2.2.2.2.2.2.2.2.2.2.2.2.1, h.2.2.2.2.2.2.2.2.2.2.2.2.2.2.2.2.2.2.2.2.2.2.2.2.2.2.2.2.2.2.2.2.2.2.2.2.2.2.2.2.1, h.2.2.2.2.2.2.2.2.2.2.2.2.2.2.2.2.2.2.2.2.2.2.2.2.2.2.2.2.2.2.2.2.2.2.2.2.2.2.2.2.2.1, h.2.2.2.2.2.2.2.2.2.2.2.2.2.2.2.2.2.2.2.2.2.2.2.2.2.2.2.2.2.2.2.2.2.2.2.2.2.2.2.2.2.2.1, h.2.2.2.2.2.2.2.2.2.2.2.2.2.2.2.2.2.2.2.2.2.2.2.2.2.2.2.2.2.2.2.2.2.2.2.2.2.2.2.2.2.2.2.1, trivial⟩
theorem Facts.Plane1 (h : _root_.Facts) : Plane1.Facts := …  -- left out, as it's much like another proof
theorem Facts.Main (h : _root_.Facts) : Main.Facts :=
  ⟨h.2.2.2.2.2.2.2.2.2.2.2.2.2.2.2.2.2.2.2.2.2.2.2.2.2.2.2.2.2.2.2.2.2.2.2.2.2.2.2.2.2.2.2.2.2.2.2.2.2.2.2.2.2.2.2.2.2.2.2.2.2.2.2.2.2.1, trivial⟩
section
theorem main : Facts → Claim (0) ∧ ¬Claim (0.028581097) :=
  fun h => ⟨sub_nonneg.2 QM.cav_lower, not_le.2 ((QM.quantity_le h.Outer h.Inner h.U fun P hP => by
    --> ⊢ QM.Plane (molecule 34 17 nuclei) fun x => ∑ i, QM.uP P (x i)
    rw [h.Main.1.1] at hP
    --> hP : P < 2
    interval_cases P
    --> hP : 0 < 2  ⊢ QM.Plane (molecule 34 17 nuclei) fun x => ∑ i, QM.uP 0 (x i)
    · exact QM.a_plane h.Plane0 h.Rad h.HF h.U
    --> hP : 1 < 2  ⊢ QM.Plane (molecule 34 17 nuclei) fun x => ∑ i, QM.uP 1 (x i)
    · exact QM.b_plane h.Plane1 h.Rad h.HF h.U).trans_lt h.Main.1.2)⟩
end
```
